# C₂H⁵⁺: total scattering: bounds proved in Lean

## Problem

I want rigorous lower and upper bounds on the total X-ray scattering intensity, averaged over orientations, in the ground state of C₂H⁵⁺ in a linear arrangement. That is the mean of Σ sin(q rᵢⱼ)/(q rᵢⱼ) over all i and j, where each term with i = j counts as 1 and q = 4.2 bohr⁻¹. The Hamiltonian is the nonrelativistic Coulomb one, with fixed point nuclei, whose positions the Lean file below gives in bohr. If the lowest level is degenerate, I want the least value over its real wave functions.

## Result

The exact value is between 5.8739 and 14.1911. The bounds differ by 59% of the upper one.

## The claim in Lean 4

```lean
import Mathlib

open MeasureTheory

abbrev Space := EuclideanSpace ℝ (Fin 3)

/-- `N` quantum particles: their masses, their potential energy, and a condition on their wave function. -/
structure Particles (N : ℕ) where
  mass : Fin N → ℝ
  potential : (Fin N → Space) → ℝ
  Allowed : ((Fin N → Space) → ℝ) → Prop

def Particles.IsState {N : ℕ} (S : Particles N) (ψ : (Fin N → Space) → ℝ) : Prop :=
  ContDiff ℝ (⊤ : ℕ∞) ψ ∧ HasCompactSupport ψ ∧ S.Allowed ψ ∧ ∫ x, ψ x ^ 2 = 1

noncomputable def kinetic {N : ℕ} (mass : Fin N → ℝ) (ψ : (Fin N → Space) → ℝ)
    (x : Fin N → Space) : ℝ :=
  ∑ i, ∑ k, fderiv ℝ ψ x (Pi.single i (EuclideanSpace.single k 1)) ^ 2 / (2 * mass i)

noncomputable def Particles.energy {N : ℕ} (S : Particles N) (ψ : (Fin N → Space) → ℝ) : ℝ :=
  ∫ x, (kinetic S.mass ψ x + S.potential x * ψ x ^ 2)

noncomputable def Particles.groundEnergy {N : ℕ} (S : Particles N) : ℝ :=
  sInf (S.energy '' {ψ | S.IsState ψ})

/-- The Pauli principle for electrons, of which the first `up` have spin up and the rest spin down. -/
def Pauli {N : ℕ} (up : ℕ) (ψ : (Fin N → Space) → ℝ) : Prop :=
  ∀ i j : Fin N, i ≠ j → (i.val < up ↔ j.val < up) → ∀ x, ψ (x ∘ Equiv.swap i j) = -ψ x

/-- The Coulomb energy of electrons at `x`, among nuclei given as (charge, position). -/
noncomputable def coulomb {N : ℕ} (nuclei : List (ℝ × Space)) (x : Fin N → Space) : ℝ :=
  ∑ i, ((∑ j ∈ Finset.Iio i, 1 / ‖x i - x j‖) - (nuclei.map fun n => n.1 / ‖x i - n.2‖).sum)

/-- The Coulomb repulsion of the nuclei, with each pair counted once. -/
noncomputable def nuclearRepulsion : List (ℝ × Space) → ℝ
  | [] => 0
  | n :: rest => (rest.map fun m => n.1 * m.1 / ‖n.2 - m.2‖).sum + nuclearRepulsion rest

/-- `N` electrons, `up` of them with spin up, among fixed nuclei. -/
noncomputable def molecule (N up : ℕ) (nuclei : List (ℝ × Space)) : Particles N where
  mass _ := 1
  potential x := coulomb nuclei x + nuclearRepulsion nuclei
  Allowed := Pauli up

/-- The same particles, with a further condition on their wave function. -/
def Particles.restrict {N : ℕ} (S : Particles N) (P : ((Fin N → Space) → ℝ) → Prop) : Particles N :=
  { S with Allowed := fun ψ => S.Allowed ψ ∧ P ψ }

/-- The same particles, with `V` added to their potential energy. -/
def Particles.perturb {N : ℕ} (S : Particles N) (V : (Fin N → Space) → ℝ) : Particles N :=
  { S with potential := fun x => S.potential x + V x }

/-- The energy levels, by the min-max principle. They are counted from 0, with multiplicity. -/
noncomputable def Particles.level {N : ℕ} (S : Particles N) (k : ℕ) : ℝ :=
  sInf {E | ∃ ψ : Fin (k + 1) → (Fin N → Space) → ℝ, ∀ c : Fin (k + 1) → ℝ, ∑ a, c a ^ 2 = 1 →
    S.IsState (∑ a, c a • ψ a) ∧ S.energy (∑ a, c a • ψ a) ≤ E}

noncomputable def mean {N : ℕ} (f ψ : (Fin N → Space) → ℝ) : ℝ :=
  ∫ x, f x * ψ x ^ 2

/-- The value of `A` in the ground state, or its least value if there are several: the lower limit of
`A ψ` as the energy of `ψ` tends to the lowest. -/
noncomputable def Particles.groundValue {N : ℕ} (S : Particles N) (A : ((Fin N → Space) → ℝ) → ℝ) : ℝ :=
  sSup {a | ∃ ε > 0, ∀ ψ, S.IsState ψ → S.energy ψ ≤ S.groundEnergy + ε → a ≤ A ψ}

noncomputable def nuclei : List (ℝ × Space) :=
  [(6, !₂[0, 0, -1.286]), (6, !₂[0, 0, 1.889]), (1, !₂[0, 0, -3.621])]

noncomputable def quantity : ℝ :=
  (molecule 8 4 nuclei).groundValue (mean fun x => ∑ i, ∑ j, Real.sinc (4.2 * ‖x i - x j‖))

def Claim (bound : ℝ) : Prop :=
  bound ≤ quantity
```

## Numerical facts

These assertions were checked in ball arithmetic. The proof assumes them, as the proposition `Facts` about exact real numbers, with their definitions in the namespace `Numerics`. A body of `...` stands for an array in the certificate.

```python
def NB() -> Nat: ...
def NP() -> Nat: ...
def NK() -> Nat: ...
def NKEY() -> Nat: ...
def NE() -> Nat: ...
def NH() -> Nat: ...
def NT() -> Nat: ...
def NO() -> Nat: ...
def ND() -> Nat: ...
def NC(i: Nat) -> Nat: ...
def nl(i: Nat) -> Nat: ...
def ky(i: Nat, j: Nat) -> Nat: ...
def rep(i: Nat, j: Nat) -> Nat: ...
def ix(i: Nat, j: Nat) -> Nat: ...
def use(i: Nat, j: Nat) -> Nat: ...
def mi(i: Nat, j: Nat) -> Nat: ...
def mx(i: Nat, j: Nat, k: Nat, l: Nat) -> Nat: ...
def hn(i: Nat) -> Nat: ...
def hN(i: Nat) -> Nat: ...
def nb(i: Nat, j: Nat) -> Nat: ...
def orbit(i: Nat, j: Nat) -> Nat: ...
def opi(i: Nat, j: Nat) -> Nat: ...
def ok(i: Nat) -> Nat: ...
def dor(i: Nat, j: Nat) -> Nat: ...
def perm(i: Nat, j: Nat) -> Nat: ...
def psw(i: Nat, j: Nat, k: Nat) -> Nat: ...
def dz(i: Nat) -> Real: ...
def bed(i: Nat) -> Real: ...
def bx(i: Nat, j: Nat) -> Real: ...
def ned(i: Nat, j: Nat) -> Real: ...
def nw(i: Nat, j: Nat) -> Real: ...
def nc(i: Nat) -> Real: ...
def ked(i: Nat) -> Real: ...
def kd(i: Nat, j: Nat, k: Nat) -> Real: ...
def fc(i: Nat, j: Nat, k: Nat) -> Real: ...
def pr(i: Nat, j: Nat) -> Real: ...
def lam(i: Nat) -> Real: ...
def hed(i: Nat) -> Real: ...
def hc(i: Nat, j: Nat) -> Real: ...
def hB(i: Nat, j: Nat, k: Nat) -> Real: ...
def hF(i: Nat, j: Nat, k: Nat) -> Real: ...
def heps(i: Nat) -> Real: ...
def evd(i: Nat, j: Nat, k: Nat, l: Nat) -> Real: ...
def hs(i: Nat, j: Nat) -> Real: ...
def par(i: Nat, j: Nat, k: Nat) -> Real: ...
def ec(i: Nat, j: Nat, k: Nat) -> Real: ...
def rv(i: Nat, j: Nat, k: Nat, l: Nat) -> Real: ...
def um(i: Nat, j: Nat, k: Nat) -> Real: ...
def od(i: Nat, j: Nat, k: Nat) -> Real: ...
def vv(i: Nat, j: Nat, k: Nat, l: Nat) -> Real: ...
def UZ(i: Nat, j: Nat, k: Nat, l: Nat) -> Real: ...
def t6d(i: Nat, j: Nat, k: Nat) -> Real: ...
def t5d(i: Nat, j: Nat, k: Nat) -> Real: ...
def t5e(i: Nat, j: Nat, k: Nat) -> Real: ...
def ex(i: Nat) -> Real: ...
def ej() -> Real: ...
def ted(i: Nat) -> Real: ...
def tx(i: Nat, j: Nat) -> Real: ...
def tc(i: Nat, j: Nat) -> Real: ...
def dc(i: Nat) -> Real: ...
def psg(i: Nat) -> Real: ...
def LB(i: Nat) -> Real: ...
def EU() -> Real: ...
def pos(x: Real) -> Real:
    return x if 0<x else 1
def dl(a: Nat, b: Nat) -> Real:
    return 1 if a==b else real(0)
def tw(a: Nat, b: Nat) -> Real:
    return 1 if a==b else real(2)
eta=1/262144
kap=1/2-52*eta
hk=151/64
def cz(c: Nat) -> Real:
    return -1.286 if c==0 else 1.889 if c==1 else -3.621
def ch(c: Nat) -> Real:
    return 6 if c<2 else real(1)
def gp(e: Real, x: Real, y: Real, z: Real, t: Nat) -> Real:
    return e if t==0 else e*x if t==1 else e*y if t==2 else e*z if t==3 else e*(x*x+y*y+z*z)
PI=pi
def g3(p: Real) -> Real:
    u=PI/p
    return u*sqrt(u)
def gi(p: Real, x: Real, y: Real, z: Real, c: Real) -> Real:
    return g3(p)*exp((x*x+y*y+z*z)/p-c)
def mo(n: Nat, p: Real, m: Real) -> Real:
    return 1 if n==0 else m/p if n==1 else (m*mo(n-1,p,m)+real(n-1)/2*mo(n-2,p,m))/p
def mo3(i: Nat, j: Nat, k: Nat, p: Real, x: Real, y: Real, z: Real) -> Real:
    return mo(i,p,x)*mo(j,p,y)*mo(k,p,z)
def ee(p: Real, x: Real, y: Real, z: Real, c: Real, q: Real, u: Real, v: Real, w: Real, d: Real, k: Real) -> Real:
    f=k/(q+k)
    return g3(q+k)*gi(p+f*q,x+f*u,y+f*v,z+f*w,c+(d-(u*u+v*v+w*w)/(q+k)))
def be(a: Nat) -> Real:
    return pos(bed(a))
def ne(f: Nat, k: Nat) -> Real:
    return pos(ned(f,k))
def ke(k: Nat) -> Real:
    return pos(ked(k))
def he(k: Nat) -> Real:
    return pos(hed(k))
def te(a: Nat) -> Real:
    return pos(ted(a))
@table(NB(),5)
def BG(a: Nat, t: Nat) -> Real:
    return gp(be(a),bx(a,0),bx(a,1),bx(a,2),t)
@table(3,nl(0),5)
def NG(c: Nat, k: Nat, t: Nat) -> Real:
    return gp(ne(0,k),0,0,cz(c),t)
@table(2,NK(),5)
def UG(c: Nat, k: Nat, t: Nat) -> Real:
    return gp(ke(k),0,0,dz(c),t)
NR=900000
@table(NR+1)
def rk(i: Nat) -> Real:
    return exp(real(i)/40000-14)
def rt(f: Nat, s: Real, k: Nat, i: Nat) -> Real:
    return s*(nw(f,k)*exp(-ne(f,k)*rk(i)**2))
assert 0<=eta and 0<=(-1)+eta/rk(0) and sum(max((-1)*nw(0,k),0) for k in range(nl(0)))<=((-1)+eta/rk(0))/rk(0)+nc(0) and sum(max(rt(0,(-1),k,NR),0) for k in range(nl(0)))<=min((-1)/rk(NR),0)+nc(0) and all(sum(max(rt(0,(-1),k,i),rt(0,(-1),k,i+1)) for k in range(nl(0)))<=min((-1)/rk(i),(-1)/rk(i+1))+eta/rk(i+1)**2+nc(0) for i in range(NR))
assert 0<=eta and 0<=(-1)+eta/rk(0) and sum(max((-1)*nw(1,k),0) for k in range(nl(1)))<=((-1)+eta/rk(0))/rk(0)+nc(1) and sum(max(rt(1,(-1),k,NR),0) for k in range(nl(1)))<=min((-1)/rk(NR),0)+nc(1) and all(sum(max(rt(1,(-1),k,i),rt(1,(-1),k,i+1)) for k in range(nl(1)))<=min((-1)/rk(i),(-1)/rk(i+1))+eta/rk(i+1)**2+nc(1) for i in range(NR))
assert 0<=real(0) and 0<=1+real(0)/rk(0) and sum(max(1*nw(2,k),0) for k in range(nl(2)))<=(1+real(0)/rk(0))/rk(0)+0.000001 and sum(max(rt(2,1,k,NR),0) for k in range(nl(2)))<=min(1/rk(NR),0)+0.000001 and all(sum(max(rt(2,1,k,i),rt(2,1,k,i+1)) for k in range(nl(2)))<=min(1/rk(i),1/rk(i+1))+real(0)/rk(i+1)**2+0.000001 for i in range(NR))
assert 0<=0.00004 and 0<=1.004+0.00004/rk(0) and sum(max(1*nw(0,k),0) for k in range(nl(0)))<=(1.004+0.00004/rk(0))/rk(0)+0.001 and sum(max(rt(0,1,k,NR),0) for k in range(nl(0)))<=min(1.004/rk(NR),0)+0.001 and all(sum(max(rt(0,1,k,i),rt(0,1,k,i+1)) for k in range(nl(0)))<=min(1.004/rk(i),1.004/rk(i+1))+0.00004/rk(i+1)**2+0.001 for i in range(NR))
def pe(s: Nat) -> Real:
    return be(ix(0,s))
@table(2,8,5)
def PG(c: Nat, s: Nat, t: Nat) -> Real:
    return gp(pe(s),0,0,dz(c),t)
assert all((ix(c,s)<NP() and be(ix(c,s))==pe(s) and bx(ix(c,s),0)==0 and bx(ix(c,s),1)==0 and bx(ix(c,s),2)==dz(c)) for c in range(2) for s in range(8))
def po1(g: Nat) -> Real:
    return sum(pr(g,s)*sum(pr(g,t)*gi(PG(0,s,0)+PG(1,t,0),PG(0,s,1)+PG(1,t,1),PG(0,s,2)+PG(1,t,2),PG(0,s,3)+PG(1,t,3),PG(0,s,4)+PG(1,t,4)) for t in range(8)) for s in range(8))
def po2(g: Nat) -> Real:
    return sum(pr(g,s)*sum(dl(t,7)*gi(PG(0,s,0)+PG(1,t,0),PG(0,s,1)+PG(1,t,1),PG(0,s,2)+PG(1,t,2),PG(0,s,3)+PG(1,t,3),PG(0,s,4)+PG(1,t,4)) for t in range(8)) for s in range(8))
@table(2,2,8)
def pu(g: Nat, c: Nat, s: Nat) -> Real:
    return pr(g,s) if c==0 else pr(g,s)-po1(g)/po2(g)*dl(s,7)
def pn(g: Nat, c: Nat) -> Real:
    return sum(pu(g,c,s)*sum(pu(g,c,t)*gi(PG(c,s,0)+PG(c,t,0),PG(c,s,1)+PG(c,t,1),PG(c,s,2)+PG(c,t,2),PG(c,s,3)+PG(c,t,3),PG(c,s,4)+PG(c,t,4)) for t in range(8)) for s in range(8))
assert all((0<pn(g,c) and 0<po2(g)) for g in range(2) for c in range(2))
@table(2,2,8)
def pw(g: Nat, c: Nat, s: Nat) -> Real:
    return pu(g,c,s)/sqrt(pn(g,c))
@table(2,2,NP())
def pc(g: Nat, c: Nat, a: Nat) -> Real:
    return sum(pw(g,c,s)*dl(ix(c,s),a) for s in range(8))
def knd(i: Nat, j: Nat) -> Real: ...
def kn(w: Nat, i: Nat) -> Real:
    return 0 if i==0 else pos(knd(w,i))
def kh(w: Nat, i: Nat) -> Real:
    return kn(w,i+1)**2-kn(w,i)**2
def tm(n: Nat, a: Real, x: Real) -> Real:
    return a**n*exp(-a*x)
def kc(g: Nat, f: Nat, k: Nat) -> Real:
    return kd(g,f,k) if f<5 else 0
def kk(a: Nat, b: Nat) -> Nat:
    return (2 if a==0 else 3 if a==1 else 5) if a==b else 4 if a+b==1 else 0 if a+b==2 else 1
@table(11,NK())
def TKp(n: Nat, k: Nat) -> Real:
    return ke(k)**n
@table(NC(0)+1,NK())
def TKx(i: Nat, k: Nat) -> Real:
    return exp(-ke(k)*kn(0,i)**2)
def TKm(g: Nat, f: Nat, i: Nat, n: Nat) -> Real:
    return sum((kc(g,f,k))*(TKp(n,k)*TKx(i,k)) for k in range(NK()))
def TKb(g: Nat, f: Nat, i: Nat, n: Nat) -> Real:
    return sum(abs(kc(g,f,k))*(TKp(n,k)*TKx(i,k)) for k in range(NK()))
@table(NC(0),11)
def TKh(i: Nat, n: Nat) -> Real:
    return kh(0,i)**n/factorial(n)
@table(2,6,NC(0)+1,2)
def TKv(g: Nat, f: Nat, i: Nat, e: Nat) -> Real:
    return TKm(g,f,i,0)-real(e)*kh(0,i)*TKm(g,f,i,1) if i<NC(0) else 0
@table(2,6,NC(0)+1)
def TKe(g: Nat, f: Nat, i: Nat) -> Real:
    return sum(abs(TKm(g,f,i,n+2))*TKh(i,n+2) for n in range(8))+abs(TKb(g,f,i,10))*TKh(i,10) if i<NC(0) else TKb(g,f,i,0)
@table(11,NK())
def TFp(n: Nat, k: Nat) -> Real:
    return ke(k)**n
@table(NC(1)+1,NK())
def TFx(i: Nat, k: Nat) -> Real:
    return exp(-ke(k)*kn(1,i)**2)
@table(2,3,NC(1)+1,10)
def TFm(g: Nat, f: Nat, i: Nat, n: Nat) -> Real:
    return sum((fc(g,f,k))*(TFp(n,k)*TFx(i,k)) for k in range(NK()))
def TFb(g: Nat, f: Nat, i: Nat, n: Nat) -> Real:
    return sum(abs(fc(g,f,k))*(TFp(n,k)*TFx(i,k)) for k in range(NK()))
@table(NC(1),11)
def TFh(i: Nat, n: Nat) -> Real:
    return kh(1,i)**n/factorial(n)
@table(2,3,NC(1)+1,2)
def TFv(g: Nat, f: Nat, i: Nat, e: Nat) -> Real:
    return TFm(g,f,i,0)-real(e)*kh(1,i)*TFm(g,f,i,1) if i<NC(1) else 0
@table(2,3,NC(1)+1)
def TFe(g: Nat, f: Nat, i: Nat) -> Real:
    return sum(abs(TFm(g,f,i,n+2))*TFh(i,n+2) for n in range(8))+abs(TFb(g,f,i,10))*TFh(i,10) if i<NC(1) else TFb(g,f,i,0)
def red(p: Real, k: Real) -> Real:
    return k*p/(p+k)
@table(11,8,8,NK())
def TJp(n: Nat, s: Nat, t: Nat, k: Nat) -> Real:
    return red(pe(s)+pe(t),ke(k))**n
@table(NC(1)+1,8,8,NK())
def TJx(i: Nat, s: Nat, t: Nat, k: Nat) -> Real:
    return exp(-red(pe(s)+pe(t),ke(k))*kn(1,i)**2)
@table(2,2,3,NC(1)+1,10)
def TJm(g: Nat, c: Nat, f: Nat, i: Nat, n: Nat) -> Real:
    return sum((pw(g,c,s))*(sum((tw(s,t)*pw(g,c,t))*(sum((kc(g,(3 if f==0 else 1 if f==1 else 4),k))*((g3(pe(s)+pe(t)+ke(k)))*(TJp(n,s,t,k)*TJx(i,s,t,k))) for k in range(NK()))) for t in range(s+1))) for s in range(8))
def TJb(g: Nat, c: Nat, f: Nat, i: Nat, n: Nat) -> Real:
    return sum(abs(pw(g,c,s))*(sum(abs(tw(s,t)*pw(g,c,t))*(sum(abs(kc(g,(3 if f==0 else 1 if f==1 else 4),k))*(abs(g3(pe(s)+pe(t)+ke(k)))*(TJp(n,s,t,k)*TJx(i,s,t,k))) for k in range(NK()))) for t in range(s+1))) for s in range(8))
@table(NC(1),11)
def TJh(i: Nat, n: Nat) -> Real:
    return kh(1,i)**n/factorial(n)
@table(2,2,3,NC(1)+1,2)
def TJv(g: Nat, c: Nat, f: Nat, i: Nat, e: Nat) -> Real:
    return TJm(g,c,f,i,0)-real(e)*kh(1,i)*TJm(g,c,f,i,1) if i<NC(1) else 0
@table(2,2,3,NC(1)+1)
def TJe(g: Nat, c: Nat, f: Nat, i: Nat) -> Real:
    return sum(abs(TJm(g,c,f,i,n+2))*TJh(i,n+2) for n in range(8))+abs(TJb(g,c,f,i,10))*TJh(i,10) if i<NC(1) else TJb(g,c,f,i,0)
@table(8,8,NK(),NK())
def sg3(s: Nat, t: Nat, k: Nat, l: Nat) -> Real:
    return g3(pe(s)+pe(t)+(ke(k)+ke(l)))
@table(8,8,NK(),NK())
def sre(s: Nat, t: Nat, k: Nat, l: Nat) -> Real:
    return red(pe(s)+pe(t),ke(k)+ke(l))
@table(11,8,8,NK(),NK())
def TSp(n: Nat, s: Nat, t: Nat, k: Nat, l: Nat) -> Real:
    return sre(s,t,k,l)**n
@table(NC(1)+1,8,8,NK(),NK())
def TSx(i: Nat, s: Nat, t: Nat, k: Nat, l: Nat) -> Real:
    return exp(-sre(s,t,k,l)*kn(1,i)**2)
@table(2,2,8,8,NK(),NK())
def TSc0(g: Nat, c: Nat, s: Nat, t: Nat, k: Nat, l: Nat) -> Real:
    return (sg3(s,t,k,l))
@table(2,2,8,8,NK(),NK())
def TSc1(g: Nat, c: Nat, s: Nat, t: Nat, k: Nat, l: Nat) -> Real:
    return (tw(k,l)*kc(g,1,l))
@table(2,2,NC(1)+1,10)
def TSm(g: Nat, c: Nat, i: Nat, n: Nat) -> Real:
    return sum((pw(g,c,s))*(sum((tw(s,t)*pw(g,c,t))*(sum((kc(g,1,k))*(sum(TSc1(g,c,s,t,k,l)*(TSc0(g,c,s,t,k,l)*(TSp(n,s,t,k,l)*TSx(i,s,t,k,l))) for l in range(k+1))) for k in range(NK()))) for t in range(s+1))) for s in range(8))
@table(2,2,8,8,NK(),NK())
def TScabs0(g: Nat, c: Nat, s: Nat, t: Nat, k: Nat, l: Nat) -> Real:
    return abs(sg3(s,t,k,l))
@table(2,2,8,8,NK(),NK())
def TScabs1(g: Nat, c: Nat, s: Nat, t: Nat, k: Nat, l: Nat) -> Real:
    return abs(tw(k,l)*kc(g,1,l))
def TSb(g: Nat, c: Nat, i: Nat, n: Nat) -> Real:
    return sum(abs(pw(g,c,s))*(sum(abs(tw(s,t)*pw(g,c,t))*(sum(abs(kc(g,1,k))*(sum(TScabs1(g,c,s,t,k,l)*(TScabs0(g,c,s,t,k,l)*(TSp(n,s,t,k,l)*TSx(i,s,t,k,l))) for l in range(k+1))) for k in range(NK()))) for t in range(s+1))) for s in range(8))
@table(NC(1),11)
def TSh(i: Nat, n: Nat) -> Real:
    return kh(1,i)**n/factorial(n)
@table(2,2,NC(1)+1,2)
def TSv(g: Nat, c: Nat, i: Nat, e: Nat) -> Real:
    return TSm(g,c,i,0)-real(e)*kh(1,i)*TSm(g,c,i,1) if i<NC(1) else 0
@table(2,2,NC(1)+1)
def TSe(g: Nat, c: Nat, i: Nat) -> Real:
    return sum(abs(TSm(g,c,i,n+2))*TSh(i,n+2) for n in range(8))+abs(TSb(g,c,i,10))*TSh(i,10) if i<NC(1) else TSb(g,c,i,0)
assert all((0.00001<=kn(0,i+1)) for i in range(NC(0)))
assert 0<lam(0) and lam(0)<2.1 and lam(1)<0 and -2.1<lam(1)
def Wl(g: Nat, i: Nat) -> Real:
    return max(0,1+lam(g)/2.1*sin(4.2*kn(0,i))-4.2*(kn(0,i+1)-kn(0,i)))/kn(0,i+1) if i<NC(0) else 0
assert all((all(TKe(g,f,i)<=0.00001 for f in range(6)) and all(psd(3,lambda a,b: Wl(g,i)-TKv(g,kk(a,b),i,e)+0.00017*dl(a,b)) for e in range(2))) for g in range(2) for i in range(NC(0)+1))
assert all((TFv(g,0,i,e)+TFe(g,0,i)+TJe(g,c,0,i)<=TJv(g,c,0,i,e)+ej() and abs(TFv(g,2,i,e)-TJv(g,c,2,i,e))+TFe(g,2,i)+TJe(g,c,2,i)<=ex(g) and TSv(g,c,i,e)+TSe(g,c,i)-2*TJv(g,c,1,i,0)*TJv(g,c,1,i,e)+2*abs(TJv(g,c,1,i,0))*TJe(g,c,1,i)+TJv(g,c,1,i,0)**2+TFe(g,1,i)+0.000001<=TFv(g,1,i,e)+ej()) for g in range(2) for c in range(2) for i in range(NC(1)+1) for e in range(2))
assert all((0<=par(g,o,c)*(TFv(g,0,i,e)-TFe(g,0,i))-par(g,o,c+2)*(TFv(g,1,i,e)+TFe(g,1,i))+um(g,o,c)) for g in range(2) for o in range(16) for c in range(2) for i in range(NC(1)+1) for e in range(2))
@table(NB(),NB())
def BS(a: Nat, b: Nat) -> Real:
    return gi(BG(a,0)+BG(b,0),BG(a,1)+BG(b,1),BG(a,2)+BG(b,2),BG(a,3)+BG(b,3),BG(a,4)+BG(b,4))
def pa(p: Nat) -> Nat:
    return p//2%2
def pb(p: Nat) -> Nat:
    return p%2
def pt(p: Nat) -> Nat:
    return 2 if p==1 else 1 if p==2 else 6 if p==5 else 5 if p==6 else p
def sa(p: Nat) -> Nat:
    return pa(p) if pa(p)==pb(p) else pa(p)+2
def sb(p: Nat) -> Nat:
    return pb(p) if pa(p)==pb(p) else pb(p)+2
def lcen(l: Nat) -> Nat:
    return sa(l) if l<8 else sb(l-8)
def li(p: Nat, s: Nat) -> Nat:
    return p if s==0 else pt(p)+8
def ri(p: Nat, s: Nat) -> Nat:
    return p+8 if s==0 else pt(p)
@table(2,16,NE(),NP())
def ev(g: Nat, l: Nat, m: Nat, a: Nat) -> Real:
    return 0 if use(lcen(l),a)==0 else evd(g,l,m,a)
@table(NP(),2,8,5)
def BP(a: Nat, c: Nat, s: Nat, r: Nat) -> Real:
    return BG(a,r)+PG(c,s,r)
@table(NP(),2,8,NK())
def BPg(a: Nat, c: Nat, s: Nat, k: Nat) -> Real:
    return g3(BP(a,c,s,0)+ke(k))
@table(NP(),2,8,NK(),5)
def BPc(a: Nat, c: Nat, s: Nat, k: Nat, r: Nat) -> Real:
    return BP(a,c,s,4)-(BP(a,c,s,1)*BP(a,c,s,1)+BP(a,c,s,2)*BP(a,c,s,2)+BP(a,c,s,3)*BP(a,c,s,3))/(BP(a,c,s,0)+ke(k)) if r==4 else ke(k)/(BP(a,c,s,0)+ke(k))*BP(a,c,s,r)
@table(2,8,NP(),NP())
def Km(g: Nat, p: Nat, a: Nat, b: Nat) -> Real:
    return 0 if use(sa(p),a)==0 or use(sb(p),b)==0 else sum(pw(g,pa(p),s)*sum(pw(g,pb(p),t)*sum(kc(g,(0 if p<4 else 3),k)*(BPg(b,pb(p),t,k)*gi(BP(a,pa(p),s,0)+BPc(b,pb(p),t,k,0),BP(a,pa(p),s,1)+BPc(b,pb(p),t,k,1),BP(a,pa(p),s,2)+BPc(b,pb(p),t,k,2),BP(a,pa(p),s,3)+BPc(b,pb(p),t,k,3),BP(a,pa(p),s,4)+BPc(b,pb(p),t,k,4))) for k in range(NK())) for t in range(8)) for s in range(8))
@table(2,2,2)
def Dcc(g: Nat, c: Nat, d: Nat) -> Real:
    return sum(pw(g,c,s)*sum(tw(s,t)*pw(g,c,t)*sum(pw(g,d,u)*sum(tw(u,v)*pw(g,d,v)*sum(kc(g,2,k)*ee(PG(c,s,0)+PG(c,t,0),PG(c,s,1)+PG(c,t,1),PG(c,s,2)+PG(c,t,2),PG(c,s,3)+PG(c,t,3),PG(c,s,4)+PG(c,t,4),PG(d,u,0)+PG(d,v,0),PG(d,u,1)+PG(d,v,1),PG(d,u,2)+PG(d,v,2),PG(d,u,3)+PG(d,v,3),PG(d,u,4)+PG(d,v,4),ke(k)) for k in range(NK())) for v in range(u+1)) for u in range(8)) for t in range(s+1)) for s in range(8))
def Ksq(g: Nat, f: Nat, c: Nat, d: Nat) -> Real:
    return sum(pw(g,c,s)*sum(tw(s,t)*pw(g,c,t)*sum(pw(g,d,u)*sum(tw(u,v)*pw(g,d,v)*sum(kc(g,f,k)*sum(tw(k,l)*kc(g,f,l)*ee(PG(c,s,0)+PG(c,t,0),PG(c,s,1)+PG(c,t,1),PG(c,s,2)+PG(c,t,2),PG(c,s,3)+PG(c,t,3),PG(c,s,4)+PG(c,t,4),PG(d,u,0)+PG(d,v,0),PG(d,u,1)+PG(d,v,1),PG(d,u,2)+PG(d,v,2),PG(d,u,3)+PG(d,v,3),PG(d,u,4)+PG(d,v,4),ke(k)+ke(l)) for l in range(k+1)) for k in range(NK())) for v in range(u+1)) for u in range(8)) for t in range(s+1)) for s in range(8))
@table(2,16,NE(),NP())
def Se(g: Nat, l: Nat, m: Nat, a: Nat) -> Real:
    return sum(ev(g,l,m,b)*BS(a,b) for b in range(NP()))
def eg(g: Nat, l: Nat, m: Nat, k: Nat, n: Nat) -> Real:
    return sum(ev(g,l,m,a)*Se(g,k,n,a) for a in range(NP()))
@table(2,8)
def HS(g: Nat, p: Nat) -> Real:
    return Ksq(g,(0 if p<4 else 3),pa(p),pb(p))-2*sum(ev(g,li(p,s),m,a)*sum(ev(g,ri(p,s),m,b)*Km(g,p,a,b) for b in range(NP())) for s in range(2) for m in range(NE()) for a in range(NP()))+sum(eg(g,li(p,s),m,li(p,t),n)*eg(g,ri(p,s),m,ri(p,t),n) for s in range(2) for m in range(NE()) for t in range(2) for n in range(NE()))
assert all((show(HS(g,p))<=hs(g,p)**2 and 0<hs(g,p)) for g in range(2) for p in range(8))
assert all((hs(g,2)==hs(g,1)) for g in range(2))
assert all((hs(g,6)==hs(g,5)) for g in range(2))
@table(2,4)
def tr(g: Nat, p: Nat) -> Real:
    return sum(eg(g,p+8,m,p+8,m) for m in range(NE()))
def ri0(k: Real, a: Real) -> Real:
    return sqrt(pi)/2/sqrt(a)*exp(k**2/(4*a))*(1-erf(k/(2*sqrt(a))))
def rI(n: Nat, k: Real, a: Real) -> Real:
    return ri0(k,a) if n==0 else (1-k*ri0(k,a))/(2*a) if n==1 else (real(n-1)*rI(n-2,k,a)-k*rI(n-1,k,a))/(2*a)
def ang(i: Nat, j: Nat, k: Nat) -> Real:
    return g3(1)*mo3(i,j,k,1,0,0,0)/rI(i+j+k+2,0,1)
def ms(a: Nat, b: Nat, t: Nat) -> Nat:
    return mi(a,t)+mi(b,t)
def md(a: Nat, b: Nat) -> Nat:
    return ms(a,b,0)+ms(a,b,1)+ms(a,b,2)
def rE(n: Nat) -> Real:
    return factorial(n)/(2*hk)**(n+1)
def hG(a: Nat, b: Nat) -> Real:
    return ang(ms(a,b,0),ms(a,b,1),ms(a,b,2))*rE(md(a,b)+(ms(a,b,3)+1))
@table(NH(),5)
def HG(k: Nat, t: Nat) -> Real:
    return gp(he(k),0,0,0,t)
assert all((hN(c)<=i+j+k+e or (mx(i,j,k,e)<hn(c) and mi(mx(i,j,k,e),0)==i and mi(mx(i,j,k,e),1)==j and mi(mx(i,j,k,e),2)==k and mi(mx(i,j,k,e),3)==e)) for c in range(3) for i in range(hN(c)) for j in range(hN(c)) for k in range(hN(c)) for e in range(2))
assert all((psd(hn(c)+hn(c),lambda a,b: (hG(a,b) if b<hn(c) else -dl(a,b-hn(c))) if a<hn(c) else (-dl(a-hn(c),b) if b<hn(c) else sum(hB(c,m,a-hn(c))*hB(c,m,b-hn(c)) for m in range(hn(c)))))) for c in range(3))
@table(55,55)
def hG1(a: Nat, b: Nat) -> Real:
    return sum(hc(a,k)*sum(hc(b,l)*(gi(HG(k,0)+HG(l,0),HG(k,1)+HG(l,1),HG(k,2)+HG(l,2),HG(k,3)+HG(l,3),HG(k,4)+HG(l,4))*mo3(ms(a,b,0),ms(a,b,1),ms(a,b,2),HG(k,0)+HG(l,0),HG(k,1)+HG(l,1),HG(k,2)+HG(l,2),HG(k,3)+HG(l,3))) for l in range(NH())) for k in range(NH()))
@table(55)
def hD(a: Nat) -> Real:
    return ang(ms(a,a,0),ms(a,a,1),ms(a,a,2))*(rE(md(a,a)+ms(a,a,3))-2*sum(hc(a,k)*rI(md(a,a)+(mi(a,3)+1),hk,he(k)) for k in range(NH())))+hG1(a,a)
assert all((show(sum(real(hn(c))*sum(hB(c,m,a)**2*hD(a) for a in range(hn(c))) for m in range(hn(c))))<=0.0001) for c in range(3))
@table(3,NP(),5)
def BT(c: Nat, a: Nat, t: Nat) -> Real:
    return gp(be(a),bx(a,0),bx(a,1),bx(a,2)-cz(c),t)
@table(3,55,NP())
def hX(c: Nat, a: Nat, b: Nat) -> Real:
    return sum(hc(a,k)*(gi(HG(k,0)+BT(c,b,0),HG(k,1)+BT(c,b,1),HG(k,2)+BT(c,b,2),HG(k,3)+BT(c,b,3),HG(k,4)+BT(c,b,4))*mo3(mi(a,0),mi(a,1),mi(a,2),HG(k,0)+BT(c,b,0),HG(k,1)+BT(c,b,1),HG(k,2)+BT(c,b,2),HG(k,3)+BT(c,b,3))) for k in range(NH()))
@table(3,55,55)
def hY1(c: Nat, n: Nat, a: Nat) -> Real:
    return sum(hB(c,n,b)*hG1(a,b) for b in range(hn(c)))-sum(hF(c,n,b)*hX(c,a,b) for b in range(NP()))
@table(3,55,NP())
def hY2(c: Nat, n: Nat, a: Nat) -> Real:
    return sum(hB(c,n,b)*hX(c,b,a) for b in range(hn(c)))-sum(hF(c,n,b)*BS(a,b) for b in range(NP()))
assert all((0<heps(c) and psd(hn(c),lambda m,n: heps(c)*dl(m,n)-(sum(hB(c,m,a)*hY1(c,n,a) for a in range(hn(c)))-sum(hF(c,m,a)*hY2(c,n,a) for a in range(NP()))))) for c in range(3))
@table(NP(),NP())
def CC(a: Nat, b: Nat) -> Real:
    return sum(5.522*ch(c)*sum(hF(c,m,a)*hF(c,m,b) for m in range(hn(c))) for c in range(3))
assert hN(0)==5 and hN(1)==5 and hN(2)==2
c00=1.004*7/6*hk+1.004*(1.375*(6*heps(0)+6*heps(1)+heps(2))+0.0143)+0.013
def lc(n: Nat, p: Real, m: Real) -> Real:
    return 4*m*m-2*p if n==0 else -8*p*m if n==1 else 4*p*p
@table(NB(),3,3)
def LC(a: Nat, k: Nat, n: Nat) -> Real:
    return lc(n,BG(a,0),BG(a,k+1))
def un(k: Nat, n: Nat, t: Nat) -> Nat:
    return n if k==t else 0
def LG(a: Nat, p: Real, x: Real, y: Real, z: Real, c: Real) -> Real:
    return gi(p,x,y,z,c)*sum(LC(a,k,n)*mo3(un(k,n,0),un(k,n,1),un(k,n,2),p,x,y,z) for k in range(3) for n in range(3))
@table(NB(),NB())
def LS(a: Nat, b: Nat) -> Real:
    return LG(a,BG(a,0)+BG(b,0),BG(a,1)+BG(b,1),BG(a,2)+BG(b,2),BG(a,3)+BG(b,3),BG(a,4)+BG(b,4))
@table(NB(),NB())
def LL(a: Nat, b: Nat) -> Real:
    return sum(LC(b,l,m)*(gi(BG(a,0)+BG(b,0),BG(a,1)+BG(b,1),BG(a,2)+BG(b,2),BG(a,3)+BG(b,3),BG(a,4)+BG(b,4))*sum(LC(a,k,n)*mo3(un(k,n,0)+un(l,m,0),un(k,n,1)+un(l,m,1),un(k,n,2)+un(l,m,2),BG(a,0)+BG(b,0),BG(a,1)+BG(b,1),BG(a,2)+BG(b,2),BG(a,3)+BG(b,3)) for k in range(3) for n in range(3))) for l in range(3) for m in range(3))
@table(2,16,2,NK())
def uc(g: Nat, o: Nat, c: Nat, k: Nat) -> Real:
    return par(g,o,c)*fc(g,0,k)-par(g,o,c+2)*fc(g,1,k)
@table(2,16,2,NK())
def xc(g: Nat, o: Nat, c: Nat, k: Nat) -> Real:
    return par(g,o,c)*fc(g,2,k)-uc(g,o,c,k)
@table(NB(),NB())
def LN(a: Nat, b: Nat) -> Real:
    return sum(-ch(c)*sum(nw(0,k)*LG(a,BG(a,0)+BG(b,0)+NG(c,k,0),BG(a,1)+BG(b,1)+NG(c,k,1),BG(a,2)+BG(b,2)+NG(c,k,2),BG(a,3)+BG(b,3)+NG(c,k,3),BG(a,4)+BG(b,4)+NG(c,k,4)) for k in range(nl(0))) for c in range(3))
@table(NB(),NB(),2,NK())
def LU(a: Nat, b: Nat, c: Nat, k: Nat) -> Real:
    return LG(a,BG(a,0)+BG(b,0)+UG(c,k,0),BG(a,1)+BG(b,1)+UG(c,k,1),BG(a,2)+BG(b,2)+UG(c,k,2),BG(a,3)+BG(b,3)+UG(c,k,3),BG(a,4)+BG(b,4)+UG(c,k,4))
@table(NKEY(),5)
def KG(y: Nat, t: Nat) -> Real:
    return BG(rep(y,0),t)+BG(rep(y,1),t)
assert all((BG(a,0)+BG(b,0)==KG(ky(a,b),0) and BG(a,3)+BG(b,3)==KG(ky(a,b),3) and BG(a,4)+BG(b,4)==KG(ky(a,b),4) and (BG(a,1)+BG(b,1))**2+(BG(a,2)+BG(b,2))**2==KG(ky(a,b),1)**2+KG(ky(a,b),2)**2) for a in range(NB()) for b in range(NB()))
@table(NKEY())
def IN(y: Nat) -> Real:
    return sum(-ch(c)*sum(nw(0,k)*gi(KG(y,0)+NG(c,k,0),KG(y,1)+NG(c,k,1),KG(y,2)+NG(c,k,2),KG(y,3)+NG(c,k,3),KG(y,4)+NG(c,k,4)) for k in range(nl(0))) for c in range(3))
@table(NKEY(),2,NK())
def IU(y: Nat, c: Nat, k: Nat) -> Real:
    return gi(KG(y,0)+UG(c,k,0),KG(y,1)+UG(c,k,1),KG(y,2)+UG(c,k,2),KG(y,3)+UG(c,k,3),KG(y,4)+UG(c,k,4))
def gj(p: Real, x: Real, y: Real, z: Real, c: Real) -> Real:
    return exp((x*x+y*y+z*z)/p-c)
@table(NKEY(),3,nl(0),5)
def KN(y: Nat, c: Nat, k: Nat, r: Nat) -> Real:
    return KG(y,r)+NG(c,k,r)
@table(NKEY(),2,NK(),5)
def KU(y: Nat, c: Nat, k: Nat, r: Nat) -> Real:
    return KG(y,r)+UG(c,k,r)
@table(NKEY(),nl(0),nl(0))
def gNN(y: Nat, k: Nat, l: Nat) -> Real:
    return g3(KN(y,0,k,0)+NG(0,l,0))
@table(NKEY(),NK(),nl(0))
def gUN(y: Nat, k: Nat, l: Nat) -> Real:
    return g3(KU(y,0,k,0)+NG(0,l,0))
@table(NKEY(),NK(),NK())
def gUU(y: Nat, k: Nat, l: Nat) -> Real:
    return g3(KU(y,0,k,0)+UG(0,l,0))
@table(NKEY())
def INN(y: Nat) -> Real:
    return sum(-ch(c)*sum(nw(0,k)*sum(-ch(d)*sum(nw(0,l)*(gNN(y,k,l)*gj(KN(y,c,k,0)+NG(d,l,0),KN(y,c,k,1)+NG(d,l,1),KN(y,c,k,2)+NG(d,l,2),KN(y,c,k,3)+NG(d,l,3),KN(y,c,k,4)+NG(d,l,4))) for l in range(nl(0))) for d in range(3)) for k in range(nl(0))) for c in range(3))
@table(NKEY(),2,NK())
def IUN(y: Nat, c: Nat, k: Nat) -> Real:
    return sum(-ch(d)*sum(nw(0,l)*(gUN(y,k,l)*gj(KU(y,c,k,0)+NG(d,l,0),KU(y,c,k,1)+NG(d,l,1),KU(y,c,k,2)+NG(d,l,2),KU(y,c,k,3)+NG(d,l,3),KU(y,c,k,4)+NG(d,l,4))) for l in range(nl(0))) for d in range(3))
@table(NKEY(),2,NK(),2,NK())
def IUU(y: Nat, c: Nat, k: Nat, d: Nat, l: Nat) -> Real:
    return (gUU(y,k,l)*gj(KU(y,c,k,0)+UG(d,l,0),KU(y,c,k,1)+UG(d,l,1),KU(y,c,k,2)+UG(d,l,2),KU(y,c,k,3)+UG(d,l,3),KU(y,c,k,4)+UG(d,l,4)))
@table(NKEY(),2,16)
def V1(y: Nat, g: Nat, o: Nat) -> Real:
    return IN(y)+sum(uc(g,o,c,k)*IU(y,c,k) for c in range(2) for k in range(NK()))
@table(NKEY(),2,16)
def V2(y: Nat, g: Nat, o: Nat) -> Real:
    return INN(y)+2*sum(uc(g,o,c,k)*IUN(y,c,k) for c in range(2) for k in range(NK()))+sum(uc(g,o,c,k)*sum(uc(g,o,d,l)*IUU(y,c,k,d,l) for d in range(2) for l in range(NK())) for c in range(2) for k in range(NK()))
@table(NB(),NB(),2,16)
def LV(a: Nat, b: Nat, g: Nat, o: Nat) -> Real:
    return LN(a,b)+sum(uc(g,o,c,k)*LU(a,b,c,k) for c in range(2) for k in range(NK()))
def HA(g: Nat, o: Nat, a: Nat, b: Nat) -> Real:
    return V1(ky(a,b),g,o)-kap*LS(a,b)
def H2(g: Nat, o: Nat, a: Nat, b: Nat) -> Real:
    return kap**2*LL(a,b)-kap*(LV(a,b,g,o)+LV(b,a,g,o))+V2(ky(a,b),g,o)
@table(2,16,2,2)
def Uff(g: Nat, o: Nat, d: Nat, e: Nat) -> Real:
    return sum(pw(g,d,s)*sum(pw(g,e,t)*sum(uc(g,o,c,k)*gi(PG(d,s,0)+PG(e,t,0)+UG(c,k,0),PG(d,s,1)+PG(e,t,1)+UG(c,k,1),PG(d,s,2)+PG(e,t,2)+UG(c,k,2),PG(d,s,3)+PG(e,t,3)+UG(c,k,3),PG(d,s,4)+PG(e,t,4)+UG(c,k,4)) for c in range(2) for k in range(NK())) for t in range(8)) for s in range(8))
@table(2,16,2)
def RE(g: Nat, o: Nat, d: Nat) -> Real:
    return sum(pw(g,d,s)*sum(pw(g,d,t)*sum(xc(g,o,c,k)*sum(xc(g,o,e,l)*gi(PG(d,s,0)+PG(d,t,0)+UG(c,k,0)+UG(e,l,0),PG(d,s,1)+PG(d,t,1)+UG(c,k,1)+UG(e,l,1),PG(d,s,2)+PG(d,t,2)+UG(c,k,2)+UG(e,l,2),PG(d,s,3)+PG(d,t,3)+UG(c,k,3)+UG(e,l,3),PG(d,s,4)+PG(d,t,4)+UG(c,k,4)+UG(e,l,4)) for e in range(2) for l in range(NK())) for c in range(2) for k in range(NK())) for t in range(8)) for s in range(8))-2*sum(rv(g,o,d,a)*sum(pw(g,d,s)*sum(xc(g,o,c,k)*gi(BG(a,0)+PG(d,s,0)+UG(c,k,0),BG(a,1)+PG(d,s,1)+UG(c,k,1),BG(a,2)+PG(d,s,2)+UG(c,k,2),BG(a,3)+PG(d,s,3)+UG(c,k,3),BG(a,4)+PG(d,s,4)+UG(c,k,4)) for c in range(2) for k in range(NK())) for s in range(8)) for a in range(NP()))+sum(rv(g,o,d,a)*sum(rv(g,o,d,b)*BS(a,b) for b in range(NP())) for a in range(NP()))
assert all((NP()<=nb(g,o) and nb(g,o)<=NB() and 0<od(g,o,1) and 0<od(g,o,2) and c00+um(g,o,0)+um(g,o,1)<=od(g,o,0) and all(0<=par(g,o,k) for k in range(4)) and all(RE(g,o,d)<=od(g,o,3) for d in range(2))) for g in range(2) for o in range(16))
@table(2,2,NB())
def Sp(g: Nat, c: Nat, a: Nat) -> Real:
    return sum(pc(g,c,b)*BS(a,b) for b in range(NP()))
@table(2,16,NE(),2)
def Pev(g: Nat, l: Nat, m: Nat, c: Nat) -> Real:
    return sum(ev(g,l,m,a)*Sp(g,c,a) for a in range(NP()))
@table(2,16,NE(),NP())
def Qev(g: Nat, l: Nat, m: Nat, a: Nat) -> Real:
    return ev(g,l,m,a)-Pev(g,l,m,0)*pc(g,0,a)-Pev(g,l,m,1)*pc(g,1,a)
@table(2,16,2,2)
def Prv(g: Nat, l: Nat, m: Nat, c: Nat) -> Real:
    return sum(rv(g,l,m,a)*Sp(g,c,a) for a in range(NP()))
@table(2,16,2,NP())
def Qrv(g: Nat, l: Nat, m: Nat, a: Nat) -> Real:
    return rv(g,l,m,a)-Prv(g,l,m,0)*pc(g,0,a)-Prv(g,l,m,1)*pc(g,1,a)
@table(2,16,10,2)
def Pvv(g: Nat, o: Nat, m: Nat, c: Nat) -> Real:
    return sum(vv(g,o,m,a)*Sp(g,c,a) for a in range(nb(g,o)))
@table(2,16,10,NB())
def Qvv(g: Nat, o: Nat, m: Nat, a: Nat) -> Real:
    return vv(g,o,m,a)-(Pvv(g,o,m,0)*pc(g,0,a)+Pvv(g,o,m,1)*pc(g,1,a) if a<NP() else 0)
@table(2,16)
def vs(g: Nat, o: Nat) -> Real:
    return sum(vv(g,o,m,a)*sum(vv(g,o,m,b)*BS(a,b) for b in range(nb(g,o))) for m in range(10) for a in range(nb(g,o)))
@table(2,16,NP(),NP())
def EE(g: Nat, l: Nat, a: Nat, b: Nat) -> Real:
    return sum(Qev(g,l,m,a)*Qev(g,l,m,b) for m in range(NE()))
def xe(g: Nat, o: Nat) -> Real:
    return ex(g)*(par(g,o,0)+par(g,o,1))
def mu(g: Nat, o: Nat) -> Real:
    return -od(g,o,0)-od(g,o,1)-13*nc(0)
@table(2,16)
def mq(g: Nat, o: Nat) -> Real:
    return mu(g,o)-2*od(g,o,2)-0.6*xe(g,o)-ej()*(par(g,o,0)+par(g,o,1)+par(g,o,2)+par(g,o,3))
@table(2,16,2,2)
def AA(g: Nat, o: Nat, d: Nat, e: Nat) -> Real:
    return Uff(g,o,d,e)+dl(d,e)*(ec(g,o,d)-mu(g,o)+od(g,o,3)/od(g,o,2)+xe(g,o)/0.3)
def N0(g: Nat, o: Nat, a: Nat, b: Nat) -> Real:
    return CC(a,b)+sum(AA(g,o,d,e)*(pc(g,d,a)*pc(g,e,b)) for d in range(2) for e in range(2))-2*sum(pc(g,d,a)*Qrv(g,o,d,b) for d in range(2))+sum(par(g,o,4+l)*EE(g,l,a,b) for l in range(16))
def NN(g: Nat, o: Nat, a: Nat, b: Nat) -> Real:
    return (N0(g,o,a,b) if a<NP() and b<NP() else 0)-sum(Qvv(g,o,m,a)*Qvv(g,o,m,b) for m in range(10))
@table(NB(),NB())
def SC(a: Nat, b: Nat) -> Real:
    return sum(BS(a,k)*CC(k,b) for k in range(NP())) if b<NP() else 0
@table(NB(),NB())
def SCS(a: Nat, b: Nat) -> Real:
    return sum(SC(a,k)*BS(b,k) for k in range(NP()))
def Hp(g: Nat, o: Nat, a: Nat, b: Nat) -> Real:
    return HA(g,o,a,b)+od(g,o,0)*BS(a,b)
@table(2,16,NB(),NB())
def MH(g: Nat, o: Nat, a: Nat, b: Nat) -> Real:
    return Hp(g,o,a,b) if a<nb(g,o) and b<nb(g,o) else 0
@table(2,16,NB(),NB())
def M1(g: Nat, o: Nat, a: Nat, b: Nat) -> Real:
    return Hp(g,o,a,b)+SCS(a,b)+(H2(g,o,a,b)+od(g,o,0)*(HA(g,o,a,b)+HA(g,o,b,a))+od(g,o,0)**2*BS(a,b))/od(g,o,1) if a<nb(g,o) and b<nb(g,o) else 0
@table(2,16,NB(),NB())
def MU(g: Nat, o: Nat, a: Nat, b: Nat) -> Real:
    return UZ(g,o,0,orbit(a,b))
@table(2,16,NB(),NB())
def MZ(g: Nat, o: Nat, a: Nat, b: Nat) -> Real:
    return UZ(g,o,1,orbit(a,b))
@table(2,16,NB(),NB())
def Y1(g: Nat, o: Nat, a: Nat, b: Nat) -> Real:
    return 2*SC(b,a)-sum(M1(g,o,b,k)*MU(g,o,a,k) for k in range(nb(g,o)))+2/od(g,o,1)*sum(MH(g,o,b,k)*MZ(g,o,a,k) for k in range(nb(g,o))) if a<nb(g,o) and b<nb(g,o) else 0
@table(2,16,NB(),NB())
def Y2(g: Nat, o: Nat, a: Nat, b: Nat) -> Real:
    return 2*dl(b,a)-1/od(g,o,1)*sum(BS(b,k)*MZ(g,o,a,k) for k in range(nb(g,o))) if a<nb(g,o) and b<nb(g,o) else 0
assert all((psd(nb(g,o),lambda a,b: sum(MU(g,o,a,k)*Y1(g,o,b,k) for k in range(nb(g,o)))+sum(MZ(g,o,a,k)*Y2(g,o,b,k) for k in range(nb(g,o)))-NN(g,o,a,b))) for g in range(2) for o in range(16))
def wt(s: Nat, a: Nat) -> Nat:
    return 5**(2*s+a) if a<2 else 0
def dig(n: Nat, i: Nat) -> Nat:
    return n//3**i%3
@table(6561)
def zc(n: Nat) -> Nat:
    return sum(wt(i//4,dig(n,i)) for i in range(8))
def okr(z: Nat) -> Real:
    return 0 if ok(z)==0 else real(1)
def t6(g: Nat, z: Nat, c: Nat) -> Real:
    return pos(t6d(g,z,c))
def t5(g: Nat, z: Nat, c: Nat) -> Real:
    return pos(t5d(g,z,c))
def t5r(g: Nat, z: Nat, c: Nat) -> Real:
    return pos(t5e(g,z,c))
def cf(g: Nat, z: Nat, s: Nat, t: Nat, b: Nat, k: Nat) -> Real:
    return dl(k,b)+t6(g,z,b)*dl(k,b+2)+sum(okr(z+wt(s,c)-wt(t,b))*(dl(k,2*c+b+8)+dl(k,2*b+c+16)) for c in range(2)) if b<2 else sum(okr(z+wt(s,c)+wt(t,d))*t5(g,z,c+d)*dl(k,4+(2*c+d)) for c in range(2) for d in range(2))
def ka(g: Nat, z: Nat, s: Nat, t: Nat, a: Nat, b: Nat, m: Nat) -> Real:
    return (Dcc(g,a,b)/2-tr(g,2*a+b)/t5(g,z-wt(s,a)-wt(t,b),a+b)-1/2/t5r(g,z-wt(s,a)-wt(t,b),a+b) if b<2 else 0) if a<2 else -sum(okr(z+wt(s,c)-wt(t,b))*hs(g,2*c+b+4) for c in range(2)) if b<2 else -sum(okr(z+wt(s,c))/t6(g,z+wt(s,c),c)/real(m)+sum(okr(z+wt(s,c)+wt(t,d))*t5r(g,z,c+d)*hs(g,2*c+d)**2/2 for d in range(2)) for c in range(2))
def mm(n: Nat, i: Nat, j: Nat) -> Nat:
    return sum((1 if k//4==i//4 and dig(n,k)==2 and k!=j else 0) for k in range(8))
assert all((ok(zc(n))!=0 or 0<sum((1 if i!=j and i//4==j//4 and dig(n,i)==dig(n,j) and dig(n,i)<2 else 0) for i in range(8) for j in range(8))) for n in range(6561))
assert all((opi(zc(n),s)<16) for n in range(6561) for s in range(2))
assert all((ok(zc(n))==0 or dig(n,i)!=2 or all(sum((0 if j==i else cf(g,zc(n),i//4,j//4,dig(n,j),k)) for j in range(8))==par(g,opi(zc(n),i//4),k) for k in range(20))) for g in range(2) for n in range(6561) for i in range(8))
def ES(g: Nat, n: Nat) -> Real:
    return sum((ec(g,opi(zc(n)-wt(i//4,dig(n,i)),i//4),dig(n,i)) if dig(n,i)<2 else mq(g,opi(zc(n),i//4)))+sum((0 if j==i else ka(g,zc(n),i//4,j//4,dig(n,i),dig(n,j),mm(n,i,j))-0.0006) for j in range(8)) for i in range(8))-sum(vs(g,opi(zc(n),s)) for s in range(2))
assert all((ok(zc(n))==0 or LB(g)<=ES(g,n)) for g in range(2) for n in range(6561))
assert all((abs(TKv(g,f,i,e))+TKe(g,f,i)<=18) for g in range(2) for f in range(6) for i in range(NC(0)+1) for e in range(2))
assert all((show(sum(abs(pw(g,0,s))*sum(abs(pw(g,1,t))*gi(PG(0,s,0)+PG(1,t,0),PG(0,s,1)+PG(1,t,1),PG(0,s,2)+PG(1,t,2),PG(0,s,3)+PG(1,t,3),PG(0,s,4)+PG(1,t,4)) for t in range(8)) for s in range(8)))<=0.000002) for g in range(2))
@table(NT(),5)
def TG(a: Nat, t: Nat) -> Real:
    return gp(te(a),tx(a,0),tx(a,1),tx(a,2),t)
@table(NO(),NO())
def OG(p: Nat, q: Nat) -> Real:
    return sum(tc(p,a)*sum(tc(q,b)*gi(TG(a,0)+TG(b,0),TG(a,1)+TG(b,1),TG(a,2)+TG(b,2),TG(a,3)+TG(b,3),TG(a,4)+TG(b,4)) for b in range(NT())) for a in range(NT()))
@table(NO(),NO())
def gs(k: Nat, a: Nat) -> Real:
    return dl(k,a)-sum(sum(dl(k,p)*sum(gs(l,q)*OG(p,q) for q in range(NO())) for p in range(NO()))/sum(gs(l,p)*sum(gs(l,q)*OG(p,q) for q in range(NO())) for p in range(NO()))*gs(l,a) for l in range(k))
@table(NO())
def gn(l: Nat) -> Real:
    return sum(gs(l,p)*sum(gs(l,q)*OG(p,q) for q in range(NO())) for p in range(NO()))
assert all((0<gn(l)) for l in range(NO()))
@table(NO(),NT())
def oc(k: Nat, a: Nat) -> Real:
    return sum(gs(k,p)/sqrt(gn(k))*tc(p,a) for p in range(NO()))
@table(NT(),NT())
def TL(a: Nat, b: Nat) -> Real:
    return gi(TG(a,0)+TG(b,0),TG(a,1)+TG(b,1),TG(a,2)+TG(b,2),TG(a,3)+TG(b,3),TG(a,4)+TG(b,4))*sum(lc(n,TG(a,0),TG(a,k+1))*mo3(un(k,n,0),un(k,n,1),un(k,n,2),TG(a,0)+TG(b,0),TG(a,1)+TG(b,1),TG(a,2)+TG(b,2),TG(a,3)+TG(b,3)) for k in range(3) for n in range(3))
def MG(c: Nat, k: Nat, t: Nat) -> Real:
    return gp(ne(2,k),0,0,cz(c),t)
@table(NT(),NT())
def TV(a: Nat, b: Nat) -> Real:
    return sum(-ch(c)*sum(nw(2,k)*gi(TG(a,0)+TG(b,0)+MG(c,k,0),TG(a,1)+TG(b,1)+MG(c,k,1),TG(a,2)+TG(b,2)+MG(c,k,2),TG(a,3)+TG(b,3)+MG(c,k,3),TG(a,4)+TG(b,4)+MG(c,k,4)) for k in range(nl(2))) for c in range(3))
@table(NO(),NO())
def OH(p: Nat, q: Nat) -> Real:
    return sum(oc(p,a)*sum(oc(q,b)*TV(a,b) for b in range(NT())) for a in range(NT()))-(1/2+14*eta)*sum(oc(p,a)*sum(oc(q,b)*TL(a,b) for b in range(NT())) for a in range(NT()))
@table(NT(),NT(),5)
def TP(a: Nat, b: Nat, r: Nat) -> Real:
    return TG(a,r)+TG(b,r)
@table(NT(),NT(),nl(1))
def TPg(a: Nat, b: Nat, k: Nat) -> Real:
    return g3(TP(a,b,0)+ne(1,k))
@table(NT(),NT(),nl(1),5)
def TPc(a: Nat, b: Nat, k: Nat, r: Nat) -> Real:
    return TP(a,b,4)-(TP(a,b,1)*TP(a,b,1)+TP(a,b,2)*TP(a,b,2)+TP(a,b,3)*TP(a,b,3))/(TP(a,b,0)+ne(1,k)) if r==4 else ne(1,k)/(TP(a,b,0)+ne(1,k))*TP(a,b,r)
@table(NT(),NT(),NT(),NT())
def E0(a: Nat, b: Nat, c: Nat, d: Nat) -> Real:
    return sum(nw(1,k)*(TPg(c,d,k)*gi(TP(a,b,0)+TPc(c,d,k,0),TP(a,b,1)+TPc(c,d,k,1),TP(a,b,2)+TPc(c,d,k,2),TP(a,b,3)+TPc(c,d,k,3),TP(a,b,4)+TPc(c,d,k,4))) for k in range(nl(1)))
@table(NT(),NT(),NO(),NO())
def E1(a: Nat, b: Nat, p: Nat, q: Nat) -> Real:
    return sum(oc(p,c)*sum(oc(q,d)*E0(a,b,c,d) for d in range(NT())) for c in range(NT()))
@table(NO(),NO(),NO(),NO())
def E2(p: Nat, q: Nat, r: Nat, s: Nat) -> Real:
    return sum(oc(p,a)*sum(oc(q,b)*E1(a,b,r,s) for b in range(NT())) for a in range(NT()))
@table(ND(),8)
def oo(t: Nat, i: Nat) -> Nat:
    return dor(t//576,perm(t%576,i))
@table(ND())
def cw(t: Nat) -> Real:
    return dc(t//576)*psg(t%576)
def sw(t: Nat, i: Nat, j: Nat) -> Nat:
    return t//576*576+psw(t%576,i,j)
assert all((oo(t,i)<NO()) for t in range(ND()) for i in range(8))
assert all((i==j or i//4!=j//4 or (sw(t,i,j)<ND() and sw(sw(t,i,j),i,j)==t and cw(sw(t,i,j))==-cw(t) and all(oo(sw(t,i,j),k)==oo(t,(j if k==i else i if k==j else k)) for k in range(8)))) for t in range(ND()) for i in range(8) for j in range(8))
def el(t: Nat, u: Nat) -> Real:
    return sum(OH(oo(t,i),oo(u,i))*prod((1 if k==i else dl(oo(t,k),oo(u,k))) for k in range(8)) for i in range(8))+1/2*sum((0 if j==i else E2(oo(t,j),oo(u,j),oo(t,i),oo(u,i))*prod((1 if k==i or k==j else dl(oo(t,k),oo(u,k))) for k in range(8))) for i in range(8) for j in range(8))+(28*nc(1)+0.000104-EU())*prod(dl(oo(t,k),oo(u,k)) for k in range(8))
assert show(sum(cw(t)*sum((0 if 2<sum((0 if oo(t,k)==oo(u,k) else 1) for k in range(8)) else cw(u)*el(t,u)) for u in range(ND())) for t in range(ND())))<0
assert (5.8739-8)*lam(0)<LB(0)-EU() and (14.1911-8)*lam(1)<LB(1)-EU()
```

The certificate's arrays, by value or by size: NB = 373; NP = 373; NK = 24; NKEY = 17221; NE = 60; NH = 53; NT = 49; NO = 11; ND = 19584; NC = [79999, 1099]; nl = [26, 14, 24]; ky: 373 × 373; rep: 17221 × 2; ix = [[3, 4, 5, 6, 7, 8, 10, 0], [177, 178, 179, 180, 181, 182, 184, 174]]; use: 4 × 373; mi: 55 × 4; mx: 5 × 5 × 5 × 2; hn = [55, 55, 5]; hN = [5, 5, 2]; nb: 2 × 16; orbit: 373 × 373; opi: 2000 × 2; ok: 2000; dor: 34 × 8; perm: 576 × 8; psw: 576 × 8 × 8; dz = [-1.2859999984502792, 1.8889999985694885, -3.6210000067949295]; bed: 373; bx: 373 × 3; ned: 3 × 26; nw: 3 × 26; nc = [0.005, 0.07052166224348902, 0.0]; ked: 24; kd: 2 × 5 × 24; fc: 2 × 3 × 24; pr: 2 × 8; lam = [2.089999999999853, -1.9417695033034834]; hed: 53; hc: 55 × 53; hB: 3 × 55 × 55; hF: 3 × 55 × 373; heps = [0.012905846980872859, 0.012906076417236402, 0.040286013776084255]; evd: 2 × 16 × 60 × 373; hs: 2 × 8; par: 2 × 16 × 20; ec: 2 × 16 × 2; rv: 2 × 16 × 2 × 373; um: 2 × 16 × 2; od: 2 × 16 × 4; vv: 2 × 16 × 10 × 373; UZ: 2 × 16 × 2 × 34185; t6d: 2 × 2000 × 2; t5d: 2 × 2000 × 3; t5e: 2 × 2000 × 3; ex = [0.0021975217313508753, 0.0019129567662390945]; ej = 0.0015; ted: 49; tx: 49 × 3; tc: 11 × 49; dc: 34; psg: 576; LB = [-90.0115109206172, -97.58959999999999]; EU = -85.568; knd: 2 × 80001.

The calls to `show` printed:

```text
[0.001040054596118918320315971 +/- 3.74e-25]
[0.0004998591779040215033224379 +/- 4.09e-23]
[0.0003891570636016975668086083 +/- 6.10e-28]
[0.0003891570636016975668086083 +/- 1.10e-27]
[0.0004998137220481568959472348 +/- 8.84e-23]
[0.001040171148593301305910218 +/- 1.72e-25]
[0.0003850830272484289260805601 +/- 1.03e-28]
[0.0003850830272484289260805601 +/- 7.02e-29]
[0.0003530267682400053674543072 +/- 1.66e-27]
[0.0003530267682400053674543072 +/- 2.97e-27]
[0.004811366240280051794431419 +/- 3.15e-23]
[0.0004199754624882661014585158 +/- 2.47e-28]
[0.004811375217785025775939991 +/- 6.82e-23]
[0.08317694685144355680989537 +/- 5.96e-23]
[0.0004199754624882661014585158 +/- 4.46e-28]
[0.08317680728688030457973925 +/- 2.75e-23]
[6.394246560093599881044659e-6 +/- 1.50e-21]
[6.394246560093599881044659e-6 +/- 1.50e-21]
[1.083720626757648038481478e-7 +/- 2.20e-31]
[1.128161675096718590027206e-6 +/- 1.15e-31]
[2.647131187601678054054685e-7 +/- 7.36e-33]
[-0.04789972211285717768070967 +/- 3.69e-27]
```

## Proof

Comments that start with `-->` or `/->` are Lean's own output: what is new in the first goal and its hypotheses before the next tactic, apart from very long entries. In them, … is a subterm that hasn't changed since that goal or hypothesis was last shown.

```lean
-- Left out here: 18 repetitive declarations (r0, r1, r2, …, hF).
theorem Facts.hN (F : Facts) : (((Numerics.«hN» (0 : ℕ)) = (5 : ℕ)) ∧ (((Numerics.«hN» (1 : ℕ)) = (5 : ℕ)) ∧ ((Numerics.«hN» (2 : ℕ)) = (2 : ℕ)))) := F.2.2.2.2.2.2.2.2.2.2.2.2.2.2.2.2.2.2.1

-- Left out here: 14 repetitive declarations (ky, op, leh, …, fin).
noncomputable section
open MeasureTheory Finset Function Real
section
variable {E : Type} [NormedAddCommGroup E] [MeasurableSpace E] {f g : E → ℝ}
structure Slow (f : E → ℝ) : Prop where
  m : Measurable f
  b : ∀ d > 0, ∃ C, ∀ x, |f x| ≤ C * exp (d * ‖x‖)
structure Nice (f : E → ℝ) : Prop where
  m : Measurable f
  b : ∃ d > 0, ∃ C, ∀ x, |f x| ≤ C * exp (-d * ‖x‖)
lemma cnn {a C t : ℝ} (h : |a| ≤ C * exp t) : 0 ≤ C :=
  nonneg_of_mul_nonneg_left ((abs_nonneg _).trans h) (exp_pos _)
lemma bmono {a C t s : ℝ} (h : |a| ≤ C * exp t) (k : t ≤ s) : |a| ≤ C * exp s :=
  h.trans (by have := cnn h; gcongr)
lemma bmul {a b C D t s u : ℝ} (h : |a| ≤ C * exp t) (k : |b| ≤ D * exp s) (l : t+s ≤ u) : |a*b| ≤ C*D * exp u := by
  refine bmono ?_ l
  rw [abs_mul, exp_add]; linarith [mul_le_mul h k (abs_nonneg _) ((abs_nonneg _).trans h)]
lemma badd {a b C D t : ℝ} (h : |a| ≤ C * t) (k : |b| ≤ D * t) : |a+b| ≤ (C+D) * t := by linarith [abs_add_le a b]
lemma Slow.of (m : Measurable f) (C) (h : ∀ x, |f x| ≤ C) : Slow f :=
  ⟨m, fun d hd => ⟨C, fun x => bmono (t := 0) (by simpa using h x) (by positivity)⟩⟩
lemma Nice.bd (h : Nice f) : ∃ C, ∀ x, |f x| ≤ C := by
  obtain ⟨d,hd,C,h⟩ := h.b
  --> d : ℝ;  hd : d > 0;  C : ℝ;  h : ∀ (x : E), |f x| ≤ C * rexp (-d * ‖x‖)
  exact ⟨C, fun x => by simpa using bmono (s := 0) (h x) (by nlinarith [norm_nonneg x])⟩
lemma Nice.slow (h : Nice f) : Slow f := h.bd.elim (Slow.of h.m)
lemma Slow.const (c : ℝ) : Slow (fun _ : E => c) := .of measurable_const _ fun _ => le_rfl
lemma Nice.zero : Nice (fun _ : E => (0:ℝ)) := ⟨measurable_const, 1, one_pos, 0, by simp⟩
lemma Slow.add (h : Slow f) (k : Slow g) : Slow (fun x => f x + g x) := ⟨h.m.add k.m, fun d hd =>
  let ⟨_,a⟩ := h.b d hd; let ⟨_,b⟩ := k.b d hd; ⟨_, fun x => badd (a x) (b x)⟩⟩
lemma Slow.mul (h : Slow f) (k : Slow g) : Slow (fun x => f x * g x) := ⟨h.m.mul k.m, fun d hd =>
  let ⟨_,a⟩ := h.b _ (half_pos hd); let ⟨_,b⟩ := k.b _ (half_pos hd); ⟨_, fun x => bmul (a x) (b x) (by linarith)⟩⟩
lemma Nice.mull (h : Nice f) (k : Slow g) : Nice (fun x => f x * g x) := ⟨h.m.mul k.m,
  let ⟨d,hd,_,a⟩ := h.b; let ⟨_,b⟩ := k.b _ (half_pos hd); ⟨_, half_pos hd, _, fun x => bmul (a x) (b x) (by linarith)⟩⟩
lemma Nice.mulr (k : Nice g) (h : Slow f) : Nice (fun x => f x * g x) := by simpa only [mul_comm] using k.mull h
lemma Nice.add (h : Nice f) (k : Nice g) : Nice (fun x => f x + g x) := ⟨h.m.add k.m,
  let ⟨d,hd,_,a⟩ := h.b; let ⟨e,he,_,b⟩ := k.b; ⟨_, lt_min hd he, _, fun x =>
    badd (bmono (a x) (by gcongr; simp)) (bmono (b x) (by gcongr; /-> ⊢ min d e ≤ e -/ simp))⟩⟩
lemma Nice.neg (h : Nice f) : Nice (fun x => -f x) := by simpa using h.mull (.const (-1))
lemma Slow.neg (h : Slow f) : Slow (fun x => -f x) := by simpa using h.mul (.const (-1))
lemma Nice.sub (h : Nice f) (k : Nice g) : Nice (fun x => f x - g x) := h.add k.neg
lemma Slow.sub (h : Slow f) (k : Slow g) : Slow (fun x => f x - g x) := h.add k.neg
lemma Nice.sq (h : Nice f) : Nice (fun x => f x ^ 2) := by simpa only [pow_two] using h.mull h.slow
lemma Slow.pow (n : ℕ) (h : Slow f) : Slow (fun x => f x ^ n) := by
  induction n with
  --> ⊢ Slow fun x => f x ^ 0
  | zero => simpa using Slow.const 1
  --> ih : Slow fun x => f x ^ n  ⊢ Slow fun x => f x ^ (n + 1)
  | succ n ih => exact ih.mul h
lemma Nice.sum {ι : Type} {s : Finset ι} {f : ι → E → ℝ} (h : ∀ i, Nice (f i)) : Nice (fun x => ∑ i ∈ s, f i x) := …  -- left out, as it's much like another proof
lemma Slow.sum {ι : Type} {s : Finset ι} {f : ι → E → ℝ} (h : ∀ i, Slow (f i)) : Slow (fun x => ∑ i ∈ s, f i x) := by
  rw [← Finset.sum_fn]; /-> ⊢ Slow (∑ c ∈ s, f c) -/ exact Finset.sum_induction _ Slow (fun _ _ => .add) (.const 0) fun i _ => h i
lemma Slow.lin (m : Measurable f) (h : ∀ x, |f x| ≤ ‖x‖) : Slow f := ⟨m, fun d hd => ⟨d⁻¹, fun x =>
  (h x).trans ((le_inv_mul_iff₀ hd).2 (by linarith [add_one_le_exp (d*‖x‖)]))⟩⟩
lemma Slow.comp {F : Type} [NormedAddCommGroup F] [MeasurableSpace F] (h : Slow f) {T : F → E} (m : Measurable T) (c : ℝ)
    (k : ∀ x, ‖T x‖ ≤ 2*‖x‖+c) : Slow (fun x => f (T x)) := ⟨h.m.comp m, fun d hd => by
  --> ⊢ ∃ C, ∀ (x : F), |f (T x)| ≤ C * rexp (d * ‖x‖)
  obtain ⟨C,a⟩ := h.b _ (half_pos hd)
  --> C : ℝ;  a : ∀ (x : E), |f x| ≤ C * rexp (d / 2 * ‖x‖)
  refine ⟨C*exp (d/2*c), fun x => ?_⟩
  --> x : F  ⊢ |f (T x)| ≤ C * rexp (d / 2 * c) * rexp (d * ‖x‖)
  rw [mul_assoc, ← exp_add]; /-> ⊢ |f (T x)| ≤ C * rexp (d / 2 * c + d * ‖x‖) -/ exact bmono (a _) (by nlinarith [k x])⟩
lemma Nice.comp {F : Type} [NormedAddCommGroup F] [MeasurableSpace F] (h : Nice f) {T : F → E} (m : Measurable T) (c : ℝ)
    (k : ∀ x, ‖x‖ ≤ ‖T x‖+c) : Nice (fun x => f (T x)) := ⟨h.m.comp m, by
  --> ⊢ ∃ d > 0, ∃ C, ∀ (x : F), |f (T x)| ≤ C * rexp (-d * ‖x‖)
  obtain ⟨d,hd,C,a⟩ := h.b
  --> d : ℝ;  hd : d > 0;  C : ℝ;  a : ∀ (x : E), |f x| ≤ C * rexp (-d * ‖x‖)
  refine ⟨d,hd,C*exp (d*c), fun x => ?_⟩
  --> x : F  ⊢ |f (T x)| ≤ C * rexp (d * c) * rexp (-d * ‖x‖)
  rw [mul_assoc, ← exp_add]; /-> ⊢ |f (T x)| ≤ C * rexp (d * c + -d * ‖x‖) -/ exact bmono (a _) (by nlinarith [k x])⟩
end
abbrev X := Fin 8 → Space
lemma Slow.ev {u : Space → ℝ} (i) (h : Slow u) : Slow (fun x : X => u (x i)) :=
  h.comp (by fun_prop) 0 fun x => by linarith [norm_le_pi_norm x i, norm_nonneg x]
lemma Slow.ev2 {u : Space → ℝ} (i j) (h : Slow u) : Slow (fun x : X => u (x i - x j)) :=
  h.comp (by fun_prop) 0 fun x => by linarith [norm_le_pi_norm x i, norm_le_pi_norm x j, norm_sub_le (x i) (x j)]
lemma Slow.sh {u : Space → ℝ} (z) (h : Slow u) : Slow (fun x => u (x - z)) :=
  h.comp (by fun_prop) ‖z‖ fun x => by linarith [norm_sub_le x z, norm_nonneg x]
lemma Nice.sh {u : Space → ℝ} (z) (h : Nice u) : Nice (fun x => u (x + z)) :=
  h.comp (by fun_prop) ‖z‖ fun x => by simpa using norm_sub_le (x+z) z
lemma nupd (x : X) (i y) : ‖update x i y‖ ≤ ‖x‖+‖y‖ := by
  refine (pi_norm_le_iff_of_nonneg (by positivity)).2 fun k => ?_
  --> k : Fin 8  ⊢ ‖update x i y k‖ ≤ ‖x‖ + ‖y‖
  rw [update_apply]; /-> ⊢ ‖if k = i then y else x k‖ ≤ ‖x‖ + ‖y‖ -/ split_ifs <;> linarith [norm_le_pi_norm x k, norm_nonneg x, norm_nonneg y]
lemma Nice.sl {f : X → ℝ} (x i) (h : Nice f) : Nice (fun y => f (update x i y)) :=
  h.comp (by fun_prop) 0 fun y => by simpa using norm_le_pi_norm (update x i y) i
lemma Slow.sl {f : X → ℝ} (x i) (h : Slow f) : Slow (fun y => f (update x i y)) :=
  h.comp (by fun_prop) ‖x‖ fun y => by linarith [nupd x i y, norm_nonneg y]
lemma Slow.co (k) : Slow (fun x : Space => x k) := .lin (by fun_prop) fun x => PiLp.norm_apply_le x k
lemma Slow.norm : Slow (fun x : Space => ‖x‖) := .lin (by fun_prop) (by simp)
syntax "nice0" : tactic
macro "nice" : tactic => `(tactic| (intros; (try with_unfolding_all first | change Nice (E := Space) _ | change Nice (E := X) _ | change Nice (E := ℝ) _ | change Slow (E := Space) _ | change Slow (E := X) _); nice0))
syntax "nice1" : tactic
macro "nap " t:term : tactic => `(tactic| ((with_reducible apply $t) <;> nice0))
macro_rules | `(tactic| nice1) => `(tactic| fail)
macro_rules | `(tactic| nice0) => `(tactic| (intros; first
  | with_reducible assumption
  | ((with_reducible show @Nice _ (_) (_) _); first | nap Nice.add | nap Nice.sub | nap Nice.mulr | nap Nice.mull | nap Nice.sq | nap Nice.sum | nap Nice.neg | nap Nice.sl | nap Nice.sh | nice1 | ((with_reducible apply_assumption -exfalso -symm); done))
  | ((with_reducible show @Slow _ (_) (_) _); first | nap Slow.const | nap Slow.add | nap Slow.sub | nap Slow.mul | nap Slow.pow | nap Slow.sum | nap Slow.neg | nap Slow.co | nap Slow.norm | ((with_reducible apply_assumption -exfalso -symm); done) | nap Slow.ev2 | nap Slow.ev | nap Slow.sl | nap Slow.sh | nice1 | nap Nice.slow)))
lemma iexp (n : ℕ) {d : ℝ} (hd : 0 < d) : IntegrableOn (fun r : ℝ => r^n * exp (-d*r)) (Set.Ioi 0) := by
  simpa using integrableOn_rpow_mul_exp_neg_mul_rpow (s := n) (p := 1) (by linarith [n.cast_nonneg (α := ℝ)]) one_pos hd
section
variable {E : Type} [NormedAddCommGroup E] [MeasureSpace E] [NormedSpace ℝ E] [BorelSpace E] [FiniteDimensional ℝ E] [Nontrivial E]
  [(volume : Measure E).IsAddHaarMeasure] {f g : E → ℝ}
lemma Nice.int (h : Nice f) : Integrable f := by
  obtain ⟨d,hd,C,a⟩ := h.b
  --> d : ℝ;  hd : d > 0;  C : ℝ;  a : ∀ (x : E), |f x| ≤ C * rexp (-d * ‖x‖)
  exact (((integrable_fun_norm_addHaar volume (f := fun r => exp (-d*r))).2 (iexp _ hd)).const_mul C).mono' h.m.aestronglyMeasurable (.of_forall a)
lemma iadd (h : Nice f) (k : Nice g) : ∫ x, f x + g x = (∫ x, f x) + ∫ x, g x := integral_add h.int k.int
lemma isub (h : Nice f) (k : Nice g) : ∫ x, f x - g x = (∫ x, f x) - ∫ x, g x := integral_sub h.int k.int
lemma isum {ι : Type} {s : Finset ι} {f : ι → E → ℝ} (h : ∀ i, Nice (f i)) : ∫ x, ∑ i ∈ s, f i x = ∑ i ∈ s, ∫ x, f i x :=
  integral_finset_sum _ fun i _ => (h i).int
lemma imono (l : ∀ x, f x ≤ g x) (h : Nice f := by nice) (k : Nice g := by nice) : ∫ x, f x ≤ ∫ x, g x := integral_mono h.int k.int l
lemma icong (l : ∀ x, f x = g x) : ∫ x, f x = ∫ x, g x := by simp only [l]
macro "ilin" l:(Lean.Parser.Tactic.location)? : tactic => `(tactic| simp (disch := nice) only [iadd, isub, isum, integral_const_mul, integral_neg] $[$l]?)
macro "iring" : tactic => `(tactic| exact icong fun _ => by ring)
lemma ilc {ι : Type} {s : Finset ι} {F : ι → E → ℝ} {c v : ι → ℝ} (e : ∀ i, ∫ x, f x * F i x = v i) (h : ∀ i, Nice (fun x => f x * F i x) := by nice) :
    ∫ x, f x * ∑ i ∈ s, c i * F i x = ∑ i ∈ s, c i * v i := by
  simp only [mul_sum, mul_left_comm (f _), ← e, ← integral_const_mul]
  --> ⊢ ∫ (x : E), ∑ x_1 ∈ s, c x_1 * (f x * F x_1 x) = ∑ x ∈ s, ∫ (a : E), c x * (f a * F x a)
  exact isum fun i => (h i).mulr (.const _)
def ip (f g : E → ℝ) := ∫ x, f x * g x
lemma ipc (f g : E → ℝ) : ip f g = ip g f := by iring
lemma ipnn (f : E → ℝ) : 0 ≤ ip f f := integral_nonneg fun _ => mul_self_nonneg _
def lin (n : ℕ) (c : ℕ → ℝ) (F : ℕ → E → ℝ) (x : E) := ∑ a ∈ range n, c a * F a x
lemma Nice.lin {n c} {F : ℕ → E → ℝ} (h : ∀ a, Nice (F a)) : Nice (lin n c F) := by unfold _root_.lin; /-> ⊢ Nice fun x => ∑ a ∈ range n, c a * F a x -/ nice
macro_rules | `(tactic| nice1) => `(tactic| nap Nice.lin (E := Space))
lemma iplr {n c} {F : ℕ → E → ℝ} (h : Nice f) (k : ∀ a, Nice (F a)) : ip f (lin n c F) = ∑ a ∈ range n, c a * ip f (F a) := ilc fun _ => rfl
lemma ipll {n c} {F : ℕ → E → ℝ} (h : Nice f) (k : ∀ a, Nice (F a)) : ip (lin n c F) f = ∑ a ∈ range n, c a * ip (F a) f := by
  simp only [ipc _ f, iplr h k]
lemma ip2 {n c m d} {F G : ℕ → E → ℝ} (h : ∀ a, Nice (F a) := by nice) (k : ∀ a, Nice (G a) := by nice) :
    ip (lin n c F) (lin m d G) = ∑ a ∈ range n, c a * ∑ b ∈ range m, d b * ip (F a) (G b) := by
  rw [ipll (.lin k) h]; /-> ⊢ ∑ a ∈ range n, c a * ip (F a) (lin m d G) = ∑ a ∈ range n, c a * ∑ b ∈ range m, d b * ip (F a) (G b) -/ simp only [iplr (h _) k]
lemma ipsr {u : E → ℝ} (l : Nice u) (h : Nice f) (k : Nice g) : ip u (fun x => f x - g x) = ip u f - ip u g := by
  simp only [ip, mul_sub]; /-> ⊢ ∫ (x : E), u x * f x - u x * g x = (∫ (x : E), u x * f x) - ∫ (x : E), u x * g x -/ ilin
lemma ipar {u : E → ℝ} (l : Nice u) (h : Nice f) (k : Nice g) : ip u (fun x => f x + g x) = ip u f + ip u g := by
  simp only [ip, mul_add]; ilin
lemma ipmr (c : ℝ) : ip g (fun x => c * f x) = c * ip g f := by simp only [ip, mul_left_comm _ c, integral_const_mul]
lemma ipsl {u : E → ℝ} (l : Nice u) (h : Nice f) (k : Nice g) : ip (fun x => f x - g x) u = ip f u - ip g u := by simp only [ipc _ u, ipsr l h k]
lemma ipal {u : E → ℝ} (l : Nice u) (h : Nice f) (k : Nice g) : ip (fun x => f x + g x) u = ip f u + ip g u := by simp only [ipc _ u, ipar l h k]
lemma ipml (c : ℝ) : ip (fun x => c * f x) g = c * ip f g := by simp only [ipc _ g, ipmr]
macro "iplin" l:(Lean.Parser.Tactic.location)? : tactic => `(tactic| simp (disch := nice) only [ipsr, ipsl, ipar, ipal, ipmr, ipml] $[$l]?)
lemma amgm (a b : ℝ) {t : ℝ} (ht : 0 < t) : 2*(a*b) ≤ t*(a*a)+t⁻¹*(b*b) := by
  have : t*(a*a)+t⁻¹*(b*b) - 2*(a*b) = (t*a-b)^2/t := by field_simp; ring
  rw [← sub_nonneg, this]; positivity
lemma ipam (a : ℝ) (h : Nice f) (k : Nice g) {t : ℝ} (ht : 0 < t) : 2*a*ip f g ≤ t*ip f f+t⁻¹*a^2*ip g g := by
  have := imono (f := fun x => 2*a*(f x*g x)) (g := fun x => t*(f x*f x)+t⁻¹*a^2*(g x*g x)) fun x => by linarith [amgm (f x) (a*g x) ht]
  --> this : ∫ (x : E), 2 * a * (f x * g x) ≤ ∫ (x : E), t * (f x * f x) + t⁻¹ * a ^ 2 * (g x * g x)
  ilin at this; /-> this : 2 * a * ∫ (a : E), f a * g a ≤ (t * ∫ (a : E), f a * f a) + t⁻¹ * a ^ 2 * ∫ (a : E), g a * g a -/ exact this
lemma ipcs (h : Nice f) (k : Nice g) : ip f g ^2 ≤ ip f f * ip g g := by
  have := discrim_le_zero (a := ip f f) (b := 2*ip f g) (c := ip g g) fun t => by
    --> t : ℝ  ⊢ 0 ≤ ip f f * (t * t) + 2 * ip f g * t + ip g g
    have := ipnn (fun x => t*f x+g x); iplin at this; rw [ipc g f] at this; /-> this : 0 ≤ t * (t * ip f f + ip f g) + (t * ip f g + ip g g) -/ linarith
  --> this : discrim (ip f f) (2 * ip f g) (ip g g) ≤ 0
  unfold discrim at this; /-> this : (2 * ip f g) ^ 2 - 4 * ip f f * ip g g ≤ 0 -/ linarith
lemma i2 {n c m d} {F G : ℕ → E → ℝ} {v : ℕ → ℕ → ℝ} (e : ∀ a b, ∫ x, F a x * G b x * f x = v a b) (l : Slow f := by nice) (h : ∀ a, Nice (F a) := by nice) (k : ∀ a, Nice (G a) := by nice) :
    ∫ x, lin n c F x * lin m d G x * f x = ∑ a ∈ range n, c a * ∑ b ∈ range m, d b * v a b := by
  trans ∫ x, ∑ a ∈ range n, c a * ∑ b ∈ range m, d b * (F a x * G b x * f x)
  --> ⊢ … = ∫ (x : E), ∑ a ∈ range n, c a * ∑ b ∈ range m, d b * (F a x * G b x * f x)
  · refine icong fun x => ?_
    --> x : E
    --> ⊢ lin n c F x * lin m d G x * f x = ∑ a ∈ range n, c a * ∑ b ∈ range m, d b * (F a x * G b x * f x)
    unfold lin; rw [sum_mul_sum]; simp only [sum_mul, mul_sum]
    --> ⊢ ∑ x_1 ∈ range n, ∑ i ∈ range m, c x_1 * F x_1 x * (d i * G i x) * f x = ∑ x_1 ∈ range n, ∑ i ∈ range m, c x_1 * (d i * (F x_1 x * G i x * f x))
    exact sum_congr rfl fun _ _ => sum_congr rfl fun _ _ => by ring
  --> ⊢ ∫ (x : E), ∑ a ∈ range n, c a * ∑ b ∈ range m, d b * (F a x * G b x * f x) = …
  · ilin; /-> ⊢ ∑ x ∈ range n, c x * ∑ x_1 ∈ range m, d x_1 * ∫ (a : E), F x a * G x_1 a * f a = … -/ simp only [e]
end
macro "sc" : tactic => `(tactic| refine Finset.sum_congr (M := ℝ) rfl fun _ _ => ?_)
macro "sring" : tactic => `(tactic| ((repeat (first | ring1 | sc)); done))
lemma Nice.exp {d : ℝ} (hd : 0 < d) : Nice (fun x : Space => exp (-d*‖x‖)) := ⟨by fun_prop, d, hd, 1, by simp⟩
def swp (i : Fin 8) (p : X × Space) : X × Space := (update p.1 i p.2, p.1 i)
lemma swp_mp (i) : MeasurePreserving (swp i) (volume.prod volume) (volume.prod volume) := …  -- left out, as it's much like another proof
def I (i : Fin 8) (f : X → ℝ) (x : X) := ∫ y, f (update x i y)
lemma Slow.I {f} (i) (h : Nice f) : Slow (I i f) := by
  obtain ⟨d,hd,C,a⟩ := h.b
  --> d : ℝ;  hd : d > 0;  C : ℝ;  a : ∀ (x : X), |f x| ≤ C * rexp (-d * ‖x‖)
  refine .of ((h.m.comp measurable_update').stronglyMeasurable.integral_prod_right').measurable (∫ y : Space, C*exp (-d*‖y‖)) fun x => ?_
  --> x : X  ⊢ |_root_.I i f x| ≤ ∫ (y : Space), C * rexp (-d * ‖y‖)
  exact norm_integral_le_of_norm_le (f := fun y => f (update x i y)) ((Nice.exp hd).int.const_mul C) (.of_forall fun y => bmono (a _) (by
    --> y : Space  ⊢ -d * ‖update x i y‖ ≤ -d * ‖y‖
    have := norm_le_pi_norm (update x i y) i; rw [update_self] at this; /-> this : ‖y‖ ≤ ‖update x i y‖ -/ nlinarith))
lemma decay {u : Space → ℝ} {f : X → ℝ} (i) (hu : Nice u) (h : Nice f) : ∃ d > 0, ∃ C, ∀ x y,
    |u (x i) * f (update x i y)| ≤ C * exp (-d*‖x‖) * exp (-d*‖y‖) := by
  obtain ⟨d,hd,C,a⟩ := h.b
  --> d : ℝ;  hd : d > 0;  C : ℝ;  a : ∀ (x : X), |f x| ≤ C * rexp (-d * ‖x‖)
  obtain ⟨e,he,D,b⟩ := hu.b
  --> e : ℝ;  he : e > 0;  D : ℝ;  b : ∀ (x : Space), |u x| ≤ D * rexp (-e * ‖x‖)
  have p := lt_min (half_pos hd) he
  --> p : 0 < min (d / 2) e
  refine ⟨_,p,D*C,fun x y => ?_⟩
  --> x : Fin 8 → Space;  y : Space
  --> ⊢ |u (x i) * f (update x i y)| ≤ D * C * rexp (-min (d / 2) e * ‖x‖) * rexp (-min (d / 2) e * ‖y‖)
  rw [mul_assoc (D*C), ← exp_add]; refine bmul (b _) (a _) ?_
  --> ⊢ -e * ‖x i‖ + -d * ‖update x i y‖ ≤ -min (d / 2) e * ‖x‖ + -min (d / 2) e * ‖y‖
  have h1 := norm_le_pi_norm (update x i y) i
  --> h1 : ‖update x i y i‖ ≤ ‖update x i y‖
  have h2 := nupd (update x i y) i (x i)
  --> h2 : ‖update (update x i y) i (x i)‖ ≤ ‖update x i y‖ + ‖x i‖
  simp only [update_self, update_idem, update_eq_self] at h1 h2
  --> h1 : ‖y‖ ≤ ‖update x i y‖;  h2 : ‖x‖ ≤ ‖update x i y‖ + ‖x i‖
  nlinarith [min_le_left (d/2) e, min_le_right (d/2) e, norm_nonneg (x i), norm_nonneg (update x i y)]
lemma Nice.I {u : Space → ℝ} {f} (i) (hu : Nice u) (h : Nice f) : Nice (fun x => u (x i) * I i f x) := by
  obtain ⟨d,hd,C,a⟩ := decay i hu h
  --> d : ℝ;  hd : d > 0;  C : ℝ
  --> a : ∀ (x : Fin 8 → Space) (y : Space), |u (x i) * f (update x i y)| ≤ C * rexp (-d * ‖x‖) * rexp (-d * ‖y‖)
  refine ⟨((hu.slow.ev i).mul (.I i h)).m, d, hd, C * ∫ y : Space, Real.exp (-d*‖y‖), fun x => ?_⟩
  --> x : X  ⊢ |u (x i) * _root_.I i f x| ≤ (C * ∫ (y : Space), rexp (-d * ‖y‖)) * rexp (-d * ‖x‖)
  have := norm_integral_le_of_norm_le (f := fun y => u (x i) * f (update x i y)) ((Nice.exp hd).int.const_mul _) (.of_forall (a x))
  --> this : ‖∫ (x_1 : Space), u (x i) * f (update x i x_1)‖ ≤ ∫ (x_1 : Space), C * rexp (-d * ‖x‖) * rexp (-d * ‖x_1‖)
  rw [integral_const_mul, integral_const_mul, mul_right_comm] at this; /-> this : ‖u (x i) * ∫ (a : Space), f (update x i a)‖ ≤ (C * ∫ (a : Space), rexp (-d * ‖a‖)) * rexp (-d * ‖x‖) -/ exact this
lemma exw : ∃ w : Space → ℝ, Nice w ∧ (∀ x, 0 < w x) ∧ ∫ x, w x = 1 := by
  have n := Nice.exp one_pos
  --> n : Nice fun x => rexp (-1 * ‖x‖)
  have p := integral_exp_pos n.int
  --> p : 0 < ∫ (x : Space), rexp (-1 * ‖x‖)
  exact ⟨_, n.mulr (.const (∫ x : Space, exp (-1*‖x‖))⁻¹), fun x => by positivity, by rw [integral_const_mul, inv_mul_cancel₀ p.ne']⟩
def w0 := exw.choose
lemma w0n : Nice w0 := exw.choose_spec.1
lemma w0p (x) : 0 < w0 x := exw.choose_spec.2.1 x
lemma w0i : ∫ x, w0 x = 1 := exw.choose_spec.2.2
/-- `h` has integral `v` over the variables other than `i`. -/
structure HM (i : Fin 8) (h : X → ℝ) (v : ℝ) : Prop where
  n : Integrable (fun x => w0 (x i) * h x)
  e : ∫ x, w0 (x i) * h x = v
lemma HM.of (i) {f : X → ℝ} (h : Integrable f) : HM i (fun x => ∫ y, f (update x i y)) (∫ x, f x) := by
  have a := h.mul_prod w0n.int
  --> a : Integrable (fun z => f z.1 * w0 z.2) (volume.prod volume)
  have b := (swp_mp i).integrable_comp_of_integrable a
  --> b : Integrable ((fun z => f z.1 * w0 z.2) ∘ swp i) (volume.prod volume)
  have c := integral_map (μ := volume.prod volume) (swp_mp i).aemeasurable (f := fun p => f p.1 * w0 p.2) (by rw [(swp_mp i).map_eq]; /-> ⊢ AEStronglyMeasurable (fun p => f p.1 * w0 p.2) (volume.prod volume) -/ exact a.1)
  --> c : ∫ (y : X × Space), f y.1 * w0 y.2 ∂Measure.map (swp i) (volume.prod volume) = ∫ (x : X × Space), f (swp i x).1 * w0 (swp i x).2 ∂volume.prod volume
  rw [(swp_mp i).map_eq, integral_prod_mul, w0i, mul_one] at c
  --> c : ∫ (x : X), f x = ∫ (x : X × Space), f (swp i x).1 * w0 (swp i x).2 ∂volume.prod volume
  have d := c.trans (integral_prod _ b)
  --> d : ∫ (x : X), f x = ∫ (x : X) (y : Space), f (swp i (x, y)).1 * w0 (swp i (x, y)).2
  have e := b.integral_prod_left
  --> e : Integrable (fun x => ∫ (y : Space), ((fun z => f z.1 * w0 z.2) ∘ swp i) (x, y)) volume
  simp only [comp, swp, mul_comm _ (w0 _), integral_const_mul] at d e
  --> d : ∫ (x : X), f x = ∫ (x : X), w0 (x i) * ∫ (a : Space), f (update x i a)
  --> e : Integrable (fun x => w0 (x i) * ∫ (a : Space), f (update x i a)) volume
  exact ⟨e, d.symm⟩
section
variable {i : Fin 8} {f g : X → ℝ} {a b : ℝ}
lemma HM.add (h : HM i f a) (k : HM i g b) : HM i (fun x => f x+g x) (a+b) := by
  constructor <;> simp only [mul_add]
  --> ⊢ Integrable (fun x => w0 (x i) * f x + w0 (x i) * g x) volume
  exacts [h.n.add k.n, by rw [integral_add h.n k.n, h.e, k.e]]
lemma HM.mul (c : ℝ) (h : HM i f a) : HM i (fun x => c*f x) (c*a) := by
  constructor <;> simp only [mul_left_comm _ c]
  --> ⊢ Integrable (fun x => c * (w0 (x i) * f x)) volume
  exacts [h.n.const_mul c, by rw [integral_const_mul, h.e]]
lemma HM.sub (h : HM i f a) (k : HM i g b) : HM i (fun x => f x-g x) (a-b) := by simpa [sub_eq_add_neg] using h.add (k.mul (-1))
lemma HM.zero : HM i (fun _ => 0) 0 := by constructor <;> simp
lemma HM.sum {s : Finset ℕ} {f : ℕ → X → ℝ} {v : ℕ → ℝ} (h : ∀ k, HM i (f k) (v k)) : HM i (fun x => ∑ k ∈ s, f k x) (∑ k ∈ s, v k) := by
  induction s using Finset.induction with
  --> ⊢ HM i (fun x => ∑ k ∈ ∅, f k x) (∑ k ∈ ∅, v k)
  | empty => simpa using HM.zero
  --> a : ℕ;  n : a ∉ s;  ih : HM i (fun x => ∑ k ∈ s, f k x) (∑ k ∈ s, v k)
  --> ⊢ HM i (fun x => ∑ k ∈ insert a s, f k x) (∑ k ∈ insert a s, v k)
  | insert a s n ih => simpa only [sum_insert n] using (h a).add ih
lemma HM.le (h : HM i f a) (k : HM i g b) (l : ∀ x, f x ≤ g x) : a ≤ b := by
  rw [← h.e, ← k.e]; /-> ⊢ ∫ (x : X), w0 (x i) * f x ≤ ∫ (x : X), w0 (x i) * g x -/ exact integral_mono h.n k.n fun x => mul_le_mul_of_nonneg_left (l x) (w0p _).le
lemma HM.eq (h : HM i f a) (k : HM i g b) (l : ∀ x, f x = g x) : a = b := (h.le k fun x => (l x).le).antisymm (k.le h fun x => (l x).ge)
lemma hm (i) (f : X → ℝ) (h : Nice f := by nice) : HM i (fun x => ∫ y, f (update x i y)) (∫ x, f x) := .of i h.int
end
lemma Nice.inv2 {f : Space → ℝ} (h : Nice f) : Integrable (fun x => f x / ‖x‖^2) := by
  obtain ⟨d,hd,C,a⟩ := h.b
  --> d : ℝ;  hd : d > 0;  C : ℝ;  a : ∀ (x : Space), |f x| ≤ C * rexp (-d * ‖x‖)
  have : Integrable (fun x : Space => Real.exp (-d*‖x‖)/‖x‖^2) := by
    refine (integrable_fun_norm_addHaar volume (f := fun r => Real.exp (-d*r)/r^2)).2 ((iexp 0 hd).congr_fun (fun r hr => ?_) measurableSet_Ioi)
    --> r : ℝ;  hr : r ∈ Set.Ioi 0
    --> ⊢ (fun r => r ^ 0 * rexp (-d * r)) r = r ^ (Module.finrank ℝ Space - 1) • (rexp (-d * r) / r ^ 2)
    have : 0 < r := hr
    simp; /-> ⊢ rexp (-(d * r)) = r ^ 2 * (rexp (-(d * r)) / r ^ 2) -/ field_simp
  refine (this.const_mul C).mono' (h.m.div (by fun_prop)).aestronglyMeasurable (.of_forall fun x => ?_)
  --> x : Space  ⊢ ‖f x / ‖x‖ ^ 2‖ ≤ C * (rexp (-d * ‖x‖) / ‖x‖ ^ 2)
  rw [norm_div, norm_pow, norm_norm, ← mul_div_assoc]; gcongr; /-> ⊢ ‖f x‖ ≤ C * rexp (-d * ‖x‖) -/ exact a x
lemma Nice.inv1 {f : Space → ℝ} (h : Nice f) : Integrable (fun x => f x / ‖x‖) := by
  refine (h.mull .norm).inv2.congr (.of_forall fun x => ?_)
  --> x : Space  ⊢ (fun x => f x * ‖x‖ / ‖x‖ ^ 2) x = (fun x => f x / ‖x‖) x
  by_cases h : ‖x‖ = 0
  --> h : ‖x‖ = 0
  · simp [h]
  --> h : ¬‖x‖ = 0
  · field_simp
lemma Nice.sing {f : X → ℝ} (h : Nice f) (i) (z : X → Space) (m : Measurable z) (hz : ∀ x y, z (update x i y) = z x) :
    Integrable (fun x => f x / ‖x i - z x‖) := by
  let k := fun y : Space => Real.exp (-1*‖y‖)/‖y‖
  have hk : Integrable k := (Nice.exp one_pos).inv1
  have km : Measurable k := by fun_prop
  have fm := h.m
  --> fm : Measurable f
  have wm := w0n.m
  --> wm : Measurable w0
  obtain ⟨d,hd,C,a⟩ := decay i w0n h
  --> d : ℝ;  hd : d > 0;  C : ℝ
  --> a : ∀ (x : Fin 8 → Space) (y : Space), |w0 (x i) * f (update x i y)| ≤ C * rexp (-d * ‖x‖) * rexp (-d * ‖y‖)
  have n : Nice (fun x : X => Real.exp (-d*‖x‖)) := ⟨by fun_prop, d, hd, 1, by simp⟩
  have b : Integrable (fun p : X × Space => C*Real.exp (-d*‖p.1‖) * k (p.2 - z p.1)) (volume.prod volume) := by
    refine (integrable_prod_iff (Measurable.aestronglyMeasurable (by fun_prop))).2 ⟨.of_forall fun x => (hk.comp_sub_right (z x)).const_mul (C*Real.exp (-d*‖x‖)), ?_⟩
    --> ⊢ Integrable (fun x => ∫ (y : Space), ‖C * rexp (-d * ‖(x, y).1‖) * k ((x, y).2 - z (x, y).1)‖) volume
    simp only [norm_mul _ (k _), integral_const_mul, integral_sub_right_eq_self (fun y => ‖k y‖)]
    --> ⊢ Integrable (fun x => ‖C * rexp (-d * ‖x‖)‖ * ∫ (x : Space), ‖k x‖ ∂volume) volume
    exact (n.int.const_mul C).norm.mul_const _
  have c : Integrable (fun p : X × Space => w0 (p.1 i) * f (update p.1 i p.2) * k (p.2 - z p.1)) (volume.prod volume) := by
    refine b.mono' (Measurable.aestronglyMeasurable (by fun_prop)) (.of_forall fun p => ?_)
    --> p : X × Space
    --> ⊢ ‖w0 (p.1 i) * f (update p.1 i p.2) * k (p.2 - z p.1)‖ ≤ C * rexp (-d * ‖p.1‖) * k (p.2 - z p.1)
    have : 0 ≤ k (p.2 - z p.1) := by positivity
    rw [norm_mul, norm_of_nonneg this]; refine mul_le_mul_of_nonneg_right ?_ this
    --> ⊢ ‖w0 (p.1 i) * f (update p.1 i p.2)‖ ≤ C * rexp (-d * ‖p.1‖)
    simpa using bmono (s := 0) (a p.1 p.2) (by nlinarith [norm_nonneg p.2])
  have e := ((swp_mp i).integrable_comp_of_integrable c).integral_prod_left
  --> e : Integrable (fun x => ∫ (y : Space), ((fun p => w0 (p.1 i) * f (update p.1 i p.2) * k (p.2 - z p.1)) ∘ swp i) (x, y)) volume
  simp only [Function.comp, swp, update_self, update_idem, update_eq_self, hz, integral_mul_const, w0i, one_mul] at e
  --> e : Integrable (fun x => f x * k (x i - z x)) volume
  refine (e.norm.add h.int.norm).mono' (Measurable.aestronglyMeasurable (by fun_prop)) (.of_forall fun x => ?_)
  --> x : X  ⊢ ‖f x / ‖x i - z x‖‖ ≤ ((fun a => ‖f a * k (a i - z a)‖) + fun a => ‖f a‖) x
  simp only [Pi.add_apply, k, norm_mul, norm_div, norm_norm, norm_of_nonneg (exp_pos _).le]
  --> ⊢ ‖f x‖ / ‖x i - z x‖ ≤ ‖f x‖ * (rexp (-1 * ‖x i - z x‖) / ‖x i - z x‖) + ‖f x‖
  rcases (norm_nonneg (x i - z x)).eq_or_lt with r | r
  --> r : 0 = ‖x i - z x‖
  · simp [← r]
  --> r : 0 < ‖x i - z x‖
  · field_simp; /-> ⊢ ‖f x‖ ≤ ‖f x‖ * (rexp (-‖x i - z x‖) + ‖x i - z x‖) -/ nlinarith [add_one_le_exp (-‖x i - z x‖), norm_nonneg (f x)]
def ek (k : Fin 3) : Space := EuclideanSpace.single k 1
def DA (k : Fin 3) (x : Space) (u : Space → ℝ) (d : ℝ) := HasDerivAt (fun t : ℝ => u (x + t • ek k)) d 0
structure H1 (u : Space → ℝ) (d : Fin 3 → Space → ℝ) : Prop where
  n : Nice u
  dn : ∀ k, Nice (d k)
  d : ∀ k x, DA k x u (d k x)
def KE (d : Fin 3 → Space → ℝ) := ∑ k, ip (d k) (d k)
section
variable {k : Fin 3} {x : Space} {u v : Space → ℝ} {a b : ℝ}
lemma DA.add (h : DA k x u a) (l : DA k x v b) : DA k x (fun x => u x+v x) (a+b) := HasDerivAt.add h l
lemma DA.mul (h : DA k x u a) (l : DA k x v b) : DA k x (fun x => u x*v x) (a*v x+u x*b) := by
  simpa [DA] using HasDerivAt.fun_mul h l
lemma DA.const (c : ℝ) : DA k x (fun _ => c) 0 := hasDerivAt_const _ _
lemma DA.eq (h : DA k x u a) (e : a = b) : DA k x u b := e ▸ h
lemma DA.cmul (c : ℝ) (h : DA k x u a) : DA k x (fun x => c*u x) (c*a) := HasDerivAt.const_mul c h
lemma DA.comp {f : ℝ → ℝ} (h : DA k x u a) (l : HasDerivAt f b (u x)) : DA k x (fun x => f (u x)) (b*a) :=
  HasDerivAt.comp_of_eq 0 l h (by simp)
lemma DA.co (j) : DA k x (fun x => x j) (if j = k then 1 else 0) := by
  by_cases h : j = k <;> simp [DA, ek, h, hasDerivAt_const]
  exact (hasDerivAt_id' _).const_add _
lemma DA.at {t : ℝ} (h : DA k (x+t•ek k) u a) : HasDerivAt (fun t : ℝ => u (x + t • ek k)) a t := by
  have := HasDerivAt.comp_sub_const t t (f := fun s => u (x+t•ek k+s•ek k)) (f' := a) (by rw [sub_self]; /-> ⊢ HasDerivAt (fun s => u (x + t • ek k + s • ek k)) a 0 -/ exact h)
  --> this : HasDerivAt (fun x_1 => u (x + t • ek k + (x_1 - t) • ek k)) a t
  simpa [sub_smul] using this
end
end
noncomputable section
open MeasureTheory Finset Function Real
lemma ladder {M H : Type} [AddCommGroup M] [Module ℝ M] [NormedAddCommGroup H] [InnerProductSpace ℝ H]
    (J : M →ₗ[ℝ] H) (A : M → M → ℝ) (As : ∀ u v, A u v = A v u) (Aa : ∀ u v w, A u (v+w) = A u v+A u w) (Ap : ∀ u, 0 ≤ A u u)
    (V : ℕ → Submodule ℝ M) (mV : Monotone V) (fV : ∀ n, (V n).FG)
    (tr : ∀ n, ∀ v ∈ V (n+1), ∃ w ∈ V n, ∀ u, A u v = (n+1)*inner ℝ (J u) (J v)+inner ℝ (J u) (J w))
    (u : M) (de : ∀ e > 0, ∃ n, ∃ v ∈ V n, ‖J u - J v‖ < e) (N : ℕ) : ∃ v ∈ V N, (N+1)*‖J u - J v‖^2 ≤ A u u := by
  have : ∀ n, ∃ v ∈ V n, ∀ w ∈ V n, inner ℝ (J (u-v)) (J w) = 0 := fun n => by
    --> n : ℕ  ⊢ ∃ v ∈ V n, ∀ w ∈ V n, inner ℝ (J (u - v)) (J w) = 0
    have : FiniteDimensional ℝ ((V n).map J) := Module.Finite.iff_fg.2 ((fV n).map J)
    obtain ⟨_,⟨v,hv,rfl⟩,h⟩ := Submodule.HasOrthogonalProjection.exists_orthogonal (K := (V n).map J) (J u)
    --> v : M;  hv : v ∈ ↑(V n);  h : J u - J v ∈ (Submodule.map J (V n))ᗮ
    exact ⟨v,hv,fun w hw => by rw [real_inner_comm, map_sub]; /-> w : M;  hw : w ∈ V n  ⊢ inner ℝ (J w) (J u - J v) = 0 -/ exact h _ ⟨w,hw,rfl⟩⟩
  choose v hv o using this
  --> v : ℕ → M;  hv : ∀ (n : ℕ), v n ∈ V n;  o : ∀ (n : ℕ), ∀ w ∈ V n, inner ℝ (J (u - v n)) (J w) = 0
  have py : ∀ n, ∀ w ∈ V n, A (u-w) (u-w) = A (u-v n) (u-v n)+A (v n-w) (v n-w) ∧ ‖J (u-w)‖^2 = ‖J (u-v n)‖^2+‖J (v n-w)‖^2 := fun n w hw => by
    --> n : ℕ;  w : M;  hw : w ∈ V n
    --> ⊢ A (u - w) (u - w) = A (u - v n) (u - v n) + A (v n - w) (v n - w) ∧ ‖J (u - w)‖ ^ 2 = ‖J (u - v n)‖ ^ 2 + ‖J (v n - w)‖ ^ 2
    have m := sub_mem (hv n) hw
    --> m : v n - w ∈ V n
    obtain ⟨z,hz,e⟩ := tr n _ (mV n.le_succ m)
    --> z : M;  hz : z ∈ V n
    --> e : ∀ (u : M), A u (v n - w) = (↑n + 1) * inner ℝ (J u) (J (v n - w)) + inner ℝ (J u) (J z)
    have e := e (u-v n); rw [o n _ m, o n _ hz] at e
    --> e : A (u - v n) (v n - w) = (↑n + 1) * 0 + 0
    rw [← sub_add_sub_cancel u (v n) w, map_add, norm_add_sq_real, o n _ m, Aa, As (_+_), As (_+_), Aa, Aa, As (v n-w) (u-_), e]; /-> ⊢ A (u - v n) (u - v n) + ((↑n + 1) * 0 + 0) + ((↑n + 1) * 0 + 0 + A (v n - w) (v n - w)) = … ∧ ‖J (u - v n)‖ ^ 2 + 2 * 0 + ‖J (v n - w)‖ ^ 2 = … -/ simp
  have mo : ∀ n, N ≤ n → A (u-v n) (u-v n)-(N+1)*‖J (u-v n)‖^2 ≤ A (u-v N) (u-v N)-(N+1)*‖J (u-v N)‖^2 := by
    refine Nat.le_induction le_rfl fun n hn ih => le_trans ?_ ih
    --> n : ℕ;  hn : N ≤ n
    --> ih : A (u - v n) (u - v n) - (↑N + 1) * ‖J (u - v n)‖ ^ 2 ≤ A (u - v N) (u - v N) - (↑N + 1) * ‖J (u - v N)‖ ^ 2
    --> ⊢ A (u - v (n + 1)) (u - v (n + 1)) - (↑N + 1) * ‖J (u - v (n + 1))‖ ^ 2 ≤ …
    have m := mV n.le_succ (hv n)
    --> m : v n ∈ V n.succ
    obtain ⟨z,hz,e⟩ := tr n _ (sub_mem (hv _) m)
    --> z : M;  hz : z ∈ V n
    --> e : ∀ (u : M), A u (v (n + 1) - v n) = (↑n + 1) * inner ℝ (J u) (J (v (n + 1) - v n)) + inner ℝ (J u) (J z)
    have : inner ℝ (J (v (n+1)-v n)) (J z) = 0 := by
      rw [← sub_sub_sub_cancel_left _ _ u, map_sub, inner_sub_left, o _ _ hz, o _ _ (mV n.le_succ hz), sub_self]
    rw [(py (n+1) _ m).1, (py (n+1) _ m).2, e, this, real_inner_self_eq_norm_sq]
    --> ⊢ … ≤ A (u - v (n + 1)) (u - v (n + 1)) + ((↑n + 1) * ‖J (v (n + 1) - v n)‖ ^ 2 + 0) - (↑N + 1) * (‖J (u - v (n + 1))‖ ^ 2 + ‖J (v (n + 1) - v n)‖ ^ 2)
    nlinarith [(Nat.cast_le (α := ℝ)).2 hn, sq_nonneg ‖J (v (n+1)-v n)‖]
  refine ⟨v N,hv N,le_of_forall_pos_le_add fun e he => ?_⟩
  --> e : ℝ;  he : 0 < e  ⊢ (↑N + 1) * ‖J u - J (v N)‖ ^ 2 ≤ A u u + e
  obtain ⟨n,w,hw,l⟩ := de √(e/(N+1)) (by positivity)
  --> n : ℕ;  w : M;  hw : w ∈ V n;  l : ‖J u - J w‖ < √(e / (↑N + 1))
  rw [lt_sqrt (norm_nonneg _), lt_div_iff₀ (by positivity), ← map_sub, (py (N+n) w (mV (by omega) hw)).2] at l
  --> l : (‖J (u - v (N + n))‖ ^ 2 + ‖J (v (N + n) - w)‖ ^ 2) * (↑N + 1) < e
  have := (py N 0 (zero_mem _)).1; simp only [sub_zero] at this
  --> this : A u u = A (u - v N) (u - v N) + A (v N) (v N)
  rw [← map_sub]
  --> ⊢ (↑N + 1) * ‖J (u - v N)‖ ^ 2 ≤ A u u + e
  linarith [mo (N+n) (by omega), Ap (v N), Ap (u-v (N+n)), show 0 ≤ ‖J (v (N+n)-w)‖^2*(N+1) by positivity]
lemma fzero {f : Space → ℝ} (hf : Integrable f) (h : ∀ k : Space, ∫ x, f x • Complex.exp (inner ℝ x k * Complex.I) = 0) : f =ᵐ[volume] 0 := …  -- left out, as it's proved elsewhere
lemma mzero {f : Space → ℝ} (hf : Integrable f) {d : ℝ} (hd : 0 < d) (hi : ∀ p, Slow p → Integrable (fun x => f x*p x*exp (d*‖x‖)))
    (h : ∀ (k : Space) (n : ℕ), ∫ x, f x * inner ℝ x k ^ n = 0) : f =ᵐ[volume] 0 := by
  refine fzero hf fun k => ?_
  --> k : Space  ⊢ ∫ (x : Space), f x • Complex.exp (↑(inner ℝ x k) * Complex.I) = 0
  obtain ⟨N,hN⟩ := exists_nat_gt (‖k‖/d)
  --> N : ℕ;  hN : ‖k‖ / d < ↑N
  have Np : (0:ℝ) < N := lt_of_le_of_lt (by positivity) hN
  obtain ⟨q,rfl⟩ : ∃ q, k = (N:ℝ)•q := ⟨(N:ℝ)⁻¹•k, (smul_inv_smul₀ Np.ne' _).symm⟩
  --> ⊢ ∫ (x : Space), f x • Complex.exp (↑(inner ℝ x (↑N • q)) * Complex.I) = 0
  have hq : ‖q‖ ≤ d := by rw [norm_smul, norm_of_nonneg Np.le, div_lt_iff₀ hd] at hN; /-> hN : ↑N * ‖q‖ < ↑N * d -/ nlinarith
  have sl : Slow (fun x : Space => inner ℝ x q) := by simp only [PiLp.inner_apply, RCLike.inner_apply, conj_trivial]; /-> ⊢ Slow fun x => ∑ x_1, q.ofLp x_1 * x.ofLp x_1 -/ nice
  have fm := hf.1
  --> fm : AEStronglyMeasurable f volume
  have : ∀ m n : ℕ, ∫ x, (f x:ℂ)*(inner ℝ x q:ℂ)^n*Complex.exp ((m*inner ℝ x q:ℝ)*Complex.I) = 0 := by
    intro m; induction m with
    --> ⊢ ∀ (n : ℕ), ∫ (x : Space), ↑(f x) * ↑(inner ℝ x q) ^ n * Complex.exp (↑(↑0 * inner ℝ x q) * Complex.I) = 0
    | zero => intro n; simp; /-> n : ℕ  ⊢ ∫ (x : Space), ↑(f x) * ↑(inner ℝ x q) ^ n = 0 -/ exact_mod_cast h q n
    | succ m ih =>
      --> m : ℕ
      --> ih : ∀ (n : ℕ), ∫ (x : Space), ↑(f x) * ↑(inner ℝ x q) ^ n * Complex.exp (↑(↑m * inner ℝ x q) * Complex.I) = 0
      --> ⊢ ∀ (n : ℕ), ∫ (x : Space), ↑(f x) * ↑(inner ℝ x q) ^ n * Complex.exp (↑(↑(m + 1) * inner ℝ x q) * Complex.I) = 0
      intro n
      --> n : ℕ
      have hs (x : Space) := (NormedSpace.expSeries_div_hasSum_exp (d*‖x‖)).mul_left |f x*inner ℝ x q^n|
      --> hs : ∀ (x : Space), HasSum (fun i => |f x * inner ℝ x q ^ n| * ((d * ‖x‖) ^ i / ↑i.factorial)) (|f x * inner ℝ x q ^ n| * NormedSpace.exp (d * ‖x‖))
      refine HasSum.unique (hasSum_integral_of_dominated_convergence
        (F := fun j x => Complex.I^j/j.factorial*((f x:ℂ)*(inner ℝ x q:ℂ)^(n+j)*Complex.exp ((m*inner ℝ x q:ℝ)*Complex.I)))
        (fun j x => |f x*inner ℝ x q^n| *((d*‖x‖)^j/j.factorial)) (fun j => by fun_prop) (fun j => .of_forall fun x => ?_) (.of_forall fun x => (hs x).summable) ?_ (.of_forall fun x => ?_)) ?_
      --> j : ℕ;  x : Space
      --> ⊢ ‖Complex.I ^ j / ↑j.factorial * (↑(f x) * ↑(inner ℝ x q) ^ (n + j) * Complex.exp (↑(↑m * inner ℝ x q) * Complex.I))‖ ≤ |f x * inner ℝ x q ^ n| * ((d * ‖x‖) ^ j / ↑j.factorial)
      · have : |inner ℝ x q| ≤ d*‖x‖ := (abs_real_inner_le_norm _ _).trans (by nlinarith [norm_nonneg x])
        refine le_trans (le_of_eq ?_) (show |f x*inner ℝ x q^n| *(|inner ℝ x q|^j/j.factorial) ≤ _ by gcongr)
        --> ⊢ … = |f x * inner ℝ x q ^ n| * (|inner ℝ x q| ^ j / ↑j.factorial)
        simp only [norm_mul, Complex.norm_exp_ofReal_mul_I]; simp; /-> ⊢ (↑j.factorial)⁻¹ * (|f x| * |inner ℝ x q| ^ (n + j)) = |f x| * |inner ℝ x q| ^ n * (|inner ℝ x q| ^ j / ↑j.factorial) -/ ring
      --> ⊢ Integrable (fun a => ∑' (n_1 : ℕ), |f a * inner ℝ a q ^ n| * ((d * ‖a‖) ^ n_1 / ↑n_1.factorial)) volume
      · simp only [(hs _).tsum_eq, ← Real.exp_eq_exp_ℝ]; /-> ⊢ Integrable (fun a => |f a * inner ℝ a q ^ n| * rexp (d * ‖a‖)) volume -/ simpa using (hi _ (sl.pow n)).abs
      --> x : Space
      --> ⊢ HasSum (fun n_1 => Complex.I ^ n_1 / ↑n_1.factorial * (↑(f x) * ↑(inner ℝ x q) ^ (n + n_1) * Complex.exp (↑(↑m * inner ℝ x q) * Complex.I))) (↑(f x) * ↑(inner ℝ x q) ^ n * …)
      · convert (NormedSpace.expSeries_div_hasSum_exp (inner ℝ x q*Complex.I)).mul_left ((f x:ℂ)*(inner ℝ x q:ℂ)^n*Complex.exp ((m*inner ℝ x q:ℝ)*Complex.I)) using 1
        --> ⊢ Complex.instNormedAddCommGroup.toAddCommMonoid = Complex.instNonUnitalCommRing.toNonUnitalNonAssocCommRing.toNonUnitalNonAssocSemiring.toAddCommMonoid
        all_goals first | rfl | (funext j; ring) | skip
        --> ⊢ ↑(f x) * ↑(inner ℝ x q) ^ n * … = ↑(f x) * ↑(inner ℝ x q) ^ n * Complex.exp (↑(↑m * inner ℝ x q) * Complex.I) * NormedSpace.exp (↑(inner ℝ x q) * Complex.I)
        rw [← Complex.exp_eq_exp_ℂ, mul_assoc _ (Complex.exp _), ← Complex.exp_add]; push_cast; /-> ⊢ ↑(f x) * ↑(inner ℝ x q) ^ n * Complex.exp ((↑m + 1) * ↑(inner ℝ x q) * Complex.I) = ↑(f x) * ↑(inner ℝ x q) ^ n * Complex.exp (↑m * ↑(inner ℝ x q) * Complex.I + ↑(inner ℝ x q) * Complex.I) -/ ring_nf
      --> ⊢ HasSum (fun n_1 => ∫ (a : Space), Complex.I ^ n_1 / ↑n_1.factorial * (↑(f a) * ↑(inner ℝ a q) ^ (n + n_1) * Complex.exp (↑(↑m * inner ℝ a q) * Complex.I))) 0
      · simp only [integral_const_mul, ih, mul_zero]; /-> ⊢ HasSum (fun n => 0) 0 -/ exact hasSum_zero
  simpa [inner_smul_right] using this N 0
lemma divzero {f g : Space → ℝ} (k) (hf : Integrable f) (hg : Integrable g) (h : ∀ x, x ≠ 0 → DA k x f (g x)) : ∫ x, g x = 0 := by
  let e : ℝ × (Fin 2 → ℝ) ≃ᵐ Space := (MeasurableEquiv.piFinSuccAbove (fun _ => ℝ) k).symm.trans (MeasurableEquiv.toLp 2 _)
  have m : MeasurePreserving e (volume.prod volume) volume := (PiLp.volume_preserving_toLp _).comp (volume_preserving_piFinSuccAbove (fun _ => ℝ) k).symm
  have a := m.integrable_comp_of_integrable hf
  --> a : Integrable (f ∘ ⇑e) (volume.prod volume)
  have b := m.integrable_comp_of_integrable hg
  --> b : Integrable (g ∘ ⇑e) (volume.prod volume)
  rw [← m.integral_comp']; refine (integral_prod_symm _ b).trans (integral_eq_zero_of_ae ?_)
  --> ⊢ (fun y => ∫ (x : ℝ), (g ∘ ⇑e) (x, y)) =ᵐ[volume] 0
  filter_upwards [a.prod_left_ae, b.prod_left_ae, volume.ae_ne 0] with y a b c
  --> y : Fin 2 → ℝ;  a : Integrable (fun x => (f ∘ ⇑e) (x, y)) volume
  --> b : Integrable (fun x => (g ∘ ⇑e) (x, y)) volume;  c : y ≠ 0  ⊢ ∫ (x : ℝ), (g ∘ ⇑e) (x, y) = 0 y
  refine integral_eq_zero_of_hasDerivAt_of_integrable (fun t => ?_) b a
  --> t : ℝ  ⊢ HasDerivAt (fun x => (f ∘ ⇑e) (x, y)) ((g ∘ ⇑e) (t, y)) t
  have l (t : ℝ) : e (0,y)+t•ek k = e (t,y) := by
    ext j; /-> j : Fin 3  ⊢ (e (0, y) + t • ek k).ofLp j = (e (t, y)).ofLp j -/ induction j using k.succAboveCases <;> simp [e, ek, Fin.insertNthEquiv]
  have := (h (e (0,y)+t•ek k) fun z => c (funext fun j => by simpa [e, ek, Fin.insertNthEquiv] using congrArg (fun x : Space => x (k.succAbove j)) z)).at
  --> this : HasDerivAt (fun t => f (e (0, y) + t • ek k)) (g (e (0, y) + t • ek k)) t
  simp only [l] at this; /-> this : HasDerivAt (fun t => f (e (t, y))) (g (e (t, y))) t -/ exact this
lemma nsq (x : Space) : ‖x‖^2 = x 0^2+x 1^2+x 2^2 := by simp [EuclideanSpace.norm_sq_eq, Fin.sum_univ_three]
lemma DA.pow {k x u a} (h : DA k x u a) (n : ℕ) : DA k x (fun x => u x^n) (n*u x^(n-1)*a) := h.comp (hasDerivAt_pow n _)
lemma DA.nsq {k x} : DA k x (fun x => ‖x‖^2) (2*x k) := by
  simp only [_root_.nsq]
  --> ⊢ DA k x (fun x => x.ofLp 0 ^ 2 + x.ofLp 1 ^ 2 + x.ofLp 2 ^ 2) (2 * x.ofLp k)
  refine ((((DA.co 0).pow 2).add ((DA.co 1).pow 2)).add ((DA.co 2).pow 2)).eq ?_
  --> ⊢ (((↑2 * x.ofLp 0 ^ (2 - 1) * if 0 = k then 1 else 0) + ↑2 * x.ofLp 1 ^ (2 - 1) * if 1 = k then 1 else 0) + ↑2 * x.ofLp 2 ^ (2 - 1) * if 2 = k then 1 else 0) = 2 * x.ofLp k
  fin_cases k <;> simp
def nv (k : Fin 3) (x : Space) := x k/‖x‖
lemma Slow.nv (k) : Slow (nv k) := .of (by unfold _root_.nv; fun_prop) 1 fun x => by
  --> ⊢ |_root_.nv k x| ≤ 1
  rw [_root_.nv, abs_div, abs_norm]; /-> ⊢ |x.ofLp k| / ‖x‖ ≤ 1 -/ exact div_le_one_of_le₀ (PiLp.norm_apply_le x k) (norm_nonneg _)
lemma DA.norm {k x} (h : x ≠ 0) : DA k x (fun x => ‖x‖) (nv k x) := by
  have p := norm_pos_iff.2 h
  --> p : 0 < ‖x‖
  have := (DA.nsq (k := k) (x := x)).comp (hasDerivAt_sqrt (by positivity))
  --> this : DA k x (fun x => √(‖x‖ ^ 2)) (1 / (2 * √(‖x‖ ^ 2)) * (2 * x.ofLp k))
  simp only [sqrt_sq (norm_nonneg _)] at this
  --> this : DA k x (fun x => ‖x‖) (1 / (2 * ‖x‖) * (2 * x.ofLp k))
  exact this.eq (by unfold nv; /-> ⊢ 1 / (2 * ‖x‖) * (2 * x.ofLp k) = x.ofLp k / ‖x‖ -/ field_simp)
lemma hardy {u d} (h : H1 u d) : ∫ x, u x*u x/‖x‖^2 ≤ 4*KE d := by
  have n := h.n; have dn := h.dn; have s := Slow.nv
  --> n : Nice u;  dn : ∀ (k : Fin 3), Nice (d k);  s : ∀ (k : Fin 3), Slow (nv k)
  let f := fun k x => 2*u x*d k x*x k+u x*u x*(1-2*nv k x^2)
  have nf (k) : Nice (f k) := by dsimp only [f]; /-> ⊢ Nice fun x => 2 * u x * d k x * x.ofLp k + u x * u x * (1 - 2 * nv k x ^ 2) -/ nice
  have z (k) : ∫ x, f k x/‖x‖^2 = 0 := by
    refine divzero k (f := fun x => u x*u x*x k/‖x‖^2) (Nice.inv2 (by nice)) (nf k).inv2 fun x hx => ?_
    --> x : Space;  hx : x ≠ 0  ⊢ DA k x (fun x => u x * u x * x.ofLp k / ‖x‖ ^ 2) (f k x / ‖x‖ ^ 2)
    have p := norm_pos_iff.2 hx
    --> p : 0 < ‖x‖
    refine ((((h.d k x).mul (h.d k x)).mul (.co k)).mul (DA.nsq.comp (hasDerivAt_inv (by positivity)))).eq ?_
    --> ⊢ ((d k x * u x + u x * d k x) * x.ofLp k + u x * u x * if k = k then 1 else 0) * (‖x‖ ^ 2)⁻¹ + u x * u x * x.ofLp k * (-((‖x‖ ^ 2) ^ 2)⁻¹ * (2 * x.ofLp k)) = f k x / ‖x‖ ^ 2
    simp only [f, nv, if_true]; field_simp; /-> ⊢ u x * ((d k x * (1 + 1) * x.ofLp k + u x) * ‖x‖ ^ 2 + -(u x * x.ofLp k ^ 2 * 2)) = u x * (d k x * x.ofLp k * ‖x‖ ^ 2 * 2 + u x * (‖x‖ ^ 2 - x.ofLp k ^ 2 * 2)) -/ ring
  have i := integrable_finset_sum univ fun k _ => (nf k).inv2
  --> i : Integrable (fun a => ∑ i, f i a / ‖a‖ ^ 2) volume
  have j : Nice (fun x => 4*∑ k, d k x*d k x) := by nice
  refine (integral_mono (n.mull n.slow).inv2 (j.int.add (i.const_mul 2)) fun x => ?_).trans (le_of_eq ?_)
  --> x : Space
  --> ⊢ u x * u x / ‖x‖ ^ 2 ≤ ((fun x => 4 * ∑ k, d k x * d k x) + fun x => 2 * ∑ i, f i x / ‖x‖ ^ 2) x
  · rcases (norm_nonneg x).eq_or_lt with p | p
    --> p : 0 = ‖x‖
    · simp [← p]; /-> ⊢ 0 ≤ ∑ k, d k x * d k x -/ exact sum_nonneg fun _ _ => mul_self_nonneg _
    --> p : 0 < ‖x‖
    rw [← sub_nonneg]
    --> ⊢ 0 ≤ ((fun x => 4 * ∑ k, d k x * d k x) + fun x => 2 * ∑ i, f i x / ‖x‖ ^ 2) x - u x * u x / ‖x‖ ^ 2
    refine le_of_le_of_eq (b := ∑ k, (2*d k x+u x*x k/‖x‖^2)^2+5*u x^2/‖x‖^4*(‖x‖^2-(x 0^2+x 1^2+x 2^2))) (by rw [← nsq, sub_self]; positivity) ?_
    --> ⊢ ∑ k, (2 * d k x + u x * x.ofLp k / ‖x‖ ^ 2) ^ 2 + 5 * u x ^ 2 / ‖x‖ ^ 4 * (‖x‖ ^ 2 - (x.ofLp 0 ^ 2 + x.ofLp 1 ^ 2 + x.ofLp 2 ^ 2)) = …
    simp only [Pi.add_apply, f, nv, Fin.sum_univ_three]; field_simp; ring
  --> ⊢ ∫ (x : Space), ((fun x => 4 * ∑ k, d k x * d k x) + fun x => 2 * ∑ i, f i x / ‖x‖ ^ 2) x = 4 * KE d
  · have q := isum (s := univ) fun k => (dn k).mull (dn k).slow
    --> q : ∫ (x : Space), ∑ i, d i x * d i x = ∑ i, ∫ (x : Space), d i x * d i x
    rw [integral_add' j.int (i.const_mul 2), integral_const_mul 2, integral_finset_sum _ fun k _ => (nf k).inv2]
    --> ⊢ (∫ (a : Space), 4 * ∑ k, d k a * d k a) + 2 * ∑ i, ∫ (a : Space), f i a / ‖a‖ ^ 2 = 4 * KE d
    rw [integral_const_mul, q]; /-> ⊢ (4 * ∑ i, ∫ (x : Space), d i x * d i x) + 2 * ∑ i, ∫ (a : Space), f i a / ‖a‖ ^ 2 = 4 * KE d -/ simp [z, KE, ip]
def mon (i j k : ℕ) (x : Space) := x 0^i*x 1^j*x 2^k
def mn (a : Fin 3 → ℕ) := mon (a 0) (a 1) (a 2)
def dec (a : Fin 3 → ℕ) (k) := update a k (a k-1)
lemma Slow.mon (i j k) : Slow (mon i j k) := by unfold _root_.mon; /-> ⊢ Slow fun x => x.ofLp 0 ^ i * x.ofLp 1 ^ j * x.ofLp 2 ^ k -/ nice
lemma Slow.mn (a) : Slow (mn a) := .mon ..
lemma DA.mn {k x} (a) : DA k x (mn a) (a k*mn (dec a k) x) := by
  refine ((((DA.co 0).pow _).mul ((DA.co 1).pow _)).mul ((DA.co 2).pow _)).eq ?_
  --> ⊢ ((↑(a 0) * x.ofLp 0 ^ (a 0 - 1) * if 0 = k then 1 else 0) * x.ofLp 1 ^ a 1 + x.ofLp 0 ^ a 0 * (↑(a 1) * x.ofLp 1 ^ (a 1 - 1) * if 1 = k then 1 else 0)) * x.ofLp 2 ^ a 2 + x.ofLp 0 ^ a 0 * x.ofLp 1 ^ a 1 * (↑(a 2) * x.ofLp 2 ^ (a 2 - 1) * if 2 = k then 1 else 0) = ↑(a k) * _root_.mn (dec a k) x
  fin_cases k <;> simp [_root_.mn, mon, dec] <;> ring
lemma euler (a : Fin 3 → ℕ) (k x) : a k*mn (dec a k) x*x k = a k*mn a x := by
  rcases h : a k with _ | n
  --> h : a k = 0  ⊢ ↑0 * mn (dec a k) x * x.ofLp k = ↑0 * mn a x
  · simp
  --> n : ℕ;  h : a k = n + 1  ⊢ ↑(n + 1) * mn (dec a k) x * x.ofLp k = ↑(n + 1) * mn a x
  · rw [mul_assoc]; congr 1; /-> ⊢ mn (dec a k) x * x.ofLp k = mn a x -/ fin_cases k <;> simp at h <;> simp [mn, mon, dec, h] <;> ring
open Numerics (hk)
lemma hkp : 0 < hk := by norm_num [hk]
def rg (e : ℕ) (x : Space) := ‖x‖^e*exp (-hk*‖x‖)
def rg1 (e : ℕ) (x : Space) := e*rg (e-1) x+ -hk*rg e x
lemma Nice.rg (e) : Nice (rg e) := (Nice.exp hkp).mulr (by nice)
macro_rules | `(tactic| nice1) => `(tactic| first | nap Slow.nv | nap Slow.mon | nap Slow.mn | nap Nice.rg)
lemma DA.rg {k x} (e) (h : x ≠ 0) : DA k x (rg e) (rg1 e x*nv k x) :=
  (((DA.norm h).pow e).mul (((DA.norm h).cmul (-hk)).comp (hasDerivAt_exp _))).eq (by unfold rg1 _root_.rg; /-> ⊢ ↑e * ‖x‖ ^ (e - 1) * nv k x * rexp (-hk * ‖x‖) + ‖x‖ ^ e * (rexp (-hk * ‖x‖) * (-hk * nv k x)) = (↑e * (‖x‖ ^ (e - 1) * rexp (-hk * ‖x‖)) + -hk * (‖x‖ ^ e * rexp (-hk * ‖x‖))) * nv k x -/ ring)
lemma rgr (e : ℕ) (x) : e*(‖x‖*rg (e-1) x) = e*rg e x := by
  cases e; simp; simp only [rg, Nat.add_sub_cancel]; /-> ⊢ ↑(n✝ + 1) * (‖x‖ * (‖x‖ ^ n✝ * rexp (-hk * ‖x‖))) = ↑(n✝ + 1) * (‖x‖ ^ (n✝ + 1) * rexp (-hk * ‖x‖)) -/ ring
def HH : Submodule ℝ ((Space → ℝ) × (Fin 3 → Space → ℝ)) where
  carrier := {p | Nice p.1 ∧ ∀ k, Nice (p.2 k) ∧ ∀ x, x ≠ 0 → DA k x p.1 (p.2 k x)}
  zero_mem' := ⟨.zero, fun _ => ⟨.zero, fun _ _ => .const 0⟩⟩
  add_mem' a b := ⟨a.1.add b.1, fun k => ⟨(a.2 k).1.add (b.2 k).1, fun x h => ((a.2 k).2 x h).add ((b.2 k).2 x h)⟩⟩
  smul_mem' c _ a := ⟨a.1.mulr (.const c), fun k => ⟨(a.2 k).1.mulr (.const c), fun x h => ((a.2 k).2 x h).cmul c⟩⟩
def bb (a : Fin 3 → ℕ) (e : ℕ) : HH := ⟨(fun x => mn a x*rg e x, fun k x => a k*mn (dec a k) x*rg e x+mn a x*(rg1 e x*nv k x)),
  by dsimp only; nice, fun k => ⟨by dsimp only [rg1]; nice, fun x h => (DA.mn a).mul (.rg e h)⟩⟩
def WW (u v : Space → ℝ) := ∫ x, u x*v x/‖x‖
lemma Nice.l2 {u : Space → ℝ} (h : Nice u) : MemLp (fun x => u x/√‖x‖) 2 volume :=
  (memLp_two_iff_integrable_sq (h.m.div (by fun_prop)).aestronglyMeasurable).2 (by simpa [div_pow] using h.sq.inv1)
def JJ : HH →ₗ[ℝ] Lp ℝ 2 (volume : Measure Space) where
  toFun u := u.2.1.l2.toLp
  map_add' u v := by rw [← MemLp.toLp_add]; /-> ⊢ MemLp.toLp (fun x => (↑(u + v)).1 x / √‖x‖) ⋯ = MemLp.toLp ((fun x => (↑u).1 x / √‖x‖) + fun x => (↑v).1 x / √‖x‖) ⋯ -/ exact MemLp.toLp_congr _ _ (.of_forall fun x => add_div ..)
  map_smul' c u := by rw [← MemLp.toLp_const_smul]; /-> ⊢ MemLp.toLp (fun x => (↑(c • u)).1 x / √‖x‖) ⋯ = MemLp.toLp ((RingHom.id ℝ) c • fun x => (↑u).1 x / √‖x‖) ⋯ -/ exact MemLp.toLp_congr _ _ (.of_forall fun x => mul_div_assoc ..)
lemma JJ1 (f) (v : HH) : inner ℝ f (JJ v) = ∫ x, f x*(v.1.1 x/√‖x‖) := by
  refine integral_congr_ae ?_
  --> ⊢ (fun a => inner ℝ (↑↑f a) (↑↑(JJ v) a)) =ᵐ[volume] fun x => ↑↑f x * ((↑v).1 x / √‖x‖)
  filter_upwards [v.2.1.l2.coeFn_toLp] with x h
  --> x : Space;  h : ↑↑(MemLp.toLp (fun x => (↑v).1 x / √‖x‖) ⋯) x = (↑v).1 x / √‖x‖
  --> ⊢ inner ℝ (↑↑f x) (↑↑(JJ v) x) = ↑↑f x * ((↑v).1 x / √‖x‖)
  rw [← h]; /-> ⊢ inner ℝ (↑↑f x) (↑↑(JJ v) x) = ↑↑f x * ↑↑(MemLp.toLp (fun x => (↑v).1 x / √‖x‖) ⋯) x -/ exact mul_comm _ _
lemma JJ2 (u v : HH) : inner ℝ (JJ u) (JJ v) = WW u.1.1 v.1.1 := by
  rw [JJ1]; refine integral_congr_ae ?_
  --> ⊢ (fun x => ↑↑(JJ u) x * ((↑v).1 x / √‖x‖)) =ᵐ[volume] fun x => (↑u).1 x * (↑v).1 x / ‖x‖
  filter_upwards [u.2.1.l2.coeFn_toLp] with x h
  --> x : Space;  h : ↑↑(MemLp.toLp (fun x => (↑u).1 x / √‖x‖) ⋯) x = (↑u).1 x / √‖x‖
  --> ⊢ ↑↑(JJ u) x * ((↑v).1 x / √‖x‖) = (↑u).1 x * (↑v).1 x / ‖x‖
  rw [show JJ u x = _ from h, div_mul_div_comm, mul_self_sqrt (norm_nonneg _)]
def AH (u v : HH) := (∑ k, ip (u.1.2 k) (v.1.2 k)+hk^2*ip u.1.1 v.1.1)/(2*hk)
lemma AHa (u v w) : AH u (v+w) = AH u v+AH u w := by
  have a : ip u.1.1 (v+w).1.1 = _ := ipar u.2.1 v.2.1 w.2.1
  --> a : ip (↑u).1 (↑(v + w)).1 = ip (↑u).1 (↑v).1 + ip (↑u).1 (↑w).1
  have b (k) : ip (u.1.2 k) ((v+w).1.2 k) = _ := ipar (u.2.2 k).1 (v.2.2 k).1 (w.2.2 k).1
  --> b : ∀ (k : Fin 3), ip ((↑u).2 k) ((↑(v + w)).2 k) = ip ((↑u).2 k) ((↑v).2 k) + ip ((↑u).2 k) ((↑w).2 k)
  simp only [AH, a, b, sum_add_distrib]; /-> ⊢ (∑ x, ip ((↑u).2 x) ((↑v).2 x) + ∑ x, ip ((↑u).2 x) ((↑w).2 x) + hk ^ 2 * (ip (↑u).1 (↑v).1 + ip (↑u).1 (↑w).1)) / (2 * hk) = (∑ k, ip ((↑u).2 k) ((↑v).2 k) + hk ^ 2 * ip (↑u).1 (↑v).1) / (2 * hk) + (∑ k, ip ((↑u).2 k) ((↑w).2 k) + hk ^ 2 * ip (↑u).1 (↑w).1) / (2 * hk) -/ ring
lemma AHm (u v) (c : ℝ) : AH u (c•v) = c*AH u v := by
  have a : ip u.1.1 (c•v).1.1 = _ := ipmr (f := v.1.1) c
  --> a : ip (↑u).1 (↑(c • v)).1 = c * ip (↑u).1 (↑v).1
  have b (k) : ip (u.1.2 k) ((c•v).1.2 k) = _ := ipmr (f := v.1.2 k) c
  --> b : ∀ (k : Fin 3), ip ((↑u).2 k) ((↑(c • v)).2 k) = c * ip ((↑u).2 k) ((↑v).2 k)
  simp only [AH, a, b, ← mul_sum]; /-> ⊢ (c * ∑ i, ip ((↑u).2 i) ((↑v).2 i) + hk ^ 2 * (c * ip (↑u).1 (↑v).1)) / (2 * hk) = c * ((∑ k, ip ((↑u).2 k) ((↑v).2 k) + hk ^ 2 * ip (↑u).1 (↑v).1) / (2 * hk)) -/ ring
lemma AHb (a e u) : AH u (bb a e) = inner ℝ (JJ u) (JJ (((a 0+a 1+a 2+e:ℕ)+1:ℝ)•bb a e -
    (2*hk)⁻¹•((e*(e+1+2*(a 0+a 1+a 2)):ℝ)•bb a (e-1)+∑ k, (a k*dec a k k:ℝ)•bb (dec (dec a k) k) (e+1)))) := by
  rw [JJ2]
  --> ⊢ AH u (bb a e) = WW (↑u).1 (↑…).1
  let s := fun k x => ‖x‖*(a k*dec a k k*mn (dec (dec a k) k) x*rg e x+2*a k*mn (dec a k) x*rg1 e x*nv k x+mn a x*(e*rg1 (e-1) x-hk*rg1 e x)*nv k x^2)+mn a x*rg1 e x*(1-nv k x^2)
  have ns (k) : Nice (s k) := by dsimp only [s, rg1]; /-> ⊢ Nice fun x => ‖x‖ * (↑(a k) * ↑(dec a k k) * mn (dec (dec a k) k) x * rg e x + 2 * ↑(a k) * mn (dec a k) x * (↑e * rg (e - 1) x + -hk * rg e x) * nv k x + mn a x * (↑e * (↑(e - 1) * rg (e - 1 - 1) x + -hk * rg (e - 1) x) - hk * (↑e * rg (e - 1) x + -hk * rg e x)) * nv k x ^ 2) + mn a x * (↑e * rg (e - 1) x + -hk * rg e x) * (1 - nv k x ^ 2) -/ nice
  have i1 (k) := ((u.2.2 k).1.mull ((bb a e).2.2 k).1.slow).int
  --> i1 : ∀ (k : Fin 3), Integrable (fun x => (↑u).2 k x * (↑(bb a e)).2 k x) volume
  have i2 (k) := (u.2.1.mull (ns k).slow).inv1
  --> i2 : ∀ (k : Fin 3), Integrable (fun x => (↑u).1 x * s k x / ‖x‖) volume
  have z (k) : ip (u.1.2 k) ((bb a e).1.2 k) = ∫ x, -(u.1.1 x*s k x/‖x‖) := by
    rw [integral_neg, eq_neg_iff_add_eq_zero, ip, ← integral_add (i1 k) (i2 k)]
    --> ⊢ ∫ (a_1 : Space), (↑u).2 k a_1 * (↑(bb a e)).2 k a_1 + (↑u).1 a_1 * s k a_1 / ‖a_1‖ = 0
    refine divzero k (u.2.1.mull ((bb a e).2.2 k).1.slow).int ((i1 k).add (i2 k)) fun x h => ?_
    --> x : Space;  h : x ≠ 0
    --> ⊢ DA k x (fun x => (↑u).1 x * (↑(bb a e)).2 k x) ((↑u).2 k x * (↑(bb a e)).2 k x + (↑u).1 x * s k x / ‖x‖)
    have p := norm_pos_iff.2 h
    --> p : 0 < ‖x‖
    rw [mul_div_assoc]; refine ((u.2.2 k).2 x h).mul ?_
    --> ⊢ DA k x ((↑(bb a e)).2 k) (s k x / ‖x‖)
    refine ((((DA.mn _).cmul _).mul (.rg e h)).add ((DA.mn a).mul ((((DA.rg _ h).cmul _).add ((DA.rg _ h).cmul _)).mul ((DA.co k).mul ((DA.norm h).comp (hasDerivAt_inv p.ne')))))).eq ?_
    --> ⊢ ↑(a k) * (↑(dec a k k) * mn (dec (dec a k) k) x) * rg e x + ↑(a k) * mn (dec a k) x * (rg1 e x * nv k x) + (↑(a k) * mn (dec a k) x * ((↑e * rg (e - 1) x + -hk * rg e x) * (x.ofLp k * ‖x‖⁻¹)) + mn a x * ((↑e * (rg1 (e - 1) x * nv k x) + -hk * (rg1 e x * nv k x)) * (x.ofLp k * ‖x‖⁻¹) + (↑e * rg (e - 1) x + -hk * rg e x) * ((if k = k then 1 else 0) * ‖x‖⁻¹ + x.ofLp k * (-(‖x‖ ^ 2)⁻¹ * nv k x)))) = s k x / ‖x‖
    simp only [s, rg1, nv, if_true]; field_simp; ring
  simp only [AH, z]
  --> ⊢ ((∑ x, ∫ (x_1 : Space), -((↑u).1 x_1 * s x x_1 / ‖x_1‖)) + hk ^ 2 * ip (↑u).1 (↑(bb a e)).1) / (2 * hk) = …
  rw [← integral_finset_sum _ fun k _ => (i2 k).fun_neg, ip, ← integral_const_mul, ← integral_add (integrable_finset_sum _ fun k _ => (i2 k).fun_neg) ((u.2.1.mull (bb a e).2.1.slow).int.const_mul _), ← integral_div]
  --> ⊢ ∫ (a_1 : Space), (∑ i, -((↑u).1 a_1 * s i a_1 / ‖a_1‖) + hk ^ 2 * ((↑u).1 a_1 * (↑(bb a e)).1 a_1)) / (2 * hk) = …
  refine integral_congr_ae ?_
  --> ⊢ (fun a_1 => …) =ᵐ[volume] fun x => (↑u).1 x * … x / ‖x‖
  filter_upwards [volume.ae_ne 0] with x h
  --> x : Space;  h : x ≠ 0
  --> ⊢ (∑ i, -((↑u).1 x * s i x / ‖x‖) + hk ^ 2 * ((↑u).1 x * (↑(bb a e)).1 x)) / (2 * hk) = …
  have p := norm_pos_iff.2 h; have := hkp
  --> p : 0 < ‖x‖;  this : 0 < hk
  have r1 (e : ℕ) : rg1 e x = (e/‖x‖-hk)*rg e x := by unfold rg1; field_simp; /-> ⊢ (↑e * rg (e - 1) x + -(hk * rg e x)) * ‖x‖ = rg e x * (↑e - hk * ‖x‖) -/ linear_combination rgr e x
  have r2 : e*rg1 (e-1) x = ((e-1)/‖x‖-hk)*e*rg e x/‖x‖ := by
    rw [r1]; cases e; simp; simp only [rg, Nat.add_sub_cancel]; push_cast; field_simp; /-> i1 : ∀ (k : Fin 3), Integrable (fun x => (↑u).2 k x * (↑(bb a (n✝ + 1))).2 k x) volume;  z : ∀ (k : Fin 3), ip ((↑u).2 k) ((↑(bb a (n✝ + 1))).2 k) = ∫ (x : Space), -((↑u).1 x * s k x / ‖x‖)  ⊢ ‖x‖ * (↑n✝ - ‖x‖ * hk) * ‖x‖ ^ n✝ = (↑n✝ + 1 - 1 - ‖x‖ * hk) * ‖x‖ ^ (n✝ + 1) -/ ring
  have sk (k) : s k x = ‖x‖*(a k*dec a k k*mn (dec (dec a k) k) x*rg e x)+(2*a k+1)*mn a x*rg1 e x+mn a x*(‖x‖*(e*rg1 (e-1) x-hk*rg1 e x)-rg1 e x)*x k^2/‖x‖^2 := by
    simp only [s, nv]; field_simp; linear_combination 2*rg1 e x*‖x‖^2*euler a k x
  have r3 : rg (e+1) x = ‖x‖*rg e x := by unfold rg; /-> ⊢ ‖x‖ ^ (e + 1) * rexp (-hk * ‖x‖) = ‖x‖ * (‖x‖ ^ e * rexp (-hk * ‖x‖)) -/ ring
  have r4 (c m : ℝ) : e*c*(m*rg (e-1) x) = e*c*m*rg e x/‖x‖ := by rw [eq_div_iff p.ne']; /-> ⊢ ↑e * c * (m * rg (e - 1) x) * ‖x‖ = ↑e * c * m * rg e x -/ linear_combination c*m*rgr e x
  simp only [Fin.sum_univ_three, sk, r2, bb, Submodule.coe_sub, Submodule.coe_add, Submodule.coe_smul, Prod.fst_sub, Prod.fst_add, Prod.smul_fst, Pi.sub_apply, Pi.add_apply, Pi.smul_apply, smul_eq_mul, r3, r4]
  rw [r1, show x 2^2 = ‖x‖^2-x 0^2-x 1^2 by rw [nsq]; ring]; push_cast; field_simp; ring
def VV (n : ℕ) := Submodule.span ℝ ((fun p : (Fin 3 → ℕ) × ℕ => bb p.1 p.2) '' {p | p.1 0+p.1 1+p.1 2+p.2 < n})
lemma VVm {a : Fin 3 → ℕ} {e n} (h : a 0+a 1+a 2+e < n) : bb a e ∈ VV n := Submodule.subset_span ⟨(a,e),h,rfl⟩
lemma VVmono : Monotone VV := fun _ _ h => Submodule.span_mono (Set.image_mono fun _ k => lt_of_lt_of_le k h)
lemma VVdense : ((⨆ n, VV n).map JJ).topologicalClosure = ⊤ := by
  rw [Submodule.topologicalClosure_eq_top_iff, Submodule.eq_bot_iff]
  --> ⊢ ∀ x ∈ (Submodule.map JJ (⨆ n, VV n))ᗮ, x = 0
  intro g hg
  --> g : ↥(Lp ℝ 2 volume);  hg : g ∈ (Submodule.map JJ (⨆ n, VV n))ᗮ  ⊢ g = 0
  let f := fun x => g x*(rg 0 x/√‖x‖)
  have i (u) (h : Nice u) : Integrable (fun x => g x*(u x/√‖x‖)) := (Lp.memLp g).integrable_mul h.l2
  have j (p) (h : Slow p) : Integrable (fun x => f x*p x) := (i _ ((Nice.rg 0).mull h)).congr (.of_forall fun x => by dsimp only [f]; /-> p : Space → ℝ;  h : Slow p;  x : Space  ⊢ ↑↑g x * (rg 0 x * p x / √‖x‖) = ↑↑g x * (rg 0 x / √‖x‖) * p x -/ ring)
  have := mzero (f := f) (i _ (.rg 0)) (half_pos hkp) (fun p h => (i _ ((Nice.exp (half_pos hkp)).mull h)).congr (.of_forall fun x => by
      --> p : Space → ℝ;  h : Slow p;  x : Space
      --> ⊢ (fun x => ↑↑g x * (rexp (-(hk / 2) * ‖x‖) * p x / √‖x‖)) x = (fun x => f x * p x * rexp (hk / 2 * ‖x‖)) x
      dsimp only [f, rg]; rw [show -(hk/2)*‖x‖ = -hk*‖x‖+hk/2*‖x‖ by ring, exp_add]; ring)) fun q n => by
    --> q : Space;  n : ℕ  ⊢ ∫ (x : Space), f x * inner ℝ x q ^ n = 0
    have e (x : Space) : inner ℝ x q = q 0*x 0+q 1*x 1+q 2*x 2 := by simp [PiLp.inner_apply, Fin.sum_univ_three]
    suffices ∀ a b c, ∫ x, f x*(inner ℝ x q^n*mon a b c x) = 0 by simpa [mon] using this 0 0 0
    induction n with
    | zero =>
      --> ⊢ ∀ (a b c : ℕ), ∫ (x : Space), f x * (inner ℝ x q ^ 0 * mon a b c x) = 0
      intro a b c
      --> a b c : ℕ
      rw [← hg _ ⟨bb ![a,b,c] 0, Submodule.mem_iSup_of_mem _ (VVm (Nat.lt_succ_self _)), rfl⟩, real_inner_comm g, JJ1]
      --> ⊢ … = ∫ (x : Space), ↑↑g x * ((↑(bb ![a, b, c] 0)).1 x / √‖x‖)
      exact icong fun x => by simp [f, bb, mn]; /-> x : Space  ⊢ ↑↑g x * (rg 0 x / √‖x‖) * mon a b c x = ↑↑g x * (mon a b c x * rg 0 x / √‖x‖) -/ ring
    | succ n ih =>
      --> ih : ∀ (a b c : ℕ), ∫ (x : Space), f x * (inner ℝ x q ^ n * mon a b c x) = 0
      --> ⊢ ∀ (a b c : ℕ), ∫ (x : Space), f x * (inner ℝ x q ^ (n + 1) * mon a b c x) = 0
      intro a b c
      --> a b c : ℕ
      have k (t a b c) := (j (fun x => inner ℝ x q^n*mon a b c x) (by simp only [e]; nice)).const_mul (q t)
      --> k : ∀ (t : Fin 3) (a b c : ℕ), Integrable (fun x => q.ofLp t * (f x * (inner ℝ x q ^ n * mon a b c x))) volume
      have := integral_add' ((k 0 (a+1) b c).add (k 1 a (b+1) c)) (k 2 a b (c+1))
      rw [integral_add' (k _ _ _ _) (k _ _ _ _)] at this
      simp only [integral_const_mul, ih, mul_zero, add_zero] at this
      --> this : ∫ (a_1 : Space), (((fun x => q.ofLp 0 * (f x * (inner ℝ x q ^ n * mon (a + 1) b c x))) + fun x => q.ofLp 1 * (f x * (inner ℝ x q ^ n * mon a (b + 1) c x))) + fun x => q.ofLp 2 * (f x * (inner ℝ x q ^ n * mon a b (c + 1) x))) a_1 = 0
      rw [← this]; /-> ⊢ … = ∫ (a_1 : Space), (((fun x => q.ofLp 0 * (f x * (inner ℝ x q ^ n * mon (a + 1) b c x))) + fun x => q.ofLp 1 * (f x * (inner ℝ x q ^ n * mon a (b + 1) c x))) + fun x => q.ofLp 2 * (f x * (inner ℝ x q ^ n * mon a b (c + 1) x))) a_1 -/ exact icong fun x => by simp only [Pi.add_apply, e, mon, pow_succ]; /-> x : Space  ⊢ (long) -/ ring
  --> this : f =ᵐ[volume] 0
  rw [Lp.eq_zero_iff_ae_eq_zero]
  --> ⊢ ↑↑g =ᵐ[volume] 0
  filter_upwards [this, volume.ae_ne 0] with x a b
  --> x : Space;  a : f x = 0 x;  b : x ≠ 0  ⊢ ↑↑g x = 0 x
  simpa [f, rg, b] using a
lemma hydrogen (u : HH) (N : ℕ) : ∃ v ∈ VV N, (N+1)*‖JJ u-JJ v‖^2 ≤ AH u u := by
  refine ladder JJ AH (fun u v => by simp only [AH, ipc (u.1.2 _), ipc u.1.1]) AHa (fun u => ?_) VV VVmono (fun n => ?_) (fun n v hv => ?_) u (fun e he => ?_) N
  --> ⊢ 0 ≤ AH u u
  · have := hkp; have := ipnn u.1.1; have := sum_nonneg (s := univ) fun k _ => ipnn (u.1.2 k); unfold AH; /-> this✝¹ : 0 < hk;  this✝ : 0 ≤ ip (↑u).1 (↑u).1;  this : 0 ≤ ∑ i, ip ((↑u).2 i) ((↑u).2 i)  ⊢ 0 ≤ (∑ k, ip ((↑u).2 k) ((↑u).2 k) + hk ^ 2 * ip (↑u).1 (↑u).1) / (2 * hk) -/ positivity
  --> n : ℕ  ⊢ (VV n).FG
  · refine Submodule.fg_span ((((Set.finite_Iic (fun _ : Fin 3 => n)).prod (Set.finite_Iic n)).subset fun p h => ?_).image _)
    --> p : (Fin 3 → ℕ) × ℕ;  h : p ∈ {p | p.1 0 + p.1 1 + p.1 2 + p.2 < n}
    --> ⊢ p ∈ (Set.Iic fun x => n) ×ˢ Set.Iic n
    have : p.1 0+p.1 1+p.1 2+p.2 < n := h
    exact ⟨fun k => by fin_cases k <;> simp <;> omega, by show p.2 ≤ n; omega⟩
  --> n : ℕ;  v : ↥HH;  hv : v ∈ VV (n + 1)
  --> ⊢ ∃ w ∈ VV n, ∀ (u : ↥HH), AH u v = (↑n + 1) * inner ℝ (JJ u) (JJ v) + inner ℝ (JJ u) (JJ w)
  · induction hv using Submodule.span_induction with
    --> ⊢ ∃ w ∈ VV n, ∀ (u : ↥HH), AH u 0 = (↑n + 1) * inner ℝ (JJ u) (JJ 0) + inner ℝ (JJ u) (JJ w)
    | zero => exact ⟨0, zero_mem _, fun u => by simpa using AHm u 0 0⟩
    | add x y _ _ a b =>
      --> x y : ↥HH
      --> hx✝ : x ∈ Submodule.span ℝ ((fun p => bb p.1 p.2) '' {p | p.1 0 + p.1 1 + p.1 2 + p.2 < n + 1})
      --> hy✝ : y ∈ Submodule.span ℝ ((fun p => bb p.1 p.2) '' {p | p.1 0 + p.1 1 + p.1 2 + p.2 < n + 1})
      --> a : ∃ w ∈ VV n, ∀ (u : ↥HH), AH u x = (↑n + 1) * inner ℝ (JJ u) (JJ x) + inner ℝ (JJ u) (JJ w)
      --> b : ∃ w ∈ VV n, ∀ (u : ↥HH), AH u y = (↑n + 1) * inner ℝ (JJ u) (JJ y) + inner ℝ (JJ u) (JJ w)
      --> ⊢ ∃ w ∈ VV n, ∀ (u : ↥HH), AH u (x + y) = (↑n + 1) * inner ℝ (JJ u) (JJ (x + y)) + inner ℝ (JJ u) (JJ w)
      obtain ⟨v,hv,a⟩ := a; obtain ⟨w,hw,b⟩ := b
      --> hv : v ∈ VV n;  a : ∀ (u : ↥HH), AH u x = (↑n + 1) * inner ℝ (JJ u) (JJ x) + inner ℝ (JJ u) (JJ v)
      --> w : ↥HH;  hw : w ∈ VV n
      --> b : ∀ (u : ↥HH), AH u y = (↑n + 1) * inner ℝ (JJ u) (JJ y) + inner ℝ (JJ u) (JJ w)
      exact ⟨_, add_mem hv hw, fun u => by simp only [AHa, a, b, map_add, inner_add_right]; /-> ⊢ (↑n + 1) * inner ℝ (JJ u) (JJ x) + inner ℝ (JJ u) (JJ v) + ((↑n + 1) * inner ℝ (JJ u) (JJ y) + inner ℝ (JJ u) (JJ w)) = (↑n + 1) * (inner ℝ (JJ u) (JJ x) + inner ℝ (JJ u) (JJ y)) + (inner ℝ (JJ u) (JJ v) + inner ℝ (JJ u) (JJ w)) -/ ring⟩
    | smul c x _ a =>
      --> c : ℝ;  x : ↥HH
      --> hx✝ : x ∈ Submodule.span ℝ ((fun p => bb p.1 p.2) '' {p | p.1 0 + p.1 1 + p.1 2 + p.2 < n + 1})
      --> a : ∃ w ∈ VV n, ∀ (u : ↥HH), AH u x = (↑n + 1) * inner ℝ (JJ u) (JJ x) + inner ℝ (JJ u) (JJ w)
      --> ⊢ ∃ w ∈ VV n, ∀ (u : ↥HH), AH u (c • x) = (↑n + 1) * inner ℝ (JJ u) (JJ (c • x)) + inner ℝ (JJ u) (JJ w)
      obtain ⟨v,hv,a⟩ := a
      --> hv : v ∈ VV n;  a : ∀ (u : ↥HH), AH u x = (↑n + 1) * inner ℝ (JJ u) (JJ x) + inner ℝ (JJ u) (JJ v)
      exact ⟨_, Submodule.smul_mem _ c hv, fun u => by simp only [AHm, a, map_smul, inner_smul_right]; /-> ⊢ c * ((↑n + 1) * inner ℝ (JJ u) (JJ x) + inner ℝ (JJ u) (JJ v)) = (↑n + 1) * (c * inner ℝ (JJ u) (JJ x)) + c * inner ℝ (JJ u) (JJ v) -/ ring⟩
    | mem x h =>
      --> x : ↥HH;  h : x ∈ (fun p => bb p.1 p.2) '' {p | p.1 0 + p.1 1 + p.1 2 + p.2 < n + 1}
      --> ⊢ ∃ w ∈ VV n, ∀ (u : ↥HH), AH u x = (↑n + 1) * inner ℝ (JJ u) (JJ x) + inner ℝ (JJ u) (JJ w)
      obtain ⟨⟨a,e⟩,h,rfl⟩ := h
      --> a : Fin 3 → ℕ;  e : ℕ;  h : (a, e) ∈ {p | p.1 0 + p.1 1 + p.1 2 + p.2 < n + 1}
      --> ⊢ ∃ w ∈ VV n, ∀ (u : ↥HH), AH u ((fun p => bb p.1 p.2) (a, e)) = (↑n + 1) * inner ℝ (JJ u) (JJ ((fun p => bb p.1 p.2) (a, e))) + inner ℝ (JJ u) (JJ w)
      have h : a 0+a 1+a 2+e < n+1 := h
      have k (c : ℝ) (a : Fin 3 → ℕ) (e) (h : c ≠ 0 → a 0+a 1+a 2+e < n) : c•bb a e ∈ VV n := by
        by_cases z : c = 0
        --> z : c = 0
        · simp [z]
        --> z : ¬c = 0
        · exact Submodule.smul_mem _ _ (VVm (h z))
      refine ⟨_, sub_mem (k ((a 0+a 1+a 2+e:ℕ)-n) a e ?_) (Submodule.smul_mem _ (2*hk)⁻¹ (add_mem (k (e*(e+1+2*(a 0+a 1+a 2))) a (e-1) ?_)
        (sum_mem (t := univ) fun j _ => k (a j*dec a j j) (dec (dec a j) j) (e+1) ?_))), fun u => ?_⟩
      --> ⊢ ↑(a 0 + a 1 + a 2 + e) - ↑n ≠ 0 → a 0 + a 1 + a 2 + e < n
      · rw [sub_ne_zero, Ne, Nat.cast_inj]; /-> ⊢ ¬a 0 + a 1 + a 2 + e = n → a 0 + a 1 + a 2 + e < n -/ omega
      --> ⊢ ↑e * (↑e + 1 + 2 * (↑(a 0) + ↑(a 1) + ↑(a 2))) ≠ 0 → a 0 + a 1 + a 2 + (e - 1) < n
      · intro z; have := Nat.cast_ne_zero.1 (left_ne_zero_of_mul z); /-> z : ↑e * (↑e + 1 + 2 * (↑(a 0) + ↑(a 1) + ↑(a 2))) ≠ 0;  this : e ≠ 0 -/ omega
      --> j : Fin 3;  x✝ : j ∈ univ
      --> ⊢ ↑(a j) * ↑(dec a j j) ≠ 0 → dec (dec a j) j 0 + dec (dec a j) j 1 + dec (dec a j) j 2 + (e + 1) < n
      · fin_cases j <;> simp [dec] <;> omega
      --> ⊢ AH u ((fun p => bb p.1 p.2) (a, e)) = … + inner ℝ (JJ u) (JJ ((↑(a 0 + a 1 + a 2 + e) - ↑n) • bb a e - (2 * hk)⁻¹ • ((↑e * (↑e + 1 + 2 * (↑(a 0) + ↑(a 1) + ↑(a 2)))) • bb a (e - 1) + ∑ c, (↑(a c) * ↑(dec a c c)) • bb (dec (dec a c) c) (e + 1))))
      · simp only [AHb, map_sub, map_smul, inner_sub_right, inner_smul_right]; ring
  --> e : ℝ;  he : e > 0  ⊢ ∃ n, ∃ v ∈ VV n, ‖JJ u - JJ v‖ < e
  · have : JJ u ∈ ((⨆ n, VV n).map JJ).topologicalClosure := by rw [VVdense]; /-> ⊢ JJ u ∈ ⊤ -/ trivial
    obtain ⟨_,⟨v,hv,rfl⟩,h⟩ := Metric.mem_closure_iff.1 this e he
    --> v : ↥HH;  hv : v ∈ ↑(⨆ n, VV n);  h : dist (JJ u) (JJ v) < e
    obtain ⟨n,hn⟩ := (Submodule.mem_iSup_of_directed _ VVmono.directed_le).1 hv
    --> n : ℕ;  hn : v ∈ VV n
    exact ⟨n,v,hn,by rwa [← dist_eq_norm]⟩
lemma hydro {u d} (h : H1 u d) (N n : ℕ) (b : ℕ → Space → ℝ)
    (cov : ∀ i j k e, e < 2 → i+j+k+e < N → ∃ a < n, b a = fun x => mon i j k x*rg e x) :
    ∃ c, (N+1)*(WW u u-2*WW u (lin n c b)+WW (lin n c b) (lin n c b)) ≤ (KE d+hk^2*ip u u)/(2*hk) := by
  obtain ⟨v,hv,l⟩ := hydrogen ⟨(u,d),h.n,fun k => ⟨h.dn k, fun x _ => h.d k x⟩⟩ N
  --> v : ↥HH;  hv : v ∈ VV N;  l : (↑N + 1) * ‖JJ ⟨(u, d), ⋯⟩ - JJ v‖ ^ 2 ≤ AH ⟨(u, d), ⋯⟩ ⟨(u, d), ⋯⟩
  rw [norm_sub_sq_real] at l; simp only [← real_inner_self_eq_norm_sq, JJ2] at l
  --> l : (↑N + 1) * (WW u u - 2 * WW u (↑v).1 + WW (↑v).1 (↑v).1) ≤ AH ⟨(u, d), ⋯⟩ ⟨(u, d), ⋯⟩
  let L : (ℕ → ℝ) →ₗ[ℝ] (Space → ℝ) := ⟨⟨fun c => lin n c b, fun c d => by ext x; simp [lin, add_mul, sum_add_distrib]⟩, fun c d => by ext x; /-> h : H1 u d✝;  l : (↑N + 1) * (WW u u - 2 * WW u (↑v).1 + WW (↑v).1 (↑v).1) ≤ AH ⟨(u, d✝), ⋯⟩ ⟨(u, d✝), ⋯⟩;  c : ℝ;  d : ℕ → ℝ;  x : Space  ⊢ { toFun := fun c => lin n c b, map_add' := ⋯ }.toFun (c • d) x = ((RingHom.id ℝ) c • { toFun := fun c => lin n c b, map_add' := ⋯ }.toFun d) x -/ simp [lin, mul_sum, mul_assoc]⟩
  suffices v.1.1 ∈ LinearMap.range L by obtain ⟨c,hc⟩ := this; rw [← hc] at l; /-> c : ℕ → ℝ;  l : (↑N + 1) * (WW u u - 2 * WW u (L c) + WW (L c) (L c)) ≤ AH ⟨(u, d), ⋯⟩ ⟨(u, d), ⋯⟩;  hc : L c = (↑v).1 -/ exact ⟨c,l⟩
  have : ∀ e i j k, i+j+k+e < N → (fun x => mon i j k x*rg e x) ∈ LinearMap.range L := by
    intro e; induction e using Nat.strong_induction_on with | _ e ih => ?_
    --> e : ℕ;  ih : ∀ m < e, ∀ (i j k : ℕ), i + j + k + m < N → (fun x => mon i j k x * rg m x) ∈ L.range
    --> ⊢ ∀ (i j k : ℕ), i + j + k + e < N → (fun x => mon i j k x * rg e x) ∈ L.range
    intro i j k h
    --> i j k : ℕ;  h : i + j + k + e < N
    by_cases z : e < 2
    --> z : e < 2
    · obtain ⟨a,ha,q⟩ := cov i j k e z h
      --> a : ℕ;  ha : a < n;  q : b a = fun x => mon i j k x * rg e x
      exact ⟨fun t => if t = a then 1 else 0, by ext x; /-> x : Space  ⊢ L (fun t => if t = a then 1 else 0) x = mon i j k x * rg e x -/ simp [L, lin, ha, q]⟩
    --> z : ¬e < 2
    obtain ⟨e,rfl⟩ := Nat.exists_eq_add_of_le' (not_lt.1 z)
    --> ih : ∀ m < e + 2, ∀ (i j k : ℕ), i + j + k + m < N → (fun x => mon i j k x * rg m x) ∈ L.range
    --> h : i + j + k + (e + 2) < N;  z : ¬e + 2 < 2  ⊢ (fun x => mon i j k x * rg (e + 2) x) ∈ L.range
    have ih := ih e (by omega)
    --> ih : ∀ (i j k : ℕ), i + j + k + e < N → (fun x => mon i j k x * rg e x) ∈ L.range
    convert add_mem (add_mem (ih (i+2) j k (by omega)) (ih i (j+2) k (by omega))) (ih i j (k+2) (by omega)) using 1
    --> ⊢ … = ((fun x => mon (i + 2) j k x * rg e x) + fun x => mon i (j + 2) k x * rg e x) + fun x => mon i j (k + 2) x * rg e x
    ext x; simp only [Pi.add_apply, mon, rg, pow_add, nsq]; /-> x : Space  ⊢ x.ofLp 0 ^ i * x.ofLp 1 ^ j * x.ofLp 2 ^ k * (‖x‖ ^ e * (x.ofLp 0 ^ 2 + x.ofLp 1 ^ 2 + x.ofLp 2 ^ 2) * rexp (-hk * ‖x‖)) = x.ofLp 0 ^ i * x.ofLp 0 ^ 2 * x.ofLp 1 ^ j * x.ofLp 2 ^ k * (‖x‖ ^ e * rexp (-hk * ‖x‖)) + x.ofLp 0 ^ i * (x.ofLp 1 ^ j * x.ofLp 1 ^ 2) * x.ofLp 2 ^ k * (‖x‖ ^ e * rexp (-hk * ‖x‖)) + x.ofLp 0 ^ i * x.ofLp 1 ^ j * (x.ofLp 2 ^ k * x.ofLp 2 ^ 2) * (‖x‖ ^ e * rexp (-hk * ‖x‖)) -/ ring
  clear l
  induction hv using Submodule.span_induction with
  --> ⊢ (↑0).1 ∈ L.range
  | zero => exact zero_mem _
  --> cov : ∀ (i j k e : ℕ), e < 2 → i + j + k + e < N → ∃ a < n, b✝ a = fun x => mon i j k x * rg e x
  --> x y : ↥HH
  --> hx✝ : x ∈ Submodule.span ℝ ((fun p => bb p.1 p.2) '' {p | p.1 0 + p.1 1 + p.1 2 + p.2 < N})
  --> hy✝ : y ∈ Submodule.span ℝ ((fun p => bb p.1 p.2) '' {p | p.1 0 + p.1 1 + p.1 2 + p.2 < N})
  --> a : (↑x).1 ∈ L.range;  b : (↑y).1 ∈ L.range  ⊢ (↑(x + y)).1 ∈ L.range
  | add x y _ _ a b => exact add_mem a b
  --> c : ℝ;  x : ↥HH
  --> hx✝ : x ∈ Submodule.span ℝ ((fun p => bb p.1 p.2) '' {p | p.1 0 + p.1 1 + p.1 2 + p.2 < N})
  --> a : (↑x).1 ∈ L.range  ⊢ (↑(c • x)).1 ∈ L.range
  | smul c x _ a => exact Submodule.smul_mem _ c a
  --> x : ↥HH;  h : x ∈ (fun p => bb p.1 p.2) '' {p | p.1 0 + p.1 1 + p.1 2 + p.2 < N}  ⊢ (↑x).1 ∈ L.range
  | mem x h => obtain ⟨p,h,rfl⟩ := h; /-> p : (Fin 3 → ℕ) × ℕ;  h : p ∈ {p | p.1 0 + p.1 1 + p.1 2 + p.2 < N}  ⊢ (↑((fun p => bb p.1 p.2) p)).1 ∈ L.range -/ exact this _ _ _ _ h
end
noncomputable section
open MeasureTheory Finset Function Real Numerics
def G (g : ℕ → ℝ) (x : Space) := exp (-g 0*‖x‖^2+2*g 1*x 0+2*g 2*x 1+2*g 3*x 2+ -g 4)
class PosG (g : ℕ → ℝ) : Prop where p : 0 < g 0
instance (g h) [a : PosG g] [b : PosG h] : PosG (g+h) := ⟨add_pos a.p b.p⟩
lemma posp (x) : 0 < Numerics.pos x := by unfold Numerics.pos; split_ifs <;> simp_all
lemma Gmul (g h x) : G g x*G h x = G (g+h) x := by simp only [G, ← exp_add, Pi.add_apply]; congr 1; /-> ⊢ -g 0 * ‖x‖ ^ 2 + 2 * g 1 * x.ofLp 0 + 2 * g 2 * x.ofLp 1 + 2 * g 3 * x.ofLp 2 + -g 4 + (-h 0 * ‖x‖ ^ 2 + 2 * h 1 * x.ofLp 0 + 2 * h 2 * x.ofLp 1 + 2 * h 3 * x.ofLp 2 + -h 4) = -(g 0 + h 0) * ‖x‖ ^ 2 + 2 * (g 1 + h 1) * x.ofLp 0 + 2 * (g 2 + h 2) * x.ofLp 1 + 2 * (g 3 + h 3) * x.ofLp 2 + -(g 4 + h 4) -/ ring
lemma Ggp (e a b c x) : G (gp e a b c) x = exp (-e*‖x-!₂[a,b,c]‖^2) := by simp [G, nsq, gp]; /-> ⊢ -(e * (x.ofLp 0 ^ 2 + x.ofLp 1 ^ 2 + x.ofLp 2 ^ 2)) + 2 * (e * a) * x.ofLp 0 + 2 * (e * b) * x.ofLp 1 + 2 * (e * c) * x.ofLp 2 + -(e * (a * a + b * b + c * c)) = -(e * ((x.ofLp 0 - a) ^ 2 + (x.ofLp 1 - b) ^ 2 + (x.ofLp 2 - c) ^ 2)) -/ ring
lemma qb {p : ℝ} (h : 0 < p) (m t : ℝ) : -p*t^2+2*m*t ≤ m^2/p := by rw [le_div_iff₀ h]; nlinarith [sq_nonneg (p*t-m)]
lemma Nice.G (g) [h : PosG g] : Nice (G g) := by
  refine ⟨by unfold _root_.G; fun_prop, 2, two_pos, Real.exp ((|g 1|+|g 2|+|g 3|+1)^2/g 0-g 4), fun x => ?_⟩
  --> x : Space  ⊢ |_root_.G g x| ≤ rexp ((|g 1| + |g 2| + |g 3| + 1) ^ 2 / g 0 - g 4) * rexp (-2 * ‖x‖)
  rw [_root_.G, abs_exp, ← exp_add, exp_le_exp]
  --> ⊢ -g 0 * ‖x‖ ^ 2 + 2 * g 1 * x.ofLp 0 + 2 * g 2 * x.ofLp 1 + 2 * g 3 * x.ofLp 2 + -g 4 ≤ … - g 4 + -2 * ‖x‖
  have k (a : ℝ) (k) : a*x k ≤ |a| *‖x‖ := (le_abs_self _).trans (by rw [abs_mul]; gcongr; /-> a : ℝ;  k : Fin 3  ⊢ |x.ofLp k| ≤ ‖x‖ -/ exact PiLp.norm_apply_le x k)
  linarith [qb h.p (|g 1|+|g 2|+|g 3|+1) ‖x‖, k (g 1) 0, k (g 2) 1, k (g 3) 2]
macro_rules | `(tactic| nice1) => `(tactic| nap Nice.G)
lemma mom1 {p : ℝ} (h : 0 < p) (m : ℝ) (n : ℕ) : ∫ t : ℝ, t^n*exp (-p*t^2+2*m*t) = √(π/p)*exp (m^2/p)*mo n p m := by
  have n0 : Nice (fun t : ℝ => exp (-p*t^2+2*m*t)) := ⟨by fun_prop, 2, two_pos, exp ((|m|+1)^2/p), fun t => by
    --> t : ℝ  ⊢ |rexp (-p * t ^ 2 + 2 * m * t)| ≤ rexp ((|m| + 1) ^ 2 / p) * rexp (-2 * ‖t‖)
    rw [abs_exp, ← exp_add, exp_le_exp, norm_eq_abs]; have := qb h (|m|+1) |t|; rw [sq_abs] at this; /-> this : -p * t ^ 2 + 2 * (|m| + 1) * |t| ≤ (|m| + 1) ^ 2 / p  ⊢ -p * t ^ 2 + 2 * m * t ≤ (|m| + 1) ^ 2 / p + -2 * |t| -/ linarith [le_abs_self (m*t), abs_mul m t]⟩
  have s : Slow (fun t : ℝ => t) := .lin measurable_id fun _ => le_rfl
  have r (n : ℕ) : ∫ t : ℝ, n*(t^(n-1)*exp (-p*t^2+2*m*t))+2*m*(t^n*exp (-p*t^2+2*m*t))-2*p*(t^(n+1)*exp (-p*t^2+2*m*t)) = 0 := by
    refine integral_eq_zero_of_hasDerivAt_of_integrable (fun t => ?_) (Nice.int (by nice)) (n0.mulr (s.pow n)).int
    --> t : ℝ  ⊢ HasDerivAt (fun x => x ^ n * rexp (-p * x ^ 2 + 2 * m * x)) (… - …) t
    exact ((hasDerivAt_pow n t).fun_mul (((hasDerivAt_pow 2 t).const_mul (-p)).fun_add ((hasDerivAt_id' t).const_mul (2*m))).exp).congr_deriv (by simp; /-> ⊢ ↑n * t ^ (n - 1) * rexp (-(p * t ^ 2) + 2 * m * t) + t ^ n * (rexp (-(p * t ^ 2) + 2 * m * t) * (-(p * (2 * t)) + 2 * m)) = ↑n * (t ^ (n - 1) * rexp (-(p * t ^ 2) + 2 * m * t)) + 2 * m * (t ^ n * rexp (-(p * t ^ 2) + 2 * m * t)) - 2 * p * (t ^ (n + 1) * rexp (-(p * t ^ 2) + 2 * m * t)) -/ ring)
  ilin at r
  --> r : ∀ (n : ℕ), ((↑n * ∫ (a : ℝ), a ^ (n - 1) * rexp (-p * a ^ 2 + 2 * m * a)) + 2 * m * ∫ (a : ℝ), a ^ n * rexp (-p * a ^ 2 + 2 * m * a)) - 2 * p * ∫ (a : ℝ), a ^ (n + 1) * rexp (-p * a ^ 2 + 2 * m * a) = 0
  induction n using Nat.twoStepInduction with
  | zero =>
    --> ⊢ ∫ (t : ℝ), t ^ 0 * rexp (-p * t ^ 2 + 2 * m * t) = √(π / p) * rexp (m ^ 2 / p) * mo 0 p m
    rw [mo, ← integral_gaussian, ← integral_sub_right_eq_self (fun t : ℝ => exp (-p*t^2)) (m/p), ← integral_mul_const]
    --> ⊢ … = (∫ (a : ℝ), rexp (-p * (a - m / p) ^ 2) * rexp (m ^ 2 / p) ∂volume) * if 0 = 0 then 1 else if 0 = 1 then m / p else (m * mo (0 - 1) p m + ↑(0 - 1) / 2 * mo (0 - 2) p m) / p
    simp only [if_true, mul_one, pow_zero, one_mul, ← exp_add]; /-> ⊢ ∫ (t : ℝ), rexp (-p * t ^ 2 + 2 * m * t) = ∫ (a : ℝ), rexp (-p * (a - m / p) ^ 2 + m ^ 2 / p) ∂volume -/ exact icong fun t => by congr 1; field_simp; /-> t : ℝ  ⊢ p * t * (-(p * t) + 2 * m) = -(p * t - m) ^ 2 + m ^ 2 -/ ring
  | one =>
    --> ⊢ ∫ (t : ℝ), t ^ 1 * rexp (-p * t ^ 2 + 2 * m * t) = √(π / p) * rexp (m ^ 2 / p) * mo 1 p m
    have z : ∫ t : ℝ, t^0*exp (-p*t^2+2*m*t) = √(π/p)*exp (m^2/p) := by
      rw [← integral_gaussian, ← integral_sub_right_eq_self (fun t : ℝ => exp (-p*t^2)) (m/p), ← integral_mul_const]
      --> ⊢ … = ∫ (a : ℝ), rexp (-p * (a - m / p) ^ 2) * rexp (m ^ 2 / p) ∂volume
      simp only [pow_zero, one_mul, ← exp_add]; exact icong fun t => by congr 1; field_simp; ring
    have := r 0; rw [z] at this
    --> this : ↑0 * (√(π / p) * rexp (m ^ 2 / p)) + 2 * m * (√(π / p) * rexp (m ^ 2 / p)) - 2 * p * ∫ (a : ℝ), a ^ (0 + 1) * rexp (-p * a ^ 2 + 2 * m * a) = 0
    rw [mo, if_neg (by omega), if_pos rfl, ← mul_div_assoc, eq_div_iff h.ne']; push_cast at this; /-> this : 0 * (√(π / p) * rexp (m ^ 2 / p)) + … - 2 * p * ∫ (a : ℝ), a ^ 1 * rexp (-p * a ^ 2 + 2 * m * a) = 0  ⊢ (∫ (t : ℝ), t ^ 1 * rexp (-p * t ^ 2 + 2 * m * t)) * p = √(π / p) * rexp (m ^ 2 / p) * m -/ linarith
  | more n a b =>
    --> a : ∫ (t : ℝ), t ^ n * rexp (-p * t ^ 2 + 2 * m * t) = √(π / p) * rexp (m ^ 2 / p) * mo n p m
    --> b : ∫ (t : ℝ), t ^ (n + 1) * rexp (-p * t ^ 2 + 2 * m * t) = √(π / p) * rexp (m ^ 2 / p) * mo (n + 1) p m
    --> ⊢ ∫ (t : ℝ), t ^ (n + 2) * rexp (-p * t ^ 2 + 2 * m * t) = √(π / p) * rexp (m ^ 2 / p) * mo (n + 2) p m
    have := r (n+1); rw [Nat.add_sub_cancel, a, b] at this
    --> this : ↑(n + 1) * (√(π / p) * rexp (m ^ 2 / p) * mo n p m) + 2 * m * (√(π / p) * rexp (m ^ 2 / p) * mo (n + 1) p m) - 2 * p * ∫ (a : ℝ), a ^ (n + 1 + 1) * rexp (-p * a ^ 2 + 2 * m * a) = 0
    rw [mo, if_neg (by omega), if_neg (by omega), ← mul_div_assoc, eq_div_iff h.ne', Nat.add_sub_cancel, show n+2-1 = n+1 from rfl]; /-> ⊢ (∫ (t : ℝ), …) * p = √(π / p) * rexp (m ^ 2 / p) * (m * mo (n + 1) p m + ↑(n + 1) / 2 * mo n p m) -/ linarith
def GI (g : ℕ → ℝ) := gi (g 0) (g 1) (g 2) (g 3) (g 4)
def GM (i j k) (g : ℕ → ℝ) := mo3 i j k (g 0) (g 1) (g 2) (g 3)
lemma mom3 (g) [h : PosG g] (i j k) : ∫ x, mon i j k x*G g x = GI g*GM i j k g := by
  rw [← (PiLp.volume_preserving_toLp (Fin 3)).integral_comp (MeasurableEquiv.toLp 2 _).measurableEmbedding]
  --> ⊢ ∫ (x : Fin 3 → ℝ), mon i j k (WithLp.toLp 2 x) * G g (WithLp.toLp 2 x) ∂volume = GI g * GM i j k g
  have := integral_fintype_prod_volume_eq_prod (fun (a : Fin 3) (t : ℝ) => t^(![i,j,k] a)*exp (-g 0*t^2+2*g (a+1)*t))
  --> this : ∫ (x : Fin 3 → ℝ), ∏ i_1, x i_1 ^ ![i, j, k] i_1 * rexp (-g 0 * x i_1 ^ 2 + 2 * g (↑i_1 + 1) * x i_1) = ∏ i_1, ∫ (x : ℝ), x ^ ![i, j, k] i_1 * rexp (-g 0 * x ^ 2 + 2 * g (↑i_1 + 1) * x)
  simp only [mom1 h.p] at this
  --> this : … = ∏ x, √(π / g 0) * rexp (g (↑x + 1) ^ 2 / g 0) * mo (![i, j, k] x) (g 0) (g (↑x + 1))
  have := congrArg (exp (-g 4)*·) this
  --> this : rexp (-g 4) * … = rexp (-g 4) * …
  simp only [← integral_const_mul] at this
  --> this : ∫ (a : Fin 3 → ℝ), rexp (-g 4) * ∏ i_1, a i_1 ^ ![i, j, k] i_1 * rexp (-g 0 * a i_1 ^ 2 + 2 * g (↑i_1 + 1) * a i_1) = …
  refine (icong fun x => ?_).trans (this.trans ?_)
  --> x : Fin 3 → ℝ
  --> ⊢ … = rexp (-g 4) * ∏ i_1, x i_1 ^ ![i, j, k] i_1 * rexp (-g 0 * x i_1 ^ 2 + 2 * g (↑i_1 + 1) * x i_1)
  · simp only [G, nsq, mul_add]; simp [Fin.prod_univ_three, mon, exp_add]; /-> ⊢ x 0 ^ i * x 1 ^ j * x 2 ^ k * (rexp (-(g 0 * x 0 ^ 2)) * rexp (-(g 0 * x 1 ^ 2)) * rexp (-(g 0 * x 2 ^ 2)) * rexp (2 * g 1 * x 0) * rexp (2 * g 2 * x 1) * rexp (2 * g 3 * x 2) * rexp (-g 4)) = rexp (-g 4) * (x 0 ^ i * (rexp (-(g 0 * x 0 ^ 2)) * rexp (2 * g 1 * x 0)) * (x 1 ^ j * (rexp (-(g 0 * x 1 ^ 2)) * rexp (2 * g 2 * x 1))) * (x 2 ^ k * (rexp (-(g 0 * x 2 ^ 2)) * rexp (2 * g 3 * x 2)))) -/ ring
  --> ⊢ rexp (-g 4) * ∏ x, √(π / g 0) * rexp (g (↑x + 1) ^ 2 / g 0) * mo (![i, j, k] x) (g 0) (g (↑x + 1)) = GI g * GM i j k g
  · have e := sq_sqrt (div_pos pi_pos h.p).le
    --> e : √(π / g 0) ^ 2 = π / g 0
    simp only [GI, gi, g3, PI]; generalize √(π/g 0) = s at *; rw [← e]
    --> s : ℝ
    --> this✝ : ∫ (x : Fin 3 → ℝ), ∏ i_1, x i_1 ^ ![i, j, k] i_1 * rexp (-g 0 * x i_1 ^ 2 + 2 * g (↑i_1 + 1) * x i_1) = ∏ x, s * rexp (g (↑x + 1) ^ 2 / g 0) * mo (![i, j, k] x) (g 0) (g (↑x + 1))
    --> this : … = rexp (-g 4) * ∏ x, s * rexp (g (↑x + 1) ^ 2 / g 0) * …;  e : s ^ 2 = π / g 0
    --> ⊢ rexp (-g 4) * ∏ x, s * rexp (g (↑x + 1) ^ 2 / g 0) * … = s ^ 2 * s * rexp ((g 1 * g 1 + g 2 * g 2 + g 3 * g 3) / g 0 - g 4) * GM i j k g
    simp [Fin.prod_univ_three, GM, mo3, add_div, sub_eq_add_neg, exp_add, sq]; /-> ⊢ rexp (-g 4) * (s * rexp (g 1 * g 1 / g 0) * mo i (g 0) (g 1) * (s * rexp (g 2 * g 2 / g 0) * mo j (g 0) (g 2)) * (s * rexp (g 3 * g 3 / g 0) * mo k (g 0) (g 3))) = s * s * s * (rexp (g 1 * g 1 / g 0) * rexp (g 2 * g 2 / g 0) * rexp (g 3 * g 3 / g 0) * rexp (-g 4)) * (mo i (g 0) (g 1) * mo j (g 0) (g 2) * mo k (g 0) (g 3)) -/ ring
lemma iG (g) [PosG g] : ∫ x, G g x = GI g := by
  have z (p m) : mo 0 p m = 1 := by rw [mo]; /-> ⊢ (if 0 = 0 then 1 else if 0 = 1 then m / p else (m * mo (0 - 1) p m + ↑(0 - 1) / 2 * mo (0 - 2) p m) / p) = 1 -/ simp
  simpa [mon, GM, mo3, z] using mom3 g 0 0 0
lemma ipG (g h) [PosG g] [PosG h] : ip (G g) (G h) = GI (g+h) := by simp only [ip, Gmul, iG]
lemma iG3 (g h k) [PosG g] [PosG h] [PosG k] : ∫ x, G g x*G h x*G k x = GI (g+h+k) := by simp only [Gmul, iG]
def ga (k : ℝ) (x : Space) := exp (-k*‖x‖^2)
lemma gaG (k y x) : ga k (x-y) = G (gp k (y 0) (y 1) (y 2)) x := by simp [Ggp, ga, nsq]
lemma gas (k x y) : ga k (x-y) = ga k (y-x) := by simp only [ga, norm_sub_rev]
lemma gamul (k l x) : ga k x*ga l x = ga (k+l) x := by simp only [ga, ← exp_add]; congr 1; ring
lemma Nice.ga {k} (h : 0 < k) : Nice (ga k) := by
  convert @Nice.G (gp k 0 0 0) ⟨h⟩; ext x; /-> x : Space  ⊢ _root_.ga k x = _root_.G (gp k 0 0 0) x -/ simpa using gaG k 0 x
def cv (g : ℕ → ℝ) (k : ℝ) (t : ℕ) := if t = 4 then g 4-(g 1*g 1+g 2*g 2+g 3*g 3)/(g 0+k) else k/(g 0+k)*g t
lemma convG (g) [h : PosG g] {k} (hk : 0 < k) (y) : ∫ x, G g x*ga k (x-y) = g3 (g 0+k)*G (cv g k) y := by
  have : PosG (gp k (y 0) (y 1) (y 2)) := ⟨hk⟩
  have := h.p
  --> this : 0 < g 0
  simp only [gaG, Gmul, iG, GI, gi]; congr 1; unfold G; congr 1
  simp [gp, cv, nsq]; field_simp; /-> ⊢ (g 1 + k * y.ofLp 0) ^ 2 + (g 2 + k * y.ofLp 1) ^ 2 + (g 3 + k * y.ofLp 2) ^ 2 - (g 0 + k) * (g 4 + k * (y.ofLp 0 ^ 2 + y.ofLp 1 ^ 2 + y.ofLp 2 ^ 2)) = k * (-(g 0 * (y.ofLp 0 ^ 2 + y.ofLp 1 ^ 2 + y.ofLp 2 ^ 2)) + g 1 * y.ofLp 0 * 2 + g 2 * y.ofLp 1 * 2 + g 3 * y.ofLp 2 * 2) + (g 1 ^ 2 + g 2 ^ 2 + g 3 ^ 2 - (g 0 + k) * g 4) -/ ring
lemma convg {p k} (hp : 0 < p) (hk : 0 < k) (z y) : ∫ x, ga p (x-z)*ga k (x-y) = g3 (p+k)*exp (-red p k*‖y-z‖^2) := by
  simp only [gaG p]; rw [@convG _ ⟨hp⟩ _ hk]; congr 1; unfold G; congr 1
  --> ⊢ -cv (gp p (z.ofLp 0) (z.ofLp 1) (z.ofLp 2)) k 0 * ‖y‖ ^ 2 + 2 * cv (gp p (z.ofLp 0) (z.ofLp 1) (z.ofLp 2)) k 1 * y.ofLp 0 + 2 * cv (gp p (z.ofLp 0) (z.ofLp 1) (z.ofLp 2)) k 2 * y.ofLp 1 + 2 * cv (gp p (z.ofLp 0) (z.ofLp 1) (z.ofLp 2)) k 3 * y.ofLp 2 + -cv (gp p (z.ofLp 0) (z.ofLp 1) (z.ofLp 2)) k 4 = -red p k * ‖y - z‖ ^ 2
  simp [gp, cv, nsq, red]; field_simp; /-> ⊢ k * (-(y.ofLp 0 ^ 2 + y.ofLp 1 ^ 2 + y.ofLp 2 ^ 2) + y.ofLp 0 * 2 * z.ofLp 0 + y.ofLp 1 * 2 * z.ofLp 1 + y.ofLp 2 * 2 * z.ofLp 2) + (z.ofLp 0 ^ 2 + z.ofLp 1 ^ 2 + z.ofLp 2 ^ 2) * (p - (p + k)) = -(k * ((y.ofLp 0 - z.ofLp 0) ^ 2 + (y.ofLp 1 - z.ofLp 1) ^ 2 + (y.ofLp 2 - z.ofLp 2) ^ 2)) -/ ring
def EG (g h : ℕ → ℝ) (k) := ee (g 0) (g 1) (g 2) (g 3) (g 4) (h 0) (h 1) (h 2) (h 3) (h 4) k
def cnv (f K : Space → ℝ) (y : Space) := ∫ x, f x*K (x-y)
lemma Slow.cnv {f K} (h : Nice f) (k : Nice K) : Slow (cnv f K) := by
  obtain ⟨C,b⟩ := k.bd; have := h.m; have := k.m
  --> C : ℝ;  b : ∀ (x : Space), |K x| ≤ C;  this✝ : Measurable f;  this : Measurable K
  refine .of (Measurable.stronglyMeasurable (f := fun p : Space × Space => f p.2*K (p.2-p.1)) (by fun_prop)).integral_prod_right'.measurable _ fun y =>
    norm_integral_le_of_norm_le (f := fun x => f x*K (x-y)) (h.int.norm.mul_const C) (.of_forall fun x => by rw [norm_mul]; gcongr; /-> y x : Space  ⊢ ‖K (x - y)‖ ≤ C -/ exact b _)
macro_rules | `(tactic| nice1) => `(tactic| nap Slow.cnv)
def ER (f g K : Space → ℝ) := ∫ y, f y*cnv g K y
lemma ERG (g h) [a : PosG g] [b : PosG h] {k} (hk : 0 < k) : ER (G g) (G h) (ga k) = EG g h k := by
  have : PosG (cv h k) := ⟨by have := b.p; show 0 < k/(h 0+k)*h 0; /-> this : 0 < h 0 -/ positivity⟩
  simp only [ER, cnv, convG h hk, mul_left_comm (G g _), integral_const_mul, Gmul, iG]; /-> ⊢ g3 (h 0 + k) * GI (g + cv h k) = EG g h k -/ rfl
section
variable {f g K : Space → ℝ} {F : ℕ → Space → ℝ} {c v : ℕ → ℝ} {n : ℕ}
lemma cnv1 {y} (e : ∀ a, cnv (F a) K y = v a) (h : ∀ a, Nice (F a) := by nice) (k : Nice K := by nice) : cnv (lin n c F) K y = ∑ a ∈ range n, c a*v a := by
  simp only [← e, cnv, lin, sum_mul, mul_assoc]; /-> ⊢ ∫ (x : Space), ∑ x_1 ∈ range n, c x_1 * (F x_1 x * K (x - y)) = ∑ x ∈ range n, c x * ∫ (x_1 : Space), F x x_1 * K (x_1 - y) -/ ilin
lemma cnv2 {y} (e : ∀ a, cnv f (F a) y = v a) (h : ∀ a, Nice (F a) := by nice) (k : Nice f := by nice) : cnv f (lin n c F) y = ∑ a ∈ range n, c a*v a := ilc (F := fun a x => F a (x-y)) e
lemma ER1 (e : ∀ a, ER (F a) g K = v a) (h : ∀ a, Nice (F a) := by nice) (k : Nice K := by nice) (l : Nice g := by nice) : ER (lin n c F) g K = ∑ a ∈ range n, c a*v a := by
  simp only [← e, ER, lin, sum_mul, mul_assoc]; /-> ⊢ ∫ (y : Space), ∑ x ∈ range n, c x * (F x y * cnv g K y) = ∑ x ∈ range n, c x * ∫ (y : Space), F x y * cnv g K y -/ ilin
lemma ER2 (e : ∀ a, ER f (F a) K = v a) (h : ∀ a, Nice (F a) := by nice) (k : Nice K := by nice) (l : Nice f := by nice) : ER f (lin n c F) K = ∑ a ∈ range n, c a*v a := by
  simp only [ER, cnv1 (fun _ => rfl) h k]; /-> ⊢ ∫ (y : Space), f y * ∑ a ∈ range n, c a * cnv (F a) K y = ∑ a ∈ range n, c a * v a -/ exact ilc e
lemma ER3 (e : ∀ a, ER f g (F a) = v a) (h : ∀ a, Nice (F a) := by nice) (k : Nice g := by nice) (l : Nice f := by nice) : ER f g (lin n c F) = ∑ a ∈ range n, c a*v a := by
  simp only [ER, cnv2 (fun _ => rfl) h k]; /-> ⊢ ∫ (y : Space), f y * ∑ a ∈ range n, c a * cnv g (F a) y = ∑ a ∈ range n, c a * v a -/ exact ilc e
lemma linsq (x) : lin n c F x*lin n c F x = lin n c (fun s => lin (s+1) (fun t => tw s t*c t) fun t x => F s x*F t x) x := by
  unfold lin; induction n with
  --> ⊢ (∑ a ∈ range 0, c a * F a x) * ∑ a ∈ range 0, c a * F a x = ∑ a ∈ range 0, c a * (fun s x => ∑ a ∈ range (s + 1), (fun t => tw s t * c t) a * (fun t x => F s x * F t x) a x) a x
  | zero => simp
  | succ n ih =>
    --> ih : (∑ a ∈ range n, c a * F a x) * ∑ a ∈ range n, c a * F a x = ∑ a ∈ range n, c a * (fun s x => ∑ a ∈ range (s + 1), (fun t => tw s t * c t) a * (fun t x => F s x * F t x) a x) a x
    --> ⊢ (∑ a ∈ range (n + 1), c a * F a x) * ∑ a ∈ range (n + 1), c a * F a x = ∑ a ∈ range (n + 1), c a * (fun s x => ∑ a ∈ range (s + 1), (fun t => tw s t * c t) a * (fun t x => F s x * F t x) a x) a x
    have : ∑ t ∈ range n, tw n t*c t*(F n x*F t x) = 2*F n x*∑ t ∈ range n, c t*F t x := by
      rw [mul_sum]; /-> ⊢ ∑ t ∈ range n, tw n t * c t * (F n x * F t x) = ∑ i ∈ range n, 2 * F n x * (c i * F i x) -/ exact sum_congr rfl fun t h => by rw [tw, if_neg (mem_range.1 h).ne']; /-> t : ℕ;  h : t ∈ range n  ⊢ 2 * c t * (F n x * F t x) = 2 * F n x * (c t * F t x) -/ ring
    rw [sum_range_succ _ n, sum_range_succ _ n, ← ih]; dsimp only; rw [sum_range_succ _ n, this, tw, if_pos rfl]; /-> ⊢ (∑ x_1 ∈ range n, c x_1 * F x_1 x + c n * F n x) * (∑ x_1 ∈ range n, c x_1 * F x_1 x + c n * F n x) = (∑ a ∈ range n, c a * F a x) * ∑ a ∈ range n, c a * F a x + c n * (2 * F n x * ∑ t ∈ range n, c t * F t x + 1 * c n * (F n x * F n x)) -/ ring
lemma mullin : (fun x => f x*lin n c F x) = lin n c fun a x => f x*F a x := by ext x; simp only [lin, mul_sum]; /-> x : Space  ⊢ ∑ i ∈ range n, f x * (c i * F i x) = ∑ x_1 ∈ range n, c x_1 * (f x * F x_1 x) -/ sring
lemma linmul : (fun x => lin n c F x*f x) = lin n c fun a x => F a x*f x := by ext x; /-> x : Space  ⊢ lin n c F x * f x = lin n c (fun a x => F a x * f x) x -/ simp only [lin, sum_mul, mul_assoc]
end
def dG (g : ℕ → ℝ) (k : Fin 3) (x : Space) := G g x*(2*g (k+1)+ -2*g 0*x k)
def lap (g : ℕ → ℝ) (x : Space) := ∑ k ∈ range 3, ∑ n ∈ range 3, lc n (g 0) (g (k+1))*(mon (un k n 0) (un k n 1) (un k n 2) x*G g x)
lemma Nice.lap (g) [PosG g] : Nice (lap g) := by unfold _root_.lap; /-> ⊢ Nice fun x => ∑ k ∈ range 3, ∑ n ∈ range 3, lc n (g 0) (g (k + 1)) * (mon (un k n 0) (un k n 1) (un k n 2) x * _root_.G g x) -/ nice
lemma Nice.dG (g k) [PosG g] : Nice (dG g k) := by unfold _root_.dG; /-> ⊢ Nice fun x => _root_.G g x * (2 * g (↑k + 1) + -2 * g 0 * x.ofLp k) -/ nice
macro_rules | `(tactic| nice1) => `(tactic| first | nap Nice.lap | nap Nice.dG)
lemma H1.G (g) [PosG g] : H1 (G g) (dG g) := ⟨by nice, by nice, fun k x =>
  ((((((DA.nsq.cmul _).add ((DA.co 0).cmul _)).add ((DA.co 1).cmul _)).add ((DA.co 2).cmul _)).add (.const _)).comp (hasDerivAt_exp _)).eq (by
    --> ⊢ rexp (-g 0 * ‖x‖ ^ 2 + 2 * g 1 * x.ofLp 0 + 2 * g 2 * x.ofLp 1 + 2 * g 3 * x.ofLp 2 + -g 4) * ((((-g 0 * (2 * x.ofLp k) + 2 * g 1 * if 0 = k then 1 else 0) + 2 * g 2 * if 1 = k then 1 else 0) + 2 * g 3 * if 2 = k then 1 else 0) + 0) = dG g k x
    unfold dG _root_.G; congr 1; /-> ⊢ … + 0 = 2 * g (↑k + 1) + -2 * g 0 * x.ofLp k -/ fin_cases k <;> simp <;> ring)⟩
lemma H1.lin {F : ℕ → Space → ℝ} {D : ℕ → Fin 3 → Space → ℝ} (h : ∀ a, H1 (F a) (D a)) (n c) : H1 (lin n c F) fun k => lin n c (D · k) :=
  ⟨.lin fun a => (h a).n, fun k => .lin fun a => (h a).dn k, fun k x => HasDerivAt.fun_sum fun a _ => ((h a).d k x).cmul _⟩
lemma H1.sub {u v d e} (h : H1 u d) (l : H1 v e) : H1 (fun x => u x-v x) fun k x => d k x-e k x :=
  ⟨h.n.sub l.n, fun k => (h.dn k).sub (l.dn k), fun k x => HasDerivAt.sub (h.d k x) (l.d k x)⟩
lemma H1.sh {u d} (h : H1 u d) (z) : H1 (fun x => u (x+z)) fun k x => d k (x+z) :=
  ⟨h.n.sh z, fun k => (h.dn k).sh z, fun k x => by simpa only [DA, add_right_comm x z] using h.d k (x+z)⟩
lemma ipsh (u v : Space → ℝ) (z) : ip (fun x => u (x+z)) (fun x => v (x+z)) = ip u v := integral_add_right_eq_self (fun x => u x*v x) z
lemma KEsh (d : Fin 3 → Space → ℝ) (z) : KE (fun k x => d k (x+z)) = KE d := sum_congr rfl fun _ _ => ipsh ..
lemma ibpG {u d} (h : H1 u d) (g) [PosG g] : ∑ k, ip (d k) (dG g k) = -ip u (lap g) := by
  have := h.n; have := h.dn
  --> this✝ : Nice u;  this : ∀ (k : Fin 3), Nice (d k)
  have z (k : Fin 3) : ip (d k) (dG g k) = -∫ x, u x*∑ n ∈ range 3, lc n (g 0) (g (k+1))*(mon (un k n 0) (un k n 1) (un k n 2) x*G g x) := by
    rw [eq_neg_iff_add_eq_zero, ip, ← iadd (by nice) (by nice)]
    --> ⊢ ∫ (x : Space), d k x * dG g k x + … = 0
    refine divzero k (f := fun x => u x*dG g k x) (Nice.int (by nice)) (Nice.int (by nice)) fun x _ => (h.d k x).mul ?_
    --> x : Space;  x✝ : x ≠ 0  ⊢ DA k x (dG g k) (∑ n ∈ range 3, …)
    refine (((H1.G g).d k x).mul ((DA.const _).add ((DA.co k).cmul _))).eq ?_
    --> ⊢ dG g k x * (2 * g (↑k + 1) + -2 * g 0 * x.ofLp k) + G g x * (0 + -2 * g 0 * if k = k then 1 else 0) = ∑ n ∈ range 3, …
    fin_cases k <;> simp [sum_range_succ, lc, un, mon, dG] <;> ring
  simp only [z]; simp only [ip, lap, sum_neg_distrib]; rw [← isum (by nice)]
  --> ⊢ -∫ (x : Space), ∑ i, u x * ∑ x_1 ∈ range 3, lc x_1 (g 0) (g (↑i + 1)) * (mon (un (↑i) x_1 0) (un (↑i) x_1 1) (un (↑i) x_1 2) x * G g x) = -∫ (x : Space), u x * ∑ x_1 ∈ range 3, ∑ x_2 ∈ range 3, lc x_2 (g 0) (g (x_1 + 1)) * (mon (un x_1 x_2 0) (un x_1 x_2 1) (un x_1 x_2 2) x * G g x)
  congr 1; /-> ⊢ ∫ (x : Space), ∑ i, u x * ∑ x_1 ∈ range 3, lc x_1 (g 0) (g (↑i + 1)) * (mon (un (↑i) x_1 0) (un (↑i) x_1 1) (un (↑i) x_1 2) x * G g x) = ∫ (x : Space), u x * ∑ x_1 ∈ range 3, ∑ x_2 ∈ range 3, lc x_2 (g 0) (g (x_1 + 1)) * (mon (un x_1 x_2 0) (un x_1 x_2 1) (un x_1 x_2 2) x * G g x) -/ exact icong fun x => by rw [← mul_sum, sum_range]
lemma ibpL {u d} (h : H1 u d) (g : ℕ → ℕ → ℝ) [∀ a, PosG (g a)] (n c) :
    ∑ k, ip (d k) (lin n c fun a => dG (g a) k) = -ip u (lin n c fun a => lap (g a)) := by
  have := h.n; have := h.dn
  --> this✝ : Nice u;  this : ∀ (k : Fin 3), Nice (d k)
  simp (disch := nice) only [iplr]; rw [sum_comm]; /-> ⊢ ∑ y ∈ range n, ∑ x, c y * ip (d x) (dG (g y) x) = -∑ a ∈ range n, c a * ip u (lap (g a)) -/ simp only [← mul_sum, ibpG h, mul_neg, sum_neg_distrib]
lemma lapmon (g h) [PosG g] [PosG h] (a b c) : ∫ x, lap g x*(mon a b c x*G h x) =
    GI (g+h)*∑ k ∈ range 3, ∑ n ∈ range 3, lc n (g 0) (g (k+1))*GM (un k n 0+a) (un k n 1+b) (un k n 2+c) (g+h) := by
  have e (t : ℝ) (i j k x) : t*(mon i j k x*G g x)*(mon a b c x*G h x) = t*(mon (i+a) (j+b) (k+c) x*G (g+h) x) := by simp only [← Gmul, mon]; /-> ⊢ t * (x.ofLp 0 ^ i * x.ofLp 1 ^ j * x.ofLp 2 ^ k * G g x) * (x.ofLp 0 ^ a * x.ofLp 1 ^ b * x.ofLp 2 ^ c * G h x) = t * (x.ofLp 0 ^ (i + a) * x.ofLp 1 ^ (j + b) * x.ofLp 2 ^ (k + c) * (G g x * G h x)) -/ ring
  simp only [lap, sum_mul, e]; ilin; simp only [mom3, mul_sum]; /-> ⊢ ∑ x ∈ range 3, ∑ x_1 ∈ range 3, lc x_1 (g 0) (g (x + 1)) * (GI (g + h) * GM (un x x_1 0 + a) (un x x_1 1 + b) (un x x_1 2 + c) (g + h)) = ∑ x ∈ range 3, ∑ i ∈ range 3, GI (g + h) * (lc i (g 0) (g (x + 1)) * GM (un x i 0 + a) (un x i 1 + b) (un x i 2 + c) (g + h)) -/ sring
lemma lapG (g h) [PosG g] [PosG h] : ∫ x, lap g x*G h x =
    GI (g+h)*∑ k ∈ range 3, ∑ n ∈ range 3, lc n (g 0) (g (k+1))*GM (un k n 0) (un k n 1) (un k n 2) (g+h) := by
  simpa [mon] using lapmon g h 0 0 0
lemma rIe {k a : ℝ} (ha : 0 < a) (n) : ∫ r in Set.Ioi 0, r^n*exp (-a*r^2-k*r) = rI n k a := by
  have n0 : Nice (fun t : ℝ => exp (-a*t^2-k*t)) := ⟨by fun_prop, 2, two_pos, exp ((|k|/2+1)^2/a), fun t => by
    --> t : ℝ  ⊢ |rexp (-a * t ^ 2 - k * t)| ≤ rexp ((|k| / 2 + 1) ^ 2 / a) * rexp (-2 * ‖t‖)
    rw [abs_exp, ← exp_add, exp_le_exp, norm_eq_abs]; have := qb ha (|k|/2+1) |t|; rw [sq_abs] at this; /-> this : -a * t ^ 2 + 2 * (|k| / 2 + 1) * |t| ≤ (|k| / 2 + 1) ^ 2 / a  ⊢ -a * t ^ 2 - k * t ≤ (|k| / 2 + 1) ^ 2 / a + -2 * |t| -/ linarith [neg_abs_le (k*t), abs_mul k t]⟩
  have s : Slow (fun t : ℝ => t) := .lin measurable_id fun _ => le_rfl
  have i (n) := (n0.mulr (s.pow n)).int.restrict (s := Set.Ioi 0)
  --> i : ∀ (n : ℕ), Integrable (fun x => x ^ n * rexp (-a * x ^ 2 - k * x)) (volume.restrict (Set.Ioi 0))
  have r (n : ℕ) : (∫ r in Set.Ioi 0, r^(n+1)*exp (-a*r^2-k*r))*(2*a) = 0^n+n*(∫ r in Set.Ioi 0, r^(n-1)*exp (-a*r^2-k*r))-k*∫ r in Set.Ioi 0, r^n*exp (-a*r^2-k*r) := by
    have i1 := (i (n-1)).const_mul n; have i2 := (i n).const_mul k; have i3 := (i (n+1)).const_mul (2*a)
    --> i1 : Integrable (fun x => ↑n * (x ^ (n - 1) * rexp (-a * x ^ 2 - k * x))) (volume.restrict (Set.Ioi 0))
    --> i2 : Integrable (fun x => k * (x ^ n * rexp (-a * x ^ 2 - k * x))) (volume.restrict (Set.Ioi 0))
    --> i3 : Integrable (fun x => 2 * a * (x ^ (n + 1) * rexp (-a * x ^ 2 - k * x))) (volume.restrict (Set.Ioi 0))
    have d (t : ℝ) : HasDerivAt (fun r => r^n*exp (-a*r^2-k*r)) (n*(t^(n-1)*exp (-a*t^2-k*t))-k*(t^n*exp (-a*t^2-k*t))-2*a*(t^(n+1)*exp (-a*t^2-k*t))) t :=
      ((hasDerivAt_pow n t).fun_mul (((hasDerivAt_pow 2 t).const_mul (-a)).fun_sub ((hasDerivAt_id' t).const_mul k)).exp).congr_deriv (by simp; /-> t : ℝ  ⊢ ↑n * t ^ (n - 1) * rexp (-(a * t ^ 2) - k * t) + t ^ n * (rexp (-(a * t ^ 2) - k * t) * (-(a * (2 * t)) - k)) = ↑n * (t ^ (n - 1) * rexp (-(a * t ^ 2) - k * t)) - k * (t ^ n * rexp (-(a * t ^ 2) - k * t)) - 2 * a * (t ^ (n + 1) * rexp (-(a * t ^ 2) - k * t)) -/ ring)
    have := integral_Ioi_of_hasDerivAt_of_tendsto' (fun t _ => d t) ((i1.sub i2).sub i3) (tendsto_zero_of_hasDerivAt_of_integrableOn_Ioi (fun t _ => d t) ((i1.sub i2).sub i3) (i n))
    --> this : ∫ (x : ℝ) in Set.Ioi 0, ↑n * (x ^ (n - 1) * rexp (-a * x ^ 2 - k * x)) - k * (x ^ n * rexp (-a * x ^ 2 - k * x)) - 2 * a * (x ^ (n + 1) * rexp (-a * x ^ 2 - k * x)) = 0 - 0 ^ n * rexp (-a * 0 ^ 2 - k * 0)
    rw [integral_sub (by exact i1.sub i2) i3, integral_sub i1 i2, show -a*0^2-k*0 = 0 by ring, exp_zero] at this
    --> this : ((∫ (a_1 : ℝ) in Set.Ioi 0, ↑n * (a_1 ^ (n - 1) * rexp (-a * a_1 ^ 2 - k * a_1))) - ∫ (a_1 : ℝ) in Set.Ioi 0, k * (a_1 ^ n * rexp (-a * a_1 ^ 2 - k * a_1))) - ∫ (a_1 : ℝ) in Set.Ioi 0, 2 * a * (a_1 ^ (n + 1) * rexp (-a * a_1 ^ 2 - k * a_1)) = 0 - 0 ^ n * 1
    simp only [integral_const_mul] at this; /-> this : ((↑n * ∫ (a_1 : ℝ) in Set.Ioi 0, a_1 ^ (n - 1) * rexp (-a * a_1 ^ 2 - k * a_1)) - k * ∫ (a_1 : ℝ) in Set.Ioi 0, a_1 ^ n * rexp (-a * a_1 ^ 2 - k * a_1)) - 2 * a * ∫ (a_1 : ℝ) in Set.Ioi 0, a_1 ^ (n + 1) * rexp (-a * a_1 ^ 2 - k * a_1) = 0 - 0 ^ n * 1 -/ linarith
  have z : ∫ r in Set.Ioi 0, r^0*exp (-a*r^2-k*r) = ri0 k a := by
    obtain ⟨b,hb,rfl⟩ : ∃ b, 0 < b ∧ a = b^2 := ⟨√a, by positivity, (sq_sqrt ha.le).symm⟩
    --> ⊢ ∫ (r : ℝ) in Set.Ioi 0, r ^ 0 * rexp (-b ^ 2 * r ^ 2 - k * r) = ri0 k (b ^ 2)
    have g := integral_gaussian_Ioi 1
    --> g : ∫ (x : ℝ) in Set.Ioi 0, rexp (-1 * x ^ 2) = √(π / 1) / 2
    have j := integrable_exp_neg_mul_sq one_pos
    --> j : Integrable (fun x => rexp (-1 * x ^ 2)) volume
    simp only [neg_mul, one_mul, div_one] at g j
    --> g : ∫ (x : ℝ) in Set.Ioi 0, rexp (-x ^ 2) = √π / 2;  j : Integrable (fun x => rexp (-x ^ 2)) volume
    rw [← intervalIntegral.integral_interval_add_Ioi (b := k/(2*b)) j.integrableOn j.integrableOn] at g
    --> g : (∫ (x : ℝ) in 0..k / (2 * b), rexp (-x ^ 2)) + ∫ (x : ℝ) in Set.Ioi (k / (2 * b)), rexp (-x ^ 2) ∂volume = √π / 2
    have e := (measurePreserving_add_right volume (k/(2*b))).setIntegral_preimage_emb (measurableEmbedding_addRight _) (fun x => exp (-x^2)) (Set.Ioi (k/(2*b)))
    --> e : ∫ (x : ℝ) in (fun x => x + k / (2 * b)) ⁻¹' Set.Ioi (k / (2 * b)), rexp (-(x + k / (2 * b)) ^ 2) = ∫ (y : ℝ) in Set.Ioi (k / (2 * b)), rexp (-y ^ 2)
    rw [Set.preimage_add_const_Ioi, sub_self] at e
    --> e : ∫ (x : ℝ) in Set.Ioi 0, rexp (-(x + k / (2 * b)) ^ 2) = ∫ (y : ℝ) in Set.Ioi (k / (2 * b)), rexp (-y ^ 2)
    have f := integral_comp_mul_left_Ioi (fun x => exp (-(x+k/(2*b))^2)) 0 hb
    --> f : ∫ (x : ℝ) in Set.Ioi 0, rexp (-(b * x + k / (2 * b)) ^ 2) = b⁻¹ • ∫ (x : ℝ) in Set.Ioi (b * 0), rexp (-(x + k / (2 * b)) ^ 2)
    rw [mul_zero, e, eq_sub_of_add_eq' g] at f
    --> f : … = b⁻¹ • (√π / 2 - ∫ (x : ℝ) in 0..k / (2 * b), rexp (-x ^ 2))
    have q (r : ℝ) : r^0*exp (-b^2*r^2-k*r) = exp (k^2/(4*b^2))*exp (-(b*r+k/(2*b))^2) := by rw [pow_zero, one_mul, ← exp_add]; congr 1; field_simp; /-> ⊢ b ^ 2 * r * (-(b ^ 2 * r) - k) * 4 * 2 ^ 2 = k ^ 2 * 2 ^ 2 + -(4 * (b ^ 2 * r * 2 + k) ^ 2) -/ ring
    simp only [q, integral_const_mul, f, ri0, sqrt_sq hb.le, Numerics.erf, smul_eq_mul]; field_simp
  induction n using Nat.twoStepInduction with
  --> ⊢ ∫ (r : ℝ) in Set.Ioi 0, r ^ 0 * rexp (-a * r ^ 2 - k * r) = rI 0 k a
  | zero => rw [z, rI, if_pos rfl]
  --> ⊢ ∫ (r : ℝ) in Set.Ioi 0, r ^ 1 * rexp (-a * r ^ 2 - k * r) = rI 1 k a
  | one => rw [rI, if_neg (by omega), if_pos rfl, eq_div_iff (by positivity), r 0, z]; /-> ⊢ 0 ^ 0 + ↑0 * ri0 k a - k * ri0 k a = 1 - k * ri0 k a -/ simp
  --> ha : 0 < a✝;  n0 : Nice fun t => rexp (-a✝ * t ^ 2 - k * t)
  --> i : ∀ (n : ℕ), Integrable (fun x => x ^ n * rexp (-a✝ * x ^ 2 - k * x)) (volume.restrict (Set.Ioi 0))
  --> r : ∀ (n : ℕ), (∫ (r : ℝ) in Set.Ioi 0, r ^ (n + 1) * rexp (-a✝ * r ^ 2 - k * r)) * (2 * a✝) = (0 ^ n + ↑n * ∫ (r : ℝ) in Set.Ioi 0, r ^ (n - 1) * rexp (-a✝ * r ^ 2 - k * r)) - k * ∫ (r : ℝ) in Set.Ioi 0, r ^ n * rexp (-a✝ * r ^ 2 - k * r)
  --> z : ∫ (r : ℝ) in Set.Ioi 0, r ^ 0 * rexp (-a✝ * r ^ 2 - k * r) = ri0 k a✝
  --> a : ∫ (r : ℝ) in Set.Ioi 0, r ^ n * rexp (-a✝ * r ^ 2 - k * r) = rI n k a✝
  --> b : ∫ (r : ℝ) in Set.Ioi 0, r ^ (n + 1) * rexp (-a✝ * r ^ 2 - k * r) = rI (n + 1) k a✝
  --> ⊢ ∫ (r : ℝ) in Set.Ioi 0, r ^ (n + 2) * rexp (-a✝ * r ^ 2 - k * r) = rI (n + 2) k a✝
  | more n a b => rw [rI, if_neg (by omega), if_neg (by omega), eq_div_iff (by positivity), r (n+1), Nat.add_sub_cancel, a, b]; /-> ⊢ 0 ^ (n + 1) + ↑(n + 1) * rI n k a✝ - k * rI (n + 1) k a✝ = ↑(n + 2 - 1) * rI (n + 2 - 2) k a✝ - k * rI (n + 2 - 1) k a✝ -/ simp
lemma rEe (n) : ∫ r in Set.Ioi 0, r^n*exp (-(2*hk*r)) = rE n := by
  have := integral_rpow_mul_exp_neg_mul_Ioi (a := n+1) (by positivity) (mul_pos two_pos hkp)
  --> this : ∫ (t : ℝ) in Set.Ioi 0, t ^ (↑n + 1 - 1) * rexp (-(2 * hk * t)) = (1 / (2 * hk)) ^ (↑n + 1) * Gamma (↑n + 1)
  rw [add_sub_cancel_right, Real.Gamma_nat_eq_factorial, ← Nat.cast_succ] at this
  --> this : ∫ (t : ℝ) in Set.Ioi 0, t ^ ↑n * rexp (-(2 * hk * t)) = (1 / (2 * hk)) ^ ↑n.succ * ↑n.factorial
  simp only [rpow_natCast] at this; /-> this : ∫ (t : ℝ) in Set.Ioi 0, t ^ n * rexp (-(2 * hk * t)) = (1 / (2 * hk)) ^ n.succ * ↑n.factorial -/ rw [this, rE, one_div, inv_pow, inv_mul_eq_div]
lemma polar (i j k) (f : ℝ → ℝ) : ∫ x, mon i j k x*f ‖x‖ = ang i j k*∫ r in Set.Ioi 0, r^(i+j+k+2)*f r := by
  have : ∃ c, ∀ f : ℝ → ℝ, ∫ x, mon i j k x*f ‖x‖ = c*∫ r in Set.Ioi 0, r^(i+j+k+2)*f r := by
    refine ⟨∫ x, mon i j k x.1 ∂(volume : Measure Space).toSphere, fun f => ?_⟩
    --> ⊢ ∫ (x : Space), mon i j k x * f ‖x‖ = (∫ (x : ↑(Metric.sphere 0 1)), mon i j k ↑x ∂volume.toSphere) * …
    have := (volume : Measure Space).measurePreserving_homeomorphUnitSphereProd.integral_comp (Homeomorph.measurableEmbedding _) (fun p => mon i j k p.1.1*(p.2.1^(i+j+k)*f p.2.1))
    --> this : ∫ (x : ↑{0}ᶜ), mon i j k ↑((homeomorphUnitSphereProd Space) x).1 * (↑((homeomorphUnitSphereProd Space) x).2 ^ (i + j + k) * f ↑((homeomorphUnitSphereProd Space) x).2) ∂Measure.comap Subtype.val volume = ∫ (y : ↑(Metric.sphere 0 1) × ↑(Set.Ioi 0)), mon i j k ↑y.1 * (↑y.2 ^ (i + j + k) * f ↑y.2) ∂volume.toSphere.prod (Measure.volumeIoiPow (Module.finrank ℝ Space - 1))
    rw [integral_prod_mul (fun x : Metric.sphere (0:Space) 1 => mon i j k x.1) (fun r : Set.Ioi (0:ℝ) => r.1^(i+j+k)*f r.1)] at this
    --> this : … = (∫ (x : ↑(Metric.sphere 0 1)), mon i j k ↑x ∂volume.toSphere) * ∫ (y : ↑(Set.Ioi 0)), ↑y ^ (i + j + k) * f ↑y ∂Measure.volumeIoiPow (Module.finrank ℝ Space - 1)
    refine Eq.trans ?_ (this.trans ?_)
    --> ⊢ ∫ (x : Space), mon i j k x * f ‖x‖ = ∫ (x : ↑{0}ᶜ), mon i j k ↑((homeomorphUnitSphereProd Space) x).1 * (↑((homeomorphUnitSphereProd Space) x).2 ^ (i + j + k) * f ↑((homeomorphUnitSphereProd Space) x).2) ∂Measure.comap Subtype.val volume
    · trans ∫ x : ({0}ᶜ : Set Space), mon i j k x.1*f ‖x.1‖ ∂((volume : Measure Space).comap Subtype.val)
      --> ⊢ ∫ (x : Space), mon i j k x * f ‖x‖ = ∫ (x : ↑{0}ᶜ), mon i j k ↑x * f ‖↑x‖ ∂Measure.comap Subtype.val volume
      · rw [integral_subtype_comap (measurableSet_singleton _).compl fun x => mon i j k x*f ‖x‖, restrict_compl_singleton]
      --> ⊢ ∫ (x : ↑{0}ᶜ), mon i j k ↑x * f ‖↑x‖ ∂Measure.comap Subtype.val volume = …
      congr 1; ext x
      --> x : ↑{0}ᶜ  ⊢ mon i j k ↑x * f ‖↑x‖ = …
      have p : 0 < ‖x.1‖ := norm_pos_iff.2 x.2
      simp [mon, mul_pow, pow_add]; /-> ⊢ (↑x).ofLp 0 ^ i * (↑x).ofLp 1 ^ j * (↑x).ofLp 2 ^ k * f ‖↑x‖ = (‖↑x‖ ^ i)⁻¹ * (↑x).ofLp 0 ^ i * ((‖↑x‖ ^ j)⁻¹ * (↑x).ofLp 1 ^ j) * ((‖↑x‖ ^ k)⁻¹ * (↑x).ofLp 2 ^ k) * (‖↑x‖ ^ i * ‖↑x‖ ^ j * ‖↑x‖ ^ k * f ‖↑x‖) -/ field_simp
    --> ⊢ … * ∫ (y : ↑(Set.Ioi 0)), ↑y ^ (i + j + k) * f ↑y ∂Measure.volumeIoiPow (Module.finrank ℝ Space - 1) = (∫ (x : ↑(Metric.sphere 0 1)), mon i j k ↑x ∂volume.toSphere) * …
    · congr 1
      --> ⊢ ∫ (y : ↑(Set.Ioi 0)), ↑y ^ (i + j + k) * f ↑y ∂Measure.volumeIoiPow (Module.finrank ℝ Space - 1) = ∫ (r : ℝ) in Set.Ioi 0, r ^ (i + j + k + 2) * f r
      simp only [Measure.volumeIoiPow, ENNReal.ofReal, finrank_euclideanSpace_fin]
      --> ⊢ (∫ (y : ↑(Set.Ioi 0)), ↑y ^ (i + j + k) * f ↑y ∂(Measure.comap Subtype.val volume).withDensity fun r => ↑(↑r ^ (3 - 1)).toNNReal) = …
      rw [integral_withDensity_eq_integral_smul (by fun_prop), integral_subtype_comap measurableSet_Ioi fun a : ℝ => Real.toNNReal (a^(3-1))•(a^(i+j+k)*f a)]
      --> ⊢ ∫ (x : ℝ) in Set.Ioi 0, (x ^ (3 - 1)).toNNReal • (x ^ (i + j + k) * f x) ∂volume = …
      refine setIntegral_congr_fun measurableSet_Ioi fun x hx => ?_
      --> x : ℝ;  hx : x ∈ Set.Ioi 0
      --> ⊢ (x ^ (3 - 1)).toNNReal • (x ^ (i + j + k) * f x) = x ^ (i + j + k + 2) * f x
      simp only [NNReal.smul_def]; rw [Real.coe_toNNReal _ (pow_nonneg hx.out.le _)]; simp; /-> ⊢ x ^ 2 * (x ^ (i + j + k) * f x) = x ^ (i + j + k + 2) * f x -/ ring
  obtain ⟨c,h⟩ := this
  --> c : ℝ
  --> h : ∀ (f : ℝ → ℝ), ∫ (x : Space), mon i j k x * f ‖x‖ = c * ∫ (r : ℝ) in Set.Ioi 0, r ^ (i + j + k + 2) * f r
  rw [h]; congr 1
  --> ⊢ c = ang i j k
  have a := h fun r => exp (-1*r^2-0*r)
  --> a : ∫ (x : Space), mon i j k x * rexp (-1 * ‖x‖ ^ 2 - 0 * ‖x‖) = c * ∫ (r : ℝ) in Set.Ioi 0, r ^ (i + j + k + 2) * rexp (-1 * r ^ 2 - 0 * r)
  have b := @mom3 (gp 1 0 0 0) ⟨one_pos⟩ i j k
  --> b : ∫ (x : Space), mon i j k x * G (gp 1 0 0 0) x = GI (gp 1 0 0 0) * GM i j k (gp 1 0 0 0)
  have p : 0 < rI (i+j+k+2) 0 1 := by
    rw [← rIe one_pos]; generalize i+j+k+2 = n
    --> n : ℕ  ⊢ 0 < ∫ (r : ℝ) in Set.Ioi 0, r ^ n * rexp (-1 * r ^ 2 - 0 * r)
    have := integral_rpow_mul_exp_neg_rpow (p := 2) (q := n) two_pos (by linarith [n.cast_nonneg (α := ℝ)])
    --> this : ∫ (x : ℝ) in Set.Ioi 0, x ^ ↑n * rexp (-x ^ 2) = 1 / 2 * Gamma ((↑n + 1) / 2)
    simp at this ⊢; rw [this]; /-> this : ∫ (x : ℝ) in Set.Ioi 0, x ^ n * rexp (-x ^ 2) = 2⁻¹ * Gamma ((↑n + 1) / 2)  ⊢ 0 < 2⁻¹ * Gamma ((↑n + 1) / 2) -/ positivity
  rw [rIe one_pos] at a
  --> a : ∫ (x : Space), mon i j k x * rexp (-1 * ‖x‖ ^ 2 - 0 * ‖x‖) = c * rI (i + j + k + 2) 0 1
  rw [ang, eq_div_iff p.ne', ← a]; /-> ⊢ ∫ (x : Space), mon i j k x * rexp (-1 * ‖x‖ ^ 2 - 0 * ‖x‖) = g3 1 * mo3 i j k 1 0 0 0 -/ simpa [G, gp, GI, GM, gi] using b
lemma etay (N : ℕ) : ∀ s : ℝ, 0 ≤ s → |exp (-s)-∑ n ∈ range N, (-s)^n/n.factorial| ≤ s^N/N.factorial := …  -- left out, as it's proved elsewhere
structure Tay (f : ℝ → ℝ) (m b : ℝ → ℕ → ℝ) : Prop where
  h : ∀ x N s, 0 ≤ s → |f (x+s)-∑ n ∈ range N, m x n*((-s)^n/n.factorial)| ≤ b x N*(s^N/N.factorial)
lemma Tay.exp (a) (h : 0 < a) : Tay (fun t => exp (-a*t)) (fun x n => tm n a x) (fun x n => tm n a x) := ⟨fun x N s hs => by
  --> ⊢ |rexp (-a * (x + s)) - ∑ n ∈ range N, tm n a x * ((-s) ^ n / ↑n.factorial)| ≤ tm N a x * (s ^ N / ↑N.factorial)
  have := mul_le_mul_of_nonneg_left (etay N (a*s) (by positivity)) (abs_nonneg (Real.exp (-a*x)))
  --> this : |rexp (-a * x)| * |rexp (-(a * s)) - ∑ n ∈ range N, (-(a * s)) ^ n / ↑n.factorial| ≤ |rexp (-a * x)| * ((a * s) ^ N / ↑N.factorial)
  rw [← abs_mul, abs_exp, mul_sub, ← exp_add, mul_sum] at this
  --> this : |rexp (-a * x + -(a * s)) - ∑ i ∈ range N, rexp (-a * x) * ((-(a * s)) ^ i / ↑i.factorial)| ≤ rexp (-a * x) * ((a * s) ^ N / ↑N.factorial)
  refine le_trans (le_of_eq ?_) (this.trans (le_of_eq (by unfold tm; /-> ⊢ rexp (-a * x) * ((a * s) ^ N / ↑N.factorial) = a ^ N * rexp (-a * x) * (s ^ N / ↑N.factorial) -/ ring)))
  --> ⊢ … = |rexp (-a * x + -(a * s)) - ∑ i ∈ range N, rexp (-a * x) * ((-(a * s)) ^ i / ↑i.factorial)|
  congr 2; ring_nf; unfold tm; /-> ⊢ ∑ n ∈ range N, a ^ n * rexp (-a * x) * ((-s) ^ n / ↑n.factorial) = … -/ sring⟩
lemma Tay.mul {f m b} (c : ℝ) (h : Tay f m b) : Tay (fun t => c*f t) (fun x n => c*m x n) (fun x n => |c| *b x n) := ⟨fun x N s hs => by
  --> ⊢ |c * f (x + s) - ∑ n ∈ range N, c * m x n * ((-s) ^ n / ↑n.factorial)| ≤ |c| * b x N * (s ^ N / ↑N.factorial)
  simp only [mul_assoc, ← mul_sum, ← mul_sub, abs_mul]; /-> ⊢ |c| * |f (x + s) - ∑ i ∈ range N, m x i * ((-s) ^ i / ↑i.factorial)| ≤ |c| * (b x N * (s ^ N / ↑N.factorial)) -/ exact mul_le_mul_of_nonneg_left (h.h x N s hs) (abs_nonneg _)⟩
lemma Tay.sum {f : ℕ → ℝ → ℝ} {m b : ℕ → ℝ → ℕ → ℝ} (K) (c : ℕ → ℝ) (h : ∀ k, Tay (f k) (m k) (b k)) :
    Tay (fun t => ∑ k ∈ range K, c k*f k t) (fun x n => ∑ k ∈ range K, c k*m k x n) (fun x n => ∑ k ∈ range K, |c k| *b k x n) := ⟨fun x N s hs => by
  --> ⊢ |∑ k ∈ range K, c k * f k (x + s) - ∑ n ∈ range N, (∑ k ∈ range K, c k * m k x n) * ((-s) ^ n / ↑n.factorial)| ≤ (∑ k ∈ range K, |c k| * b k x N) * (s ^ N / ↑N.factorial)
  simp only [sum_mul]; rw [sum_comm, ← sum_sub_distrib]
  --> ⊢ |∑ x_1 ∈ range K, (c x_1 * f x_1 (x + s) - ∑ x_2 ∈ range N, c x_1 * m x_1 x x_2 * ((-s) ^ x_2 / ↑x_2.factorial))| ≤ ∑ i ∈ range K, |c i| * b i x N * (s ^ N / ↑N.factorial)
  exact (abs_sum_le_sum_abs _ _).trans (sum_le_sum fun k _ => ((h k).mul _).h x N s hs)⟩
lemma cell (k : ℕ → ℝ) (r : ℝ) (h : k 0 ≤ r) (n) : k n ≤ r ∨ ∃ i < n, k i ≤ r ∧ r ≤ k (i+1) := by
  induction n with
  | zero => exact .inl h
  | succ n ih =>
    rcases ih with a | ⟨i,a,b⟩
    · exact (le_total _ _).imp id fun b => ⟨n,by omega,a,b⟩
    · exact .inr ⟨i,by omega,b⟩
def tv (w : ℕ) (m : ℝ → ℕ → ℝ) (i e : ℕ) : ℝ := if i < NC w then m (kn w i^2) 0-e*kh w i*m (kn w i^2) 1 else 0
def ter (w : ℕ) (m b : ℝ → ℕ → ℝ) (i : ℕ) : ℝ := if i < NC w then ∑ n ∈ range 8, |m (kn w i^2) (n+2)| *(kh w i^(n+2)/(n+2).factorial)+|b (kn w i^2) 10| *(kh w i^10/Nat.factorial 10) else b (kn w i^2) 0
lemma knn (w i) : 0 ≤ kn w i := by unfold kn; split_ifs; rfl; /-> h✝ : ¬i = 0  ⊢ 0 ≤ pos (knd w i) -/ exact (posp _).le
lemma encl (w) {r : ℝ} (hr : 0 ≤ r) : ∃ i < NC w+1, (i < NC w → kn w i ≤ r ∧ r ≤ kn w (i+1)) ∧ ∃ p : ℝ, 0 ≤ p ∧ 0 ≤ 1-p ∧
    ∀ {f m b}, Tay f m b → |f (r^2)-((1-p)*tv w m i 0+p*tv w m i 1)| ≤ ter w m b i := by
  rcases cell (kn w) r (by simpa [kn]) (NC w) with a | ⟨i,hi,a,c⟩
  --> a : kn w (NC w) ≤ r
  · refine ⟨NC w,by omega,by simp,0,le_rfl,by simp,fun h => ?_⟩
    --> f✝ : ℝ → ℝ;  m✝ b✝ : ℝ → ℕ → ℝ;  h : Tay f✝ m✝ b✝
    --> ⊢ |f✝ (r ^ 2) - ((1 - 0) * tv w m✝ (NC w) 0 + 0 * tv w m✝ (NC w) 1)| ≤ ter w m✝ b✝ (NC w)
    have := h.h (kn w (NC w)^2) 0 (r^2-kn w (NC w)^2) (by nlinarith [knn w (NC w)])
    --> this : |f✝ (kn w (NC w) ^ 2 + (r ^ 2 - kn w (NC w) ^ 2)) - ∑ n ∈ range 0, m✝ (kn w (NC w) ^ 2) n * ((-(r ^ 2 - kn w (NC w) ^ 2)) ^ n / ↑n.factorial)| ≤ b✝ (kn w (NC w) ^ 2) 0 * ((r ^ 2 - kn w (NC w) ^ 2) ^ 0 / ↑(Nat.factorial 0))
    rw [add_sub_cancel] at this; /-> this : |f✝ (r ^ 2) - …| ≤ … -/ simpa [tv, ter] using this
  --> i : ℕ;  hi : i < NC w;  a : kn w i ≤ r;  c : r ≤ kn w (i + 1)
  have s0 : 0 ≤ r^2-kn w i^2 := by nlinarith [knn w i]
  have s1 : r^2-kn w i^2 ≤ kh w i := by unfold kh; /-> ⊢ r ^ 2 - kn w i ^ 2 ≤ kn w (i + 1) ^ 2 - kn w i ^ 2 -/ nlinarith
  refine ⟨i,by omega,fun _ => ⟨a,c⟩,_,div_nonneg s0 (s0.trans s1),sub_nonneg.2 (div_le_one_of_le₀ s1 (s0.trans s1)),fun {f m b} h => ?_⟩
  --> f : ℝ → ℝ;  m b : ℝ → ℕ → ℝ;  h : Tay f m b
  --> ⊢ |f (r ^ 2) - ((1 - (r ^ 2 - kn w i ^ 2) / kh w i) * tv w m i 0 + (r ^ 2 - kn w i ^ 2) / kh w i * tv w m i 1)| ≤ ter w m b i
  have h := h.h (kn w i^2) 10 _ s0
  --> h : |f (kn w i ^ 2 + (r ^ 2 - kn w i ^ 2)) - ∑ n ∈ range 10, m (kn w i ^ 2) n * ((-(r ^ 2 - kn w i ^ 2)) ^ n / ↑n.factorial)| ≤ b (kn w i ^ 2) 10 * ((r ^ 2 - kn w i ^ 2) ^ 10 / ↑(Nat.factorial 10))
  rw [add_sub_cancel, sum_range_succ', sum_range_succ'] at h
  --> h : |f (r ^ 2) - (∑ k ∈ range 8, m (kn w i ^ 2) (k + 1 + 1) * ((-(r ^ 2 - kn w i ^ 2)) ^ (k + 1 + 1) / ↑(k + 1 + 1).factorial) + m (kn w i ^ 2) (0 + 1) * ((-(r ^ 2 - kn w i ^ 2)) ^ (0 + 1) / ↑(0 + 1).factorial) + m (kn w i ^ 2) 0 * ((-(r ^ 2 - kn w i ^ 2)) ^ 0 / ↑(Nat.factorial 0)))| ≤ …
  simp only [tv, ter, if_pos hi]
  --> ⊢ |f (r ^ 2) - ((1 - (r ^ 2 - kn w i ^ 2) / kh w i) * (m (kn w i ^ 2) 0 - ↑0 * kh w i * m (kn w i ^ 2) 1) + (r ^ 2 - kn w i ^ 2) / kh w i * (m (kn w i ^ 2) 0 - ↑1 * kh w i * m (kn w i ^ 2) 1))| ≤ ∑ n ∈ range 8, |m (kn w i ^ 2) (n + 2)| * (kh w i ^ (n + 2) / ↑(n + 2).factorial) + |b (kn w i ^ 2) 10| * (kh w i ^ 10 / ↑(Nat.factorial 10))
  generalize r^2-kn w i^2 = s at *; generalize kn w i^2 = x at *
  --> s : ℝ;  s0 : 0 ≤ s;  s1 : s ≤ kh w i;  x : ℝ
  --> h : |f (r ^ 2) - (∑ k ∈ range 8, m x (k + 1 + 1) * ((-s) ^ (k + 1 + 1) / ↑(k + 1 + 1).factorial) + m x (0 + 1) * ((-s) ^ (0 + 1) / ↑(0 + 1).factorial) + m x 0 * ((-s) ^ 0 / ↑(Nat.factorial 0)))| ≤ b x 10 * (s ^ 10 / ↑(Nat.factorial 10))
  --> ⊢ |f (r ^ 2) - ((1 - s / kh w i) * (m x 0 - ↑0 * kh w i * m x 1) + s / kh w i * (m x 0 - ↑1 * kh w i * m x 1))| ≤ ∑ n ∈ range 8, |m x (n + 2)| * … + |b x 10| * (kh w i ^ 10 / ↑(Nat.factorial 10))
  have e : s/kh w i*kh w i = s := div_mul_cancel_of_imp fun z => by linarith
  refine le_trans (le_of_eq ?_) ((abs_add_le _ _).trans (add_le_add (abs_sum_le_sum_abs (fun n => m x (n+1+1)*((-s)^(n+1+1)/(n+1+1).factorial)) (range 8)) h) |>.trans ?_)
  --> ⊢ … = |∑ i ∈ range 8, m x (i + 1 + 1) * ((-s) ^ (i + 1 + 1) / ↑(i + 1 + 1).factorial) + (f (r ^ 2) - (∑ k ∈ range 8, m x (k + 1 + 1) * ((-s) ^ (k + 1 + 1) / ↑(k + 1 + 1).factorial) + m x (0 + 1) * ((-s) ^ (0 + 1) / ↑(0 + 1).factorial) + m x 0 * ((-s) ^ 0 / ↑(Nat.factorial 0))))|
  · congr 1; norm_num; /-> ⊢ f (r ^ 2) - ((1 - s / kh w i) * m x 0 + s / kh w i * (m x 0 - kh w i * m x 1)) = … + (f (r ^ 2) - (∑ i ∈ range 8, m x (i + 1 + 1) * ((-s) ^ (i + 1 + 1) / ↑(i + 1 + 1).factorial) + -(m x 1 * s) + m x 0)) -/ linear_combination m x 1*e
  --> ⊢ ∑ i ∈ range 8, |m x (i + 1 + 1) * ((-s) ^ (i + 1 + 1) / ↑(i + 1 + 1).factorial)| + b x 10 * (s ^ 10 / ↑(Nat.factorial 10)) ≤ …
  · simp only [abs_mul, abs_div, abs_pow, abs_neg, abs_of_nonneg s0, Nat.abs_cast]; gcongr; /-> ⊢ b x 10 ≤ |b x 10| -/ exact le_abs_self _
def NF (f : ℕ) := lin (nl f) (nw f) fun k => ga (Numerics.ne f k)
lemma radck {f s A B C} (h : 0 ≤ B ∧ 0 ≤ A+B/rk 0 ∧ ∑ k ∈ range (nl f), max (s*nw f k) 0 ≤ (A+B/rk 0)/rk 0+C ∧
    ∑ k ∈ range (nl f), max (rt f s k NR) 0 ≤ min (A/rk NR) 0+C ∧
    ∀ i < NR, ∑ k ∈ range (nl f), max (rt f s k i) (rt f s k (i+1)) ≤ min (A/rk i) (A/rk (i+1))+B/rk (i+1)^2+C) {x : Space} (hx : x ≠ 0) :
    s*NF f x ≤ A/‖x‖+B/‖x‖^2+C := by
  obtain ⟨hB,h0,h1,h2,h3⟩ := h
  --> hB : 0 ≤ B;  h0 : 0 ≤ A + B / rk 0
  --> h1 : ∑ k ∈ range (nl f), max (s * nw f k) 0 ≤ (A + B / rk 0) / rk 0 + C
  --> h2 : ∑ k ∈ range (nl f), max (rt f s k NR) 0 ≤ min (A / rk NR) 0 + C
  --> h3 : ∀ i < NR, ∑ k ∈ range (nl f), max (rt f s k i) (rt f s k (i + 1)) ≤ min (A / rk i) (A / rk (i + 1)) + B / rk (i + 1) ^ 2 + C
  have p := norm_pos_iff.2 hx
  --> p : 0 < ‖x‖
  have q (i) : 0 < rk i := exp_pos _
  simp only [NF, lin, ga, mul_sum, rt, ← mul_assoc] at *; generalize ‖x‖ = r at *
  --> h2 : ∑ x ∈ range (nl f), max (s * nw f x * rexp (-ne f x * rk NR ^ 2)) 0 ≤ min (A / rk NR) 0 + C
  --> h3 : ∀ i < NR, ∑ x ∈ range (nl f), max (s * nw f x * rexp (-ne f x * rk i ^ 2)) (s * nw f x * rexp (-ne f x * rk (i + 1) ^ 2)) ≤ …
  --> r : ℝ;  p : 0 < r  ⊢ ∑ x ∈ range (nl f), s * nw f x * rexp (-ne f x * r ^ 2) ≤ A / r + B / r ^ 2 + C
  have m (k) {a b : ℝ} (h : 0 ≤ a) (l : a ≤ b) : exp (-Numerics.ne f k*b^2) ≤ exp (-Numerics.ne f k*a^2) := by
    have : 0 < Numerics.ne f k := posp _
    simp only [neg_mul]; /-> ⊢ rexp (-(ne f k * b ^ 2)) ≤ rexp (-(ne f k * a ^ 2)) -/ gcongr
  have bt (c : ℝ) {a b t : ℝ} (h : t ≤ a) (l : b ≤ t) : c*t ≤ max (c*a) (c*b) := by
    rcases le_total 0 c with z | z; exact le_max_of_le_left (by nlinarith); /-> z : c ≤ 0 -/ exact le_max_of_le_right (by nlinarith)
  rcases le_total r (rk 0) with a | a
  --> a : r ≤ rk 0
  · refine (sum_le_sum fun k _ => ?_).trans (h1.trans ?_)
    --> k : ℕ;  x✝ : k ∈ range (nl f)  ⊢ s * nw f k * rexp (-ne f k * r ^ 2) ≤ max (s * nw f k) 0
    · simpa using bt (s*nw f k) (m k le_rfl p.le) (exp_pos _).le
    --> ⊢ (A + B / rk 0) / rk 0 + C ≤ A / r + B / r ^ 2 + C
    · have : A+B/rk 0 ≤ A+B/r := by gcongr
      rw [sq, ← div_div, ← add_div]; /-> ⊢ (A + B / rk 0) / rk 0 + C ≤ (A + B / r) / r + C -/ exact add_le_add (div_le_div₀ (h0.trans this) this p a) le_rfl
  --> a : rk 0 ≤ r
  rcases cell rk r a NR with a | ⟨i,hi,a,b⟩
  --> a : rk NR ≤ r
  · refine (sum_le_sum fun k _ => ?_).trans (h2.trans ?_)
    --> k : ℕ;  x✝ : k ∈ range (nl f)
    --> ⊢ s * nw f k * rexp (-ne f k * r ^ 2) ≤ max (s * nw f k * rexp (-ne f k * rk NR ^ 2)) 0
    · simpa only [mul_zero] using bt (s*nw f k) (m k (q _).le a) (exp_pos _).le
    --> ⊢ min (A / rk NR) 0 + C ≤ A / r + B / r ^ 2 + C
    · have : min (A/rk NR) 0 ≤ A/r := by simpa [div_eq_mul_inv] using bt (-A) (inv_anti₀ (q _) a) (inv_pos.2 p).le
      linarith [show 0 ≤ B/r^2 by positivity]
  --> i : ℕ;  hi : i < NR;  a : rk i ≤ r;  b : r ≤ rk (i + 1)
  · refine (sum_le_sum fun k _ => bt _ (m k (q _).le a) (m k p.le b)).trans ((h3 i hi).trans ?_)
    --> ⊢ min (A / rk i) (A / rk (i + 1)) + B / rk (i + 1) ^ 2 + C ≤ A / r + B / r ^ 2 + C
    gcongr
    --> ⊢ min (A / rk i) (A / rk (i + 1)) ≤ A / r
    simpa [div_eq_mul_inv] using bt (-A) (inv_anti₀ (q _) a) (inv_anti₀ p b)
end
noncomputable section
open MeasureTheory Finset Function Real Numerics
instance (a) : PosG (BG a) := ⟨posp _⟩
instance (a) : PosG (HG a) := ⟨posp _⟩
instance (a) : PosG (TG a) := ⟨posp _⟩
instance (c a) : PosG (BT c a) := ⟨posp _⟩
instance (c a) : PosG (NG c a) := ⟨posp _⟩
instance (c a) : PosG (MG c a) := ⟨posp _⟩
instance (c a) : PosG (UG c a) := ⟨posp _⟩
instance (c a) : PosG (PG c a) := ⟨posp _⟩
def BF (n : ℕ) (M : ℕ → ℕ → ℝ) (x y : ℕ → ℝ) := ∑ a ∈ range n, x a*∑ b ∈ range n, y b*M a b
section
variable {n : ℕ} {M N : ℕ → ℕ → ℝ} {x y : ℕ → ℝ}
lemma psdB (h : psd n M) (x) : 0 ≤ BF n M x x := (h x).trans (le_of_eq (by simp only [BF, mul_sum]; sring))
lemma BFc (h : ∀ a < n, ∀ b < n, M a b = N a b) : BF n M x y = BF n N x y :=
  sum_congr rfl fun a p => congrArg _ (sum_congr rfl fun b q => by rw [h a (mem_range.1 p) b (mem_range.1 q)])
lemma BFa : BF n (fun a b => M a b+N a b) x y = BF n M x y+BF n N x y := by simp only [BF, mul_add, sum_add_distrib]
lemma BFs : BF n (fun a b => M a b-N a b) x y = BF n M x y-BF n N x y := by simp only [BF, mul_sub, sum_sub_distrib]
lemma BFm (c : ℝ) : BF n (fun a b => c*M a b) x y = c*BF n M x y := by simp only [BF, mul_sum]; sring
lemma BFS (s : Finset ℕ) (M : ℕ → ℕ → ℕ → ℝ) : BF n (fun a b => ∑ k ∈ s, M k a b) x y = ∑ k ∈ s, BF n (M k) x y := by
  simp only [BF, mul_sum]; rw [sum_comm (s := s)]; sc; /-> x✝ : x✝¹ ∈ range n  ⊢ ∑ x_1 ∈ range n, ∑ i ∈ s, x x✝¹ * (y x_1 * M i x✝¹ x_1) = ∑ x_1 ∈ s, ∑ i ∈ range n, x x✝¹ * (y i * M x_1 x✝¹ i) -/ exact sum_comm
lemma BF1 (p q : ℕ → ℝ) : BF n (fun a b => p a*q b) x y = (∑ a ∈ range n, p a*x a)*∑ a ∈ range n, q a*y a := by
  rw [sum_mul_sum]; simp only [BF, mul_sum]; /-> ⊢ ∑ x_1 ∈ range n, ∑ i ∈ range n, x x_1 * (y i * (p x_1 * q i)) = ∑ i ∈ range n, ∑ j ∈ range n, p i * x i * (q j * y j) -/ sring
lemma sdl {a} (h : a < n) : ∑ b ∈ range n, y b*dl a b = y a := by simp [dl, h]
lemma BFd : BF n dl x y = ∑ a ∈ range n, x a*y a := sum_congr rfl fun a h => by rw [sdl (mem_range.1 h)]
end
lemma gram {n e} {F : ℕ → Space → ℝ} {u} (hF : ∀ a, Nice (F a)) (hu : Nice u) (he : 0 < e) (h : psd n fun a b => e*dl a b-ip (F a) (F b)) :
    ∑ a ∈ range n, ip u (F a)^2 ≤ e*ip u u := by
  have a := psdB h fun a => ip u (F a)
  --> a : 0 ≤ BF n (fun a b => e * dl a b - ip (F a) (F b)) (fun a => ip u (F a)) fun a => ip u (F a)
  rw [BFs, BFm, BFd, BF, ← ip2] at a
  --> a : 0 ≤ e * ∑ a ∈ range n, ip u (F a) * ip u (F a) - ip (lin n (fun a => ip u (F a)) F) (lin n (fun b => ip u (F b)) F)
  have b := ipnn fun x => e*u x-lin n (fun a => ip u (F a)) F x
  --> b : 0 ≤ ip (fun x => e * u x - lin n (fun a => ip u (F a)) F x) fun x => e * u x - lin n (fun a => ip u (F a)) F x
  iplin at b; rw [ipc (lin _ _ _) u, iplr hu hF] at b
  --> b : 0 ≤ e * (e * ip u u - ∑ a ∈ range n, ip u (F a) * ip u (F a)) - (e * ∑ a ∈ range n, ip u (F a) * ip u (F a) - ip (lin n (fun a => ip u (F a)) F) (lin n (fun a => ip u (F a)) F))
  simp only [sq]; apply le_of_mul_le_mul_left _ he; /-> ⊢ e * ∑ x ∈ range n, ip u (F x) * ip u (F x) ≤ e * (e * ip u u) -/ linarith
def b0 (a : ℕ) (x : Space) := mon (mi a 0) (mi a 1) (mi a 2) x*rg (mi a 3) x
def b1 (a : ℕ) := lin NH (hc a) fun k x => mon (mi a 0) (mi a 1) (mi a 2) x*G (HG k) x
lemma nb0 (a) : Nice (b0 a) := by unfold b0; /-> ⊢ Nice fun x => mon (mi a 0) (mi a 1) (mi a 2) x * rg (mi a 3) x -/ nice
lemma nb1 (a) : Nice (b1 a) := .lin (by nice)
lemma b11 (a b) : ip (b1 a) (b1 b) = hG1 a b := by
  rw [b1, b1, ip2, hG1]; sc; congr 1; sc; congr 1
  --> x✝² : x✝³ ∈ range NH;  x✝ : x✝¹ ∈ range NH
  --> ⊢ (ip (fun x => mon (mi a 0) (mi a 1) (mi a 2) x * G (HG x✝³) x) fun x => mon (mi b 0) (mi b 1) (mi b 2) x * G (HG x✝¹) x) = gi (HG x✝³ 0 + HG x✝¹ 0) (HG x✝³ 1 + HG x✝¹ 1) (HG x✝³ 2 + HG x✝¹ 2) (HG x✝³ 3 + HG x✝¹ 3) (HG x✝³ 4 + HG x✝¹ 4) * mo3 (ms a b 0) (ms a b 1) (ms a b 2) (HG x✝³ 0 + HG x✝¹ 0) (HG x✝³ 1 + HG x✝¹ 1) (HG x✝³ 2 + HG x✝¹ 2) (HG x✝³ 3 + HG x✝¹ 3)
  refine Eq.trans (icong fun x => ?_) (mom3 (HG _+HG _) _ _ _)
  --> x : Space  ⊢ … x * (fun x => …) x = mon (ms a b 0) (ms a b 1) (ms a b 2) x * G (HG x✝³ + HG x✝¹) x
  simp only [← Gmul, mon, ms]; /-> ⊢ x.ofLp 0 ^ mi a 0 * x.ofLp 1 ^ mi a 1 * x.ofLp 2 ^ mi a 2 * G (HG x✝³) x * (x.ofLp 0 ^ mi b 0 * x.ofLp 1 ^ mi b 1 * x.ofLp 2 ^ mi b 2 * G (HG x✝¹) x) = x.ofLp 0 ^ (mi a 0 + mi b 0) * x.ofLp 1 ^ (mi a 1 + mi b 1) * x.ofLp 2 ^ (mi a 2 + mi b 2) * (G (HG x✝³) x * G (HG x✝¹) x) -/ ring
lemma b1G (c a b) : ip (b1 a) (G (BT c b)) = hX c a b := by
  rw [b1, ipll (by nice) (by nice), hX]; sc; congr 1
  --> x✝ : x✝¹ ∈ range NH
  --> ⊢ ip (fun x => mon (mi a 0) (mi a 1) (mi a 2) x * G (HG x✝¹) x) (G (BT c b)) = gi (HG x✝¹ 0 + BT c b 0) (HG x✝¹ 1 + BT c b 1) (HG x✝¹ 2 + BT c b 2) (HG x✝¹ 3 + BT c b 3) (HG x✝¹ 4 + BT c b 4) * mo3 (mi a 0) (mi a 1) (mi a 2) (HG x✝¹ 0 + BT c b 0) (HG x✝¹ 1 + BT c b 1) (HG x✝¹ 2 + BT c b 2) (HG x✝¹ 3 + BT c b 3)
  refine Eq.trans (icong fun x => ?_) (mom3 (HG _+BT c b) _ _ _)
  --> x : Space  ⊢ … x * G (BT c b) x = mon (mi a 0) (mi a 1) (mi a 2) x * G (HG x✝¹ + BT c b) x
  simp only [← Gmul]; /-> ⊢ … * G (BT c b) x = mon (mi a 0) (mi a 1) (mi a 2) x * (G (HG x✝¹) x * G (BT c b) x) -/ ring
lemma polE (i j k n) (f : ℝ → ℝ) (h : ∀ r > 0, r^(i+j+k+2)*f r = r^n) : ∫ x, mon i j k x*(f ‖x‖*exp (-hk*‖x‖)^2) = ang i j k*rE n := by
  rw [polar i j k fun r => f r*exp (-hk*r)^2, ← rEe]; congr 1
  --> ⊢ ∫ (r : ℝ) in Set.Ioi 0, r ^ (i + j + k + 2) * (f r * rexp (-hk * r) ^ 2) = ∫ (r : ℝ) in Set.Ioi 0, r ^ n * rexp (-(2 * hk * r))
  refine setIntegral_congr_fun measurableSet_Ioi fun r hr => ?_
  --> r : ℝ;  hr : r ∈ Set.Ioi 0
  --> ⊢ r ^ (i + j + k + 2) * (f r * rexp (-hk * r) ^ 2) = r ^ n * rexp (-(2 * hk * r))
  simp only [← mul_assoc, h r hr, ← exp_nat_mul]; congr 2; push_cast; /-> ⊢ 2 * -hk * r = -(2 * hk * r) -/ ring
lemma b00 (a b) : WW (b0 a) (b0 b) = hG a b := by
  refine Eq.trans (icong fun x => ?_) (polE _ _ _ _ (fun r => r^ms a b 3/r) fun r hr => by unfold md; field_simp; /-> r : ℝ;  hr : r > 0  ⊢ r ^ (ms a b 0 + ms a b 1 + ms a b 2 + 2) * r ^ ms a b 3 = r * r ^ (ms a b 0 + ms a b 1 + ms a b 2 + (ms a b 3 + 1)) -/ ring)
  --> x : Space
  --> ⊢ b0 a x * b0 b x / ‖x‖ = mon (ms a b 0) (ms a b 1) (ms a b 2) x * (‖x‖ ^ ms a b 3 / ‖x‖ * rexp (-hk * ‖x‖) ^ 2)
  simp only [b0, mon, rg, ms]; /-> ⊢ x.ofLp 0 ^ mi a 0 * x.ofLp 1 ^ mi a 1 * x.ofLp 2 ^ mi a 2 * (‖x‖ ^ mi a 3 * rexp (-hk * ‖x‖)) * (x.ofLp 0 ^ mi b 0 * x.ofLp 1 ^ mi b 1 * x.ofLp 2 ^ mi b 2 * (‖x‖ ^ mi b 3 * rexp (-hk * ‖x‖))) / ‖x‖ = x.ofLp 0 ^ (mi a 0 + mi b 0) * x.ofLp 1 ^ (mi a 1 + mi b 1) * x.ofLp 2 ^ (mi a 2 + mi b 2) * (‖x‖ ^ (mi a 3 + mi b 3) / ‖x‖ * rexp (-hk * ‖x‖) ^ 2) -/ ring
lemma icong0 {f g : Space → ℝ} (h : ∀ x, 0 < ‖x‖ → f x = g x) : ∫ x, f x = ∫ x, g x :=
  integral_congr_ae ((volume.ae_ne 0).mono fun x p => h x (norm_pos_iff.2 p))
lemma b01 {u} (hu : Nice u) (a) : (WW u (b0 a)-ip u (b1 a))^2 ≤ hD a*ip u u := by
  have n0 := nb0 a; have n1 := nb1 a
  --> n0 : Nice (b0 a);  n1 : Nice (b1 a)
  have e0 : ∫ x, b0 a x^2/‖x‖^2 = ang (ms a a 0) (ms a a 1) (ms a a 2)*rE (md a a+ms a a 3) := by
    refine Eq.trans (icong fun x => ?_) (polE _ _ _ _ (fun r => r^ms a a 3/r^2) fun r hr => by unfold md; field_simp; /-> r : ℝ;  hr : r > 0  ⊢ r ^ (ms a a 0 + ms a a 1 + ms a a 2 + 2) * r ^ ms a a 3 = r ^ 2 * r ^ (ms a a 0 + ms a a 1 + ms a a 2 + ms a a 3) -/ ring)
    --> x : Space
    --> ⊢ b0 a x ^ 2 / ‖x‖ ^ 2 = mon (ms a a 0) (ms a a 1) (ms a a 2) x * (‖x‖ ^ ms a a 3 / ‖x‖ ^ 2 * rexp (-hk * ‖x‖) ^ 2)
    simp only [b0, mon, rg, ms]; /-> ⊢ (x.ofLp 0 ^ mi a 0 * x.ofLp 1 ^ mi a 1 * x.ofLp 2 ^ mi a 2 * (‖x‖ ^ mi a 3 * rexp (-hk * ‖x‖))) ^ 2 / ‖x‖ ^ 2 = x.ofLp 0 ^ (mi a 0 + mi a 0) * x.ofLp 1 ^ (mi a 1 + mi a 1) * x.ofLp 2 ^ (mi a 2 + mi a 2) * (‖x‖ ^ (mi a 3 + mi a 3) / ‖x‖ ^ 2 * rexp (-hk * ‖x‖) ^ 2) -/ ring
  have e1 : ∫ x, b0 a x*b1 a x/‖x‖ = ang (ms a a 0) (ms a a 1) (ms a a 2)*∑ k ∈ range NH, hc a k*rI (md a a+(mi a 3+1)) hk (he k) := by
    simp only [b1, lin, mul_sum, sum_div]
    --> ⊢ ∫ (x : Space), ∑ i ∈ range NH, b0 a x * (hc a i * (mon (mi a 0) (mi a 1) (mi a 2) x * G (HG i) x)) / ‖x‖ = ∑ i ∈ range NH, … * (hc a i * rI (md a a + (mi a 3 + 1)) hk (he i))
    rw [integral_finset_sum _ fun _ _ => Nice.inv1 (by nice)]
    --> ⊢ ∑ i ∈ range NH, ∫ (a_1 : Space), b0 a a_1 * (hc a i * (mon (mi a 0) (mi a 1) (mi a 2) a_1 * G (HG i) a_1)) / ‖a_1‖ = …
    refine sum_congr rfl fun k _ => Eq.trans (icong fun x => ?_) ((polar (ms a a 0) (ms a a 1) (ms a a 2) fun r => hc a k*r^mi a 3/r*exp (-he k*r^2-hk*r)).trans ?_)
    --> k : ℕ;  x✝ : k ∈ range NH;  x : Space
    --> ⊢ b0 a x * (hc a k * (mon (mi a 0) (mi a 1) (mi a 2) x * G (HG k) x)) / ‖x‖ = mon (ms a a 0) (ms a a 1) (ms a a 2) x * (hc a k * ‖x‖ ^ mi a 3 / ‖x‖ * rexp (-he k * ‖x‖ ^ 2 - hk * ‖x‖))
    · simp [b0, mon, rg, ms, G, HG, gp, sub_eq_add_neg, exp_add]; /-> ⊢ x.ofLp 0 ^ mi a 0 * x.ofLp 1 ^ mi a 1 * x.ofLp 2 ^ mi a 2 * (‖x‖ ^ mi a 3 * rexp (-(hk * ‖x‖))) * (hc a k * (x.ofLp 0 ^ mi a 0 * x.ofLp 1 ^ mi a 1 * x.ofLp 2 ^ mi a 2 * rexp (-(he k * ‖x‖ ^ 2)))) / ‖x‖ = x.ofLp 0 ^ (mi a 0 + mi a 0) * x.ofLp 1 ^ (mi a 1 + mi a 1) * x.ofLp 2 ^ (mi a 2 + mi a 2) * (hc a k * ‖x‖ ^ mi a 3 / ‖x‖ * (rexp (-(he k * ‖x‖ ^ 2)) * rexp (-(hk * ‖x‖)))) -/ ring
    --> k : ℕ;  x✝ : k ∈ range NH
    --> ⊢ … * ∫ (r : ℝ) in Set.Ioi 0, r ^ (ms a a 0 + ms a a 1 + ms a a 2 + 2) * (hc a k * r ^ mi a 3 / r * rexp (-he k * r ^ 2 - hk * r)) = ang (ms a a 0) (ms a a 1) (ms a a 2) * (hc a k * rI (md a a + (mi a 3 + 1)) hk (he k))
    · rw [← rIe (a := he k) (posp _), ← integral_const_mul (hc a k)]; congr 1
      --> ⊢ … = ∫ (a_1 : ℝ) in Set.Ioi 0, hc a k * (a_1 ^ (md a a + (mi a 3 + 1)) * rexp (-he k * a_1 ^ 2 - hk * a_1))
      refine setIntegral_congr_fun measurableSet_Ioi fun r (hr : 0 < r) => ?_
      --> r : ℝ;  hr : 0 < r  ⊢ … = hc a k * (r ^ (md a a + (mi a 3 + 1)) * rexp (-he k * r ^ 2 - hk * r))
      simp only [md]; field_simp; /-> ⊢ … * hc a k * r ^ mi a 3 = hc a k * r * r ^ (ms a a 0 + ms a a 1 + ms a a 2 + (mi a 3 + 1)) -/ ring
  have := discrim_le_zero (a := hD a) (b := 2*(WW u (b0 a)-ip u (b1 a))) (c := ip u u) fun t => by
    --> t : ℝ  ⊢ 0 ≤ hD a * (t * t) + 2 * (WW u (b0 a) - ip u (b1 a)) * t + ip u u
    have i0 := n0.sq.inv2.const_mul (t*t)
    --> i0 : Integrable (fun x => t * t * (b0 a x ^ 2 / ‖x‖ ^ 2)) volume
    have i1 := (n0.mull n1.slow).inv1.const_mul (-2*t*t)
    --> i1 : Integrable (fun x => -2 * t * t * (b0 a x * b1 a x / ‖x‖)) volume
    have i2 := (hu.mull n0.slow).inv1.const_mul (2*t)
    --> i2 : Integrable (fun x => 2 * t * (u x * b0 a x / ‖x‖)) volume
    have i3 : Nice (fun x => (u x-t*b1 a x)*(u x-t*b1 a x)) := by nice
    have := (integral_add' ((i0.add i1).add i2) i3.int).le.trans' (integral_nonneg fun x => (sq_nonneg (u x-t*b1 a x+t*b0 a x/‖x‖)).trans (le_of_eq (by simp only [Pi.add_apply]; /-> x : Space  ⊢ (u x - t * b1 a x + t * b0 a x / ‖x‖) ^ 2 = t * t * (b0 a x ^ 2 / ‖x‖ ^ 2) + -2 * t * t * (b0 a x * b1 a x / ‖x‖) + 2 * t * (u x * b0 a x / ‖x‖) + (u x - t * b1 a x) * (u x - t * b1 a x) -/ ring)))
    --> this : 0 ≤ (∫ (a_1 : Space), (((fun x => t * t * (b0 a x ^ 2 / ‖x‖ ^ 2)) + fun x => -2 * t * t * (b0 a x * b1 a x / ‖x‖)) + fun x => 2 * t * (u x * b0 a x / ‖x‖)) a_1) + ∫ (a_1 : Space), (u a_1 - t * b1 a a_1) * (u a_1 - t * b1 a a_1)
    rw [integral_add' (i0.add i1) i2, integral_add' i0 i1] at this
    --> this : 0 ≤ (((∫ (a_1 : Space), t * t * (b0 a a_1 ^ 2 / ‖a_1‖ ^ 2)) + ∫ (a_1 : Space), -2 * t * t * (b0 a a_1 * b1 a a_1 / ‖a_1‖)) + ∫ (a_1 : Space), 2 * t * (u a_1 * b0 a a_1 / ‖a_1‖)) + …
    simp only [integral_const_mul, e0, e1] at this
    --> this : 0 ≤ (t * t * (ang (ms a a 0) (ms a a 1) (ms a a 2) * rE (md a a + ms a a 3)) + -2 * t * t * (ang (ms a a 0) (ms a a 1) (ms a a 2) * ∑ k ∈ range NH, hc a k * rI (md a a + (mi a 3 + 1)) hk (he k)) + 2 * t * ∫ (a_1 : Space), u a_1 * b0 a a_1 / ‖a_1‖) + …
    rw [← ip] at this; iplin at this; rw [b11, ipc (b1 a)] at this
    --> this : 0 ≤ … + (ip u u - t * ip u (b1 a) - t * (ip u (b1 a) - t * hG1 a a))
    unfold hD WW; /-> ⊢ 0 ≤ (ang (ms a a 0) (ms a a 1) (ms a a 2) * (rE (md a a + ms a a 3) - 2 * ∑ k ∈ range NH, hc a k * rI (md a a + (mi a 3 + 1)) hk (he k)) + hG1 a a) * (t * t) + 2 * ((∫ (x : Space), u x * b0 a x / ‖x‖) - ip u (b1 a)) * t + ip u u -/ linarith
  --> this : discrim (hD a) (2 * (WW u (b0 a) - ip u (b1 a))) (ip u u) ≤ 0
  unfold discrim at this; /-> this : (2 * (WW u (b0 a) - ip u (b1 a))) ^ 2 - 4 * hD a * ip u u ≤ 0 -/ linarith
lemma WWl {u n c} {F : ℕ → Space → ℝ} (h : Nice u) (k : ∀ a, Nice (F a)) : WW u (lin n c F) = ∑ a ∈ range n, c a*WW u (F a) := by
  simp only [WW, lin, mul_sum, sum_div, ← integral_const_mul]
  --> ⊢ ∫ (x : Space), ∑ i ∈ range n, u x * (c i * F i x) / ‖x‖ = ∑ a ∈ range n, ∫ (a_1 : Space), c a * (u a_1 * F a a_1 / ‖a_1‖)
  rw [integral_finset_sum _ fun _ _ => Nice.inv1 (by nice)]; sc; /-> x✝ : x✝¹ ∈ range n  ⊢ ∫ (a : Space), u a * (c x✝¹ * F x✝¹ a) / ‖a‖ = ∫ (a : Space), c x✝¹ * (u a * F x✝¹ a / ‖a‖) -/ iring
lemma WWc (u v) : WW u v = WW v u := by iring
def yv (u : Space → ℝ) (a : ℕ) := ip u (G (BG a))
def cen (c : ℕ) : Space := !₂[0,0,cz c]
lemma atom (F : Facts) {u d} (h : H1 u d) {c} (hc : c < 3) : WW u u ≤ (KE d+hk^2*ip u u)/(2*hk)/(hN c+1)+(1.375*heps c+0.0011)*ip u u+
    5.5*∑ m ∈ range (hn c), (∑ a ∈ range NP, hF c m a*ip u (G (BT c a)))^2 := by
  have n0 := nb0; have n1 := nb1; have nu := h.n
  --> n0 : ∀ (a : ℕ), Nice (b0 a);  n1 : ∀ (a : ℕ), Nice (b1 a);  nu : Nice u
  obtain ⟨v,hv⟩ := hydro h (hN c) (hn c) b0 fun i j k e he l => by
    --> i j k e : ℕ;  he : e < 2;  l : i + j + k + e < hN c
    --> ⊢ ∃ a < hn c, b0 a = fun x => mon i j k x * rg e x
    obtain ⟨a,b,p,q,r⟩ := (F.mx c hc i (by omega) j (by omega) k (by omega) e he).resolve_left (by omega)
    --> a : mx i j k e < hn c;  b : mi (mx i j k e) 0 = i;  p : mi (mx i j k e) 1 = j
    --> q : mi (mx i j k e) 2 = k;  r : mi (mx i j k e) 3 = e
    exact ⟨_,a,by unfold b0; /-> ⊢ (fun x => mon (mi (mx i j k e) 0) (mi (mx i j k e) 1) (mi (mx i j k e) 2) x * rg (mi (mx i j k e) 3) x) = fun x => mon i j k x * rg e x -/ rw [b,p,q,r]⟩
  --> v : ℕ → ℝ
  --> hv : (↑(hN c) + 1) * (WW u u - 2 * WW u (lin (hn c) v b0) + WW (lin (hn c) v b0) (lin (hn c) v b0)) ≤ (KE d + hk ^ 2 * ip u u) / (2 * hk)
  rw [← le_div_iff₀' (by positivity), WWl nu n0, WWl (.lin n0) n0] at hv
  --> hv : WW u u - 2 * ∑ a ∈ range (hn c), v a * WW u (b0 a) + ∑ a ∈ range (hn c), v a * WW (lin (hn c) v b0) (b0 a) ≤ (KE d + hk ^ 2 * ip u u) / (2 * hk) / (↑(hN c) + 1)
  simp only [WWc (lin _ _ _), WWl (n0 _) n0, b00] at hv
  --> hv : … + ∑ x ∈ range (hn c), v x * ∑ x_1 ∈ range (hn c), v x_1 * hG x x_1 ≤ …
  let z := fun a => WW u (b0 a)
  have p1 : 0 ≤ BF (hn c) hG v v-BF (hn c) dl v z-BF (hn c) dl z v+BF (hn c) (fun a b => ∑ m ∈ range (hn c), hB c m a*hB c m b) z z := by
    refine (psdB (F.hB c hc) fun a => if a < hn c then v a else z (a-hn c)).trans (le_of_eq ?_)
    --> ⊢ (BF (hn c + hn c) (fun a b => if a < hn c then if b < hn c then hG a b else -dl a (b - hn c) else if b < hn c then -dl (a - hn c) b else ∑ m ∈ range (hn c), hB c m (a - hn c) * hB c m (b - hn c)) (fun a => if a < hn c then v a else z (a - hn c)) fun a => if a < hn c then v a else z (a - hn c)) = …
    simp only [BF, sum_range_add]; simp [sum_range, mul_add, sum_add_distrib]; /-> ⊢ ∑ x, v ↑x * ∑ x_1, v ↑x_1 * hG ↑x ↑x_1 + -∑ x, v ↑x * ∑ i, z ↑i * dl ↑x ↑i + (-∑ i, z ↑i * ∑ x, v ↑x * dl ↑i ↑x + ∑ i, z ↑i * ∑ i_1, z ↑i_1 * ∑ i_2, hB c ↑i_2 ↑i * hB c ↑i_2 ↑i_1) = ∑ x, v ↑x * ∑ x_1, v ↑x_1 * hG ↑x ↑x_1 - ∑ i, v ↑i * ∑ i_1, z ↑i_1 * dl ↑i ↑i_1 - ∑ i, z ↑i * ∑ i_1, v ↑i_1 * dl ↑i ↑i_1 + ∑ i, z ↑i * ∑ i_1, z ↑i_1 * ∑ i_2, hB c ↑i_2 ↑i * hB c ↑i_2 ↑i_1 -/ ring
  simp only [BFd, BFS, BF1, mul_comm (z _) (v _)] at p1
  --> p1 : 0 ≤ BF (hn c) hG v v - ∑ a ∈ range (hn c), v a * z a - ∑ x ∈ range (hn c), v x * z x + ∑ x ∈ range (hn c), (∑ a ∈ range (hn c), hB c x a * z a) * ∑ a ∈ range (hn c), hB c x a * z a
  have p2 := gram (n := hn c) (F := fun m x => lin (hn c) (hB c m) b1 x-lin NP (hF c m) (fun a => G (BT c a)) x) (by nice) nu (F.hF c hc).1 (by
    --> ⊢ psd (hn c) fun a b => heps c * dl a b - ip (fun x => lin (hn c) (hB c a) b1 x - lin NP (hF c a) (fun a => G (BT c a)) x) fun x => lin (hn c) (hB c b) b1 x - lin NP (hF c b) (fun a => G (BT c a)) x
    have e (a b) : ip (G (BT c a)) (G (BT c b)) = BS a b := by
      have this (a) : G (BT c a) = fun x => G (BG a) (x+cen c) := by
        ext x; refine (Ggp ..).trans (Eq.trans ?_ (Ggp ..).symm); congr 2; simp [nsq, cen]; /-> x : Space  ⊢ (x.ofLp 2 - (bx a 2 - cz c)) ^ 2 = (x.ofLp 2 + cz c - bx a 2) ^ 2 -/ ring
      rw [this, this, ipsh, ipG]; /-> ⊢ GI (BG a + BG b) = BS a b -/ rfl
    convert (F.hF c hc).2 using 4
    --> ⊢ (ip (fun x => lin (hn c) (hB c x✝¹) b1 x - lin NP (hF c x✝¹) (fun a => G (BT c a)) x) fun x => lin (hn c) (hB c x✝) b1 x - lin NP (hF c x✝) (fun a => G (BT c a)) x) = ∑ a ∈ range (hn c), hB c x✝¹ a * hY1 c x✝ a - ∑ a ∈ range NP, hF c x✝¹ a * hY2 c x✝ a
    rw [ipsl (by nice) (by nice) (by nice), ipll (by nice) n1, ipll (by nice) (by nice)]
    --> ⊢ ((∑ a ∈ range (hn c), hB c x✝¹ a * ip (b1 a) …) - ∑ a ∈ range NP, hF c x✝¹ a * ip (G (BT c a)) fun x => lin (hn c) (hB c x✝) b1 x - lin NP (hF c x✝) (fun a => G (BT c a)) x) = …
    simp (disch := nice) only [ipsr, iplr, b11, ipc (G _) (b1 _), b1G, e]; /-> ⊢ ∑ x ∈ range (hn c), hB c x✝¹ x * (∑ x_1 ∈ range (hn c), hB c x✝ x_1 * hG1 x x_1 - ∑ x_1 ∈ range NP, hF c x✝ x_1 * hX c x x_1) - ∑ x ∈ range NP, hF c x✝¹ x * (∑ x_1 ∈ range (hn c), hB c x✝ x_1 * hX c x_1 x - ∑ x_1 ∈ range NP, hF c x✝ x_1 * BS x x_1) = … -/ rfl)
  --> p2 : ∑ a ∈ range (hn c), (ip u fun x => lin (hn c) (hB c a) b1 x - lin NP (hF c a) (fun a => G (BT c a)) x) ^ 2 ≤ heps c * ip u u
  simp (disch := nice) only [ipsr, iplr] at p2
  --> p2 : ∑ x ∈ range (hn c), (∑ a ∈ range (hn c), hB c x a * ip u (b1 a) - ∑ a ∈ range NP, hF c x a * ip u (G (BT c a))) ^ 2 ≤ heps c * ip u u
  have p3 := mul_le_mul_of_nonneg_right (F.hD c hc) (ipnn u)
  --> p3 : (∑ m ∈ range (hn c), ↑(hn c) * ∑ a ∈ range (hn c), hB c m a ^ 2 * hD a) * ip u u ≤ 1e-4 * ip u u
  have p4 := sum_le_sum (s := range (hn c)) fun m _ => show (∑ a ∈ range (hn c), hB c m a*z a)*(∑ a ∈ range (hn c), hB c m a*z a) ≤
      11*((hn c*∑ a ∈ range (hn c), hB c m a^2*hD a)*ip u u)+1.375*(∑ a ∈ range (hn c), hB c m a*ip u (b1 a)-∑ a ∈ range NP, hF c m a*ip u (G (BT c a)))^2+5.5*(∑ a ∈ range NP, hF c m a*ip u (G (BT c a)))^2 by
    have : (∑ a ∈ range (hn c), hB c m a*z a-∑ a ∈ range (hn c), hB c m a*ip u (b1 a))^2 ≤ (hn c*∑ a ∈ range (hn c), hB c m a^2*hD a)*ip u u := by
      rw [← sum_sub_distrib, mul_assoc, sum_mul]; refine sq_sum_le_card_mul_sum_sq.trans ?_
      --> ⊢ ↑(#(range (hn c))) * ∑ i ∈ range (hn c), (hB c m i * z i - hB c m i * ip u (b1 i)) ^ 2 ≤ ↑(hn c) * ∑ i ∈ range (hn c), hB c m i ^ 2 * hD i * ip u u
      rw [card_range]; gcongr with a; rw [← mul_sub, mul_pow, mul_assoc]; gcongr; /-> a : ℕ;  a✝ : a ∈ range (hn c)  ⊢ (z a - ip u (b1 a)) ^ 2 ≤ hD a * ip u u -/ exact b01 nu a
    have k (a b c : ℝ) : a*a ≤ 11*(a-b)^2+1.375*(b-c)^2+5.5*c^2 := by nlinarith [sq_nonneg (10*a-11*b), sq_nonneg (b-5*c)]
    exact (k _ _ _).trans (add_le_add (add_le_add (mul_le_mul_of_nonneg_left this (by norm_num)) le_rfl) le_rfl)
  --> p4 : ∑ i ∈ range (hn c), (∑ a ∈ range (hn c), hB c i a * z a) * ∑ a ∈ range (hn c), hB c i a * z a ≤ ∑ i ∈ range (hn c), (11 * ((↑(hn c) * ∑ a ∈ range (hn c), hB c i a ^ 2 * hD a) * ip u u) + 1.375 * (∑ a ∈ range (hn c), hB c i a * ip u (b1 a) - ∑ a ∈ range NP, hF c i a * ip u (G (BT c a))) ^ 2 + 5.5 * (∑ a ∈ range NP, hF c i a * ip u (G (BT c a))) ^ 2)
  rw [sum_add_distrib, sum_add_distrib, ← mul_sum, ← mul_sum, ← mul_sum, ← sum_mul] at p4
  --> p4 : … ≤ 11 * ((∑ i ∈ range (hn c), ↑(hn c) * …) * ip u u) + 1.375 * ∑ i ∈ range (hn c), … + 5.5 * ∑ i ∈ range (hn c), …
  dsimp only [z, BF] at p1 p4; /-> p1 : 0 ≤ ∑ a ∈ range (hn c), v a * ∑ b ∈ range (hn c), v b * hG a b - ∑ a ∈ range (hn c), v a * WW u (b0 a) - ∑ x ∈ range (hn c), v x * WW u (b0 x) + ∑ x ∈ range (hn c), (∑ a ∈ range (hn c), hB c x a * WW u (b0 a)) * ∑ a ∈ range (hn c), hB c x a * WW u (b0 a);  p4 : ∑ i ∈ range (hn c), (∑ a ∈ range (hn c), hB c i a * WW u (b0 a)) * ∑ a ∈ range (hn c), hB c i a * WW u (b0 a) ≤ … -/ linarith
def VN := lin 3 (fun c => -ch c) fun c => lin (nl 0) (nw 0) fun k => G (NG c k)
def UF (w : ℕ → ℕ → ℝ) (x : Space) := ∑ c ∈ range 2, lin NK (w c) (fun k => G (UG c k)) x
lemma Nice.VN : Nice VN := by unfold _root_.VN; /-> ⊢ Nice (_root_.lin 3 (fun c => -ch c) fun c => _root_.lin (nl 0) (nw 0) fun k => _root_.G (NG c k)) -/ nice
lemma Nice.UF (w) : Nice (UF w) := by unfold _root_.UF; /-> ⊢ Nice fun x => ∑ c ∈ range 2, _root_.lin NK (w c) (fun k => _root_.G (UG c k)) x -/ nice
lemma Nice.NF (f) : Nice (NF f) := .lin fun _ => .ga (posp _)
macro_rules | `(tactic| nice1) => `(tactic| first | nap Nice.VN | nap Nice.UF | nap Nice.NF)
lemma NFe (f c x) : lin (nl f) (nw f) (fun k => G (gp (Numerics.ne f k) 0 0 (cz c))) x = NF f (x-cen c) := by simp only [lin, Ggp]; /-> ⊢ ∑ x_1 ∈ range (nl f), nw f x_1 * rexp (-ne f x_1 * ‖x - !₂[0, 0, cz c]‖ ^ 2) = NF f (x - cen c) -/ rfl
lemma radint {u d} (h : H1 u d) {f s A B C} (hB : 0 ≤ B) (l : ∀ {x : Space}, x ≠ 0 → s*NF f x ≤ A/‖x‖+B/‖x‖^2+C) (z) :
    s*∫ x, u x*u x*NF f (x-z) ≤ A*(∫ x, u x*u x/‖x-z‖)+4*B*KE d+C*ip u u := by
  rw [← KEsh d z, ← ipsh u u z, ← integral_add_right_eq_self _ z, ← integral_add_right_eq_self (fun x => u x*u x/‖x-z‖) z]
  --> ⊢ s * ∫ (x : Space), u (x + z) * u (x + z) * NF f (x + z - z) ∂volume ≤ (A * ∫ (x : Space), u (x + z) * u (x + z) / ‖x + z - z‖ ∂volume + 4 * B * KE fun k x => d k (x + z)) + C * ip (fun x => u (x + z)) fun x => u (x + z)
  have H := mul_le_mul_of_nonneg_left (hardy (h.sh z)) hB
  --> H : B * ∫ (x : Space), u (x + z) * u (x + z) / ‖x‖ ^ 2 ≤ B * (4 * KE fun k x => d k (x + z))
  have n := (h.n.sh z).mull (h.n.sh z).slow
  --> n : Nice fun x => u (x + z) * u (x + z)
  have := integral_mono_ae ((n.mull (Nice.NF f).slow).int.const_mul s) (((n.inv1.const_mul A).add (n.inv2.const_mul B)).add (n.int.const_mul C))
    ((volume.ae_ne 0).mono fun x p => by simp only [Pi.add_apply]; /-> x : Space;  p : x ≠ 0  ⊢ s * (u (x + z) * u (x + z) * NF f x) ≤ A * (u (x + z) * u (x + z) / ‖x‖) + B * (u (x + z) * u (x + z) / ‖x‖ ^ 2) + C * (u (x + z) * u (x + z)) -/ linear_combination mul_le_mul_of_nonneg_left (l p) (mul_self_nonneg (u (x+z))))
  --> this : ∫ (x : Space), s * (u (x + z) * u (x + z) * NF f x) ≤ ∫ (x : Space), (((fun x => A * (u (x + z) * u (x + z) / ‖x‖)) + fun x => B * (u (x + z) * u (x + z) / ‖x‖ ^ 2)) + fun x => C * (u (x + z) * u (x + z))) x
  rw [integral_add' ((n.inv1.const_mul A).add (n.inv2.const_mul B)) (n.int.const_mul C), integral_add' (n.inv1.const_mul A) (n.inv2.const_mul B)] at this
  --> this : … ≤ ((∫ (a : Space), A * (u (a + z) * u (a + z) / ‖a‖)) + ∫ (a : Space), B * (u (a + z) * u (a + z) / ‖a‖ ^ 2)) + ∫ (a : Space), C * (u (a + z) * u (a + z))
  simp only [integral_const_mul, add_sub_cancel_right, ip] at this ⊢; /-> this : s * ∫ (a : Space), u (a + z) * u (a + z) * NF f a ≤ ((A * ∫ (a : Space), u (a + z) * u (a + z) / ‖a‖) + B * ∫ (a : Space), u (a + z) * u (a + z) / ‖a‖ ^ 2) + C * ∫ (a : Space), u (a + z) * u (a + z)  ⊢ s * ∫ (x : Space), u (x + z) * u (x + z) * NF f x ∂volume ≤ (A * ∫ (x : Space), u (x + z) * u (x + z) / ‖x‖ ∂volume + 4 * B * KE fun k x => d k (x + z)) + C * ∫ (x : Space), u (x + z) * u (x + z) -/ linarith
lemma VNe {u} (h : Nice u) : ∫ x, u x*u x*VN x = ∑ c ∈ range 3, -ch c*∫ x, u x*u x*NF 0 (x-cen c) :=
  ilc (s := range 3) (c := fun c => -ch c) (F := fun c => lin (nl 0) (nw 0) fun k => G (NG c k)) (f := fun x => u x*u x) fun c => icong fun x => congrArg (u x*u x*·) (NFe 0 c x)
lemma apri (F : Facts) {u d} (h : H1 u d) : 0 ≤ kap*KE d+(∫ x, u x*u x*VN x)+c00*ip u u+BF NP CC (yv u) (yv u) := by
  have a (c) (hc : c < 3) := atom F (h.sh (cen c)) hc
  --> a : ∀ c < 3, (WW (fun x => u (x + cen c)) fun x => u (x + cen c)) ≤ (((KE fun k x => d k (x + cen c)) + hk ^ 2 * ip (fun x => u (x + cen c)) fun x => u (x + cen c)) / (2 * hk) / (↑(hN c) + 1) + (1.375 * heps c + 11e-4) * ip (fun x => u (x + cen c)) fun x => u (x + cen c)) + 5.5 * ∑ m ∈ range (hn c), (∑ a ∈ range NP, hF c m a * ip (fun x => u (x + cen c)) (G (BT c a))) ^ 2
  have e (c a) : ip (fun x => u (x+cen c)) (G (BT c a)) = yv u a := by
    have : G (BT c a) = fun x => G (BG a) (x+cen c) := by
      ext x; refine (Ggp ..).trans (Eq.trans ?_ (Ggp ..).symm); congr 2; simp [nsq, cen]; ring
    rw [this, ipsh]; /-> ⊢ ip u (G (BG a)) = yv u a -/ rfl
  have w (z) : WW (fun x => u (x+z)) (fun x => u (x+z)) = ∫ x, u x*u x/‖x-z‖ := by
    rw [← integral_add_right_eq_self _ z]; /-> ⊢ (WW (fun x => u (x + z)) fun x => u (x + z)) = ∫ (x : Space), u (x + z) * u (x + z) / ‖x + z - z‖ ∂volume -/ simp [WW]
  simp only [e, w, KEsh, ipsh] at a
  --> a : ∀ c < 3, ∫ (x : Space), u x * u x / ‖x - cen c‖ ≤ (KE d + hk ^ 2 * ip u u) / (2 * hk) / (↑(hN c) + 1) + (1.375 * heps c + 11e-4) * ip u u + 5.5 * ∑ x ∈ range (hn c), (∑ x_1 ∈ range NP, hF c x x_1 * yv u x_1) ^ 2
  have b (c) := radint h F.r3.1 (radck F.r3) (cen c)
  --> b : ∀ (c : ℕ), 1 * ∫ (x : Space), u x * u x * NF 0 (x - cen c) ≤ (1.004 * ∫ (x : Space), u x * u x / ‖x - cen c‖) + 4 * 4e-5 * KE d + 1e-3 * ip u u
  have k : 0 ≤ KE d := sum_nonneg fun _ _ => ipnn _
  have a0 := a 0 (by omega); have a1 := a 1 (by omega); have a2 := a 2 (by omega)
  --> a0 : ∫ (x : Space), u x * u x / ‖x - cen 0‖ ≤ (KE d + hk ^ 2 * ip u u) / (2 * hk) / (↑(hN 0) + 1) + (1.375 * heps 0 + 11e-4) * ip u u + 5.5 * ∑ x ∈ range (hn 0), (∑ x_1 ∈ range NP, hF 0 x x_1 * yv u x_1) ^ 2
  --> a1 : ∫ (x : Space), u x * u x / ‖x - cen 1‖ ≤ (KE d + hk ^ 2 * ip u u) / (2 * hk) / (↑(hN 1) + 1) + (1.375 * heps 1 + 11e-4) * ip u u + 5.5 * ∑ x ∈ range (hn 1), (∑ x_1 ∈ range NP, hF 1 x x_1 * yv u x_1) ^ 2
  --> a2 : ∫ (x : Space), u x * u x / ‖x - cen 2‖ ≤ (KE d + hk ^ 2 * ip u u) / (2 * hk) / (↑(hN 2) + 1) + (1.375 * heps 2 + 11e-4) * ip u u + 5.5 * ∑ x ∈ range (hn 2), (∑ x_1 ∈ range NP, hF 2 x x_1 * yv u x_1) ^ 2
  unfold CC; simp only [BFS, BFm, BF1]; simp only [VNe h.n, sum_range_succ, sum_range_zero, ch, kap, eta, c00, hk, F.hN.1, F.hN.2.1, F.hN.2.2, sq, Nat.reduceLT, lt_self_iff_false, if_true, if_false, Nat.cast_ofNat] at a0 a1 a2 ⊢
  --> a0 : … ≤ (KE d + 151 / 64 * (151 / 64) * ip u u) / (2 * (151 / 64)) / (5 + 1) + (1.375 * heps 0 + 11e-4) * ip u u + 5.5 * ∑ x ∈ range (hn 0), … * ∑ x_1 ∈ range NP, hF 0 x x_1 * yv u x_1
  --> a1 : … ≤ (KE d + 151 / 64 * (151 / 64) * ip u u) / (2 * (151 / 64)) / (5 + 1) + (1.375 * heps 1 + 11e-4) * ip u u + 5.5 * ∑ x ∈ range (hn 1), … * ∑ x_1 ∈ range NP, hF 1 x x_1 * yv u x_1
  --> a2 : … ≤ (KE d + 151 / 64 * (151 / 64) * ip u u) / (2 * (151 / 64)) / (2 + 1) + (1.375 * heps 2 + 11e-4) * ip u u + 5.5 * ∑ x ∈ range (hn 2), … * ∑ x_1 ∈ range NP, hF 2 x x_1 * yv u x_1
  --> ⊢ (long)
  have b0 := b 0; have b1 := b 1; have b2 := b 2; norm_num only at a0 a1 a2 b0 b1 b2 ⊢; linear_combination 6*b0+6*b1+b2+251/250*(6*a0+6*a1+a2)+(1/2-52/262144-52/25000-251/250*7/3*32/151)*k
def dcn (c : ℕ) : Space := !₂[0,0,dz c]
def RF (w : ℕ → ℝ) := lin NK w fun k => ga (ke k)
lemma Nice.RF (w) : Nice (RF w) := .lin fun _ => .ga (posp _)
macro_rules | `(tactic| nice1) => `(tactic| nap Nice.RF)
lemma UFe (w x) : UF w x = ∑ c ∈ range 2, RF (w c) (x-dcn c) := sum_congr rfl fun _ _ => sum_congr rfl fun _ _ => congrArg _ (Ggp ..)
lemma RFu (g o c x) : RF (uc g o c) x = par g o c*RF (fc g 0) x-par g o (c+2)*RF (fc g 1) x := by
  simp only [RF, lin, uc, mul_sum, ← sum_sub_distrib]; /-> ⊢ ∑ a ∈ range NK, (par g o c * fc g 0 a - par g o (c + 2) * fc g 1 a) * ga (ke a) x = ∑ x_1 ∈ range NK, (par g o c * (fc g 0 x_1 * ga (ke x_1) x) - par g o (c + 2) * (fc g 1 x_1 * ga (ke x_1) x)) -/ sring
lemma RFx (g o c x) : RF (xc g o c) x = par g o c*RF (fc g 2) x-RF (uc g o c) x := by
  simp only [RF, lin, xc, mul_sum, ← sum_sub_distrib]; /-> ⊢ ∑ a ∈ range NK, (par g o c * fc g 2 a - uc g o c a) * ga (ke a) x = ∑ x_1 ∈ range NK, (par g o c * (fc g 2 x_1 * ga (ke x_1) x) - uc g o c x_1 * ga (ke x_1) x) -/ sring
lemma mixle {p a b c d : ℝ} (h : 0 ≤ p) (k : 0 ≤ 1-p) (x : a ≤ b) (y : c ≤ d) : (1-p)*a+p*c ≤ (1-p)*b+p*d := by gcongr
lemma Umin (F : Facts) {g o c} (hg : g < 2) (ho : o < 16) (hc : c < 2) (x) : 0 ≤ RF (uc g o c) x+um g o c := by
  obtain ⟨i,hi,-,p,p0,p1,h⟩ := encl 1 (norm_nonneg x)
  --> i : ℕ;  hi : i < NC 1 + 1;  p : ℝ;  p0 : 0 ≤ p;  p1 : 0 ≤ 1 - p
  --> h : ∀ {f : ℝ → ℝ} {m b : ℝ → ℕ → ℝ}, Tay f m b → |f (‖x‖ ^ 2) - ((1 - p) * tv 1 m i 0 + p * tv 1 m i 1)| ≤ ter 1 m b i
  have a (f) : |RF (fc g f) x-((1-p)*TFv g f i 0+p*TFv g f i 1)| ≤ TFe g f i := h (.sum NK (fc g f) fun k => .exp (ke k) (posp _))
  have b := F.um g hg o ho c hc i hi
  --> b : ∀ e < 2, 0 ≤ par g o c * (TFv g 0 i e - TFe g 0 i) - par g o (c + 2) * (TFv g 1 i e + TFe g 1 i) + um g o c
  have q := (F.op g hg o ho).2.2.2.2.2.1
  --> q : ∀ k < 4, 0 ≤ par g o k
  rw [RFu]; /-> ⊢ 0 ≤ par g o c * RF (fc g 0) x - par g o (c + 2) * RF (fc g 1) x + um g o c -/ linarith [mixle p0 p1 (b 0 (by omega)) (b 1 (by omega)), mul_le_mul_of_nonneg_left (abs_le.1 (a 0)).1 (q c (by omega)), mul_le_mul_of_nonneg_left (abs_le.1 (a 1)).2 (q (c+2) (by omega))]
lemma iVN {f} (h : Nice f) {v : ℕ → ℕ → ℝ} (e : ∀ c k, ∫ x, f x*G (NG c k) x = v c k) : ∫ x, f x*VN x = ∑ c ∈ range 3, -ch c*∑ k ∈ range (nl 0), nw 0 k*v c k :=
  ilc (s := range 3) (c := fun c => -ch c) (F := fun c => lin (nl 0) (nw 0) fun k => G (NG c k)) fun c => ilc (e c)
lemma iUF {f} (w) (h : Nice f) {v : ℕ → ℕ → ℝ} (e : ∀ c k, ∫ x, f x*G (UG c k) x = v c k) : ∫ x, f x*UF w x = ∑ c ∈ range 2, ∑ k ∈ range NK, w c k*v c k := by
  simp only [UF, mul_sum]; rw [isum (by nice)]; sc; /-> x✝¹ : ℕ;  x✝ : x✝¹ ∈ range 2  ⊢ ∫ (x : Space), f x * lin NK (w x✝¹) (fun k => G (UG x✝¹ k)) x = ∑ k ∈ range NK, w x✝¹ k * v x✝¹ k -/ exact ilc (e _)
lemma iUU (q) [PosG q] (w) : ∫ x, G q x*UF w x*UF w x = ∑ c ∈ range 2, ∑ k ∈ range NK, w c k*∑ d ∈ range 2, ∑ l ∈ range NK, w d l*GI (q+UG c k+UG d l) :=
  iUF w (by nice) fun c k => by simp only [mul_right_comm _ (UF _ _), Gmul]; /-> ⊢ ∫ (x : Space), G (q + UG c k) x * UF w x = ∑ d ∈ range 2, ∑ l ∈ range NK, w d l * GI (q + UG c k + UG d l) -/ exact iUF w (by nice) fun _ _ => ipG ..
lemma keyG (F : Facts) {a b} (ha : a < NB) (hb : b < NB) (q : ℕ → ℝ) (h1 : q 1 = 0) (h2 : q 2 = 0) : GI (BG a+BG b+q) = GI (KG (ky a b)+q) := by
  obtain ⟨p,z,c,r⟩ := F.ky a ha b hb
  --> p : BG a 0 + BG b 0 = KG (ky a b) 0;  z : BG a 3 + BG b 3 = KG (ky a b) 3
  --> c : BG a 4 + BG b 4 = KG (ky a b) 4
  --> r : (BG a 1 + BG b 1) ^ 2 + (BG a 2 + BG b 2) ^ 2 = KG (ky a b) 1 ^ 2 + KG (ky a b) 2 ^ 2
  simp only [sq] at r; /-> r : (BG a 1 + BG b 1) * (BG a 1 + BG b 1) + (BG a 2 + BG b 2) * (BG a 2 + BG b 2) = KG (ky a b) 1 * KG (ky a b) 1 + KG (ky a b) 2 * KG (ky a b) 2 -/ simp only [GI, gi, Pi.add_apply, h1, h2, add_zero, p, z, c, r]
def VT (g o : ℕ) (x : Space) := VN x+UF (uc g o) x
def hx (g o a : ℕ) (x : Space) := G (BG a) x*VT g o x-kap*lap (BG a) x
lemma Nice.VT (g o) : Nice (VT g o) := by unfold _root_.VT; /-> ⊢ Nice fun x => _root_.VN x + _root_.UF (uc g o) x -/ nice
macro_rules | `(tactic| nice1) => `(tactic| nap Nice.VT)
lemma nhx (g o a) : Nice (hx g o a) := by unfold hx; /-> ⊢ Nice fun x => G (BG a) x * VT g o x - kap * lap (BG a) x -/ nice
lemma Hints (F : Facts) {a b} (ha : a < NB) (hb : b < NB) (g o) : ip (hx g o a) (G (BG b)) = HA g o a b ∧ ip (hx g o a) (hx g o b) = H2 g o a b := by
  have K := keyG F ha hb
  --> K : ∀ (q : ℕ → ℝ), q 1 = 0 → q 2 = 0 → GI (BG a + BG b + q) = GI (KG (ky a b) + q)
  have K2 (q r : ℕ → ℝ) (h1 : (q+r) 1 = 0) (h2 : (q+r) 2 = 0) : GI (BG a+BG b+q+r) = GI (KG (ky a b)+q+r) := by rw [add_assoc, K _ h1 h2, add_assoc]
  have n1 : ∫ x, G (BG a+BG b) x*VN x = IN (ky a b) := iVN (by nice) fun c k => (ipG ..).trans (K _ (mul_zero _) (mul_zero _))
  have u1 := iUF (uc g o) (.G (BG a+BG b)) (v := IU (ky a b)) fun c k => (ipG ..).trans (K _ (mul_zero _) (mul_zero _))
  --> u1 : ∫ (x : Space), G (BG a + BG b) x * UF (uc g o) x = ∑ c ∈ range 2, ∑ k ∈ range NK, uc g o c k * IU (ky a b) c k
  have nn : ∫ x, G (BG a+BG b) x*VN x*VN x = INN (ky a b) := iVN (by nice) fun c k => by
    --> c k : ℕ
    --> ⊢ ∫ (x : Space), G (BG a + BG b) x * VN x * G (NG c k) x = ∑ d ∈ range 3, -ch d * ∑ l ∈ range (nl 0), nw 0 l * (gNN (ky a b) k l * gj (KN (ky a b) c k 0 + NG d l 0) (KN (ky a b) c k 1 + NG d l 1) (KN (ky a b) c k 2 + NG d l 2) (KN (ky a b) c k 3 + NG d l 3) (KN (ky a b) c k 4 + NG d l 4))
    simp only [mul_right_comm _ (VN _)]; /-> ⊢ ∫ (x : Space), G (BG a + BG b) x * G (NG c k) x * VN x = … -/ exact iVN (by nice) fun d l => (iG3 ..).trans (K2 _ _ (by simp [NG, gp]) (by simp [NG, gp]))
  have un := iUF (uc g o) ((Nice.G (BG a+BG b)).mull Nice.VN.slow) (v := IUN (ky a b)) fun c k => by
    --> c k : ℕ  ⊢ ∫ (x : Space), G (BG a + BG b) x * VN x * G (UG c k) x = IUN (ky a b) c k
    simp only [mul_right_comm _ (VN _)]; /-> ⊢ ∫ (x : Space), G (BG a + BG b) x * G (UG c k) x * VN x = IUN (ky a b) c k -/ exact iVN (by nice) fun d l => (iG3 ..).trans (K2 _ _ (by simp [NG, UG, gp]) (by simp [NG, UG, gp]))
  --> un : ∫ (x : Space), G (BG a + BG b) x * VN x * UF (uc g o) x = ∑ c ∈ range 2, ∑ k ∈ range NK, uc g o c k * IUN (ky a b) c k
  have uu := iUU (BG a+BG b) (uc g o)
  --> uu : ∫ (x : Space), G (BG a + BG b) x * UF (uc g o) x * UF (uc g o) x = ∑ c ∈ range 2, ∑ k ∈ range NK, uc g o c k * ∑ d ∈ range 2, ∑ l ∈ range NK, uc g o d l * GI (BG a + BG b + UG c k + UG d l)
  simp only [show ∀ c k d l, GI (BG a+BG b+UG c k+UG d l) = IUU (ky a b) c k d l from fun _ _ _ _ => K2 _ _ (by simp [UG, gp]) (by simp [UG, gp])] at uu
  --> uu : … = ∑ x ∈ range 2, ∑ x_1 ∈ range NK, uc g o x x_1 * ∑ x_2 ∈ range 2, ∑ x_3 ∈ range NK, uc g o x_2 x_3 * IUU (ky a b) x x_1 x_2 x_3
  have ls : ∫ x, lap (BG a) x*G (BG b) x = LS a b := lapG ..
  have lv (a b) : ∫ x, lap (BG a) x*G (BG b) x*VT g o x = LV a b g o := by
    simp only [VT, mul_add]; rw [iadd (by nice) (by nice)]
    --> ⊢ (∫ (x : Space), lap (BG a) x * G (BG b) x * VN x) + ∫ (x : Space), lap (BG a) x * G (BG b) x * UF (uc g o) x = LV a b g o
    refine congrArg₂ _ (iVN (by nice) fun c k => ?_) (iUF _ (by nice) fun c k => ?_) <;> (simp only [mul_assoc, Gmul, lapG, ← add_assoc]; rfl)
  have ll : ∫ x, lap (BG a) x*lap (BG b) x = LL a b := by
    simp only [lap.eq_1 (BG b), mul_sum _ _ (lap _ _), mul_left_comm (lap _ _) (lc ..)]; ilin; simp only [lapmon]; /-> ⊢ ∑ x ∈ range 3, ∑ x_1 ∈ range 3, lc x_1 (BG b 0) (BG b (x + 1)) * (GI (BG a + BG b) * ∑ k ∈ range 3, ∑ n ∈ range 3, lc n (BG a 0) (BG a (k + 1)) * GM (Numerics.un k n 0 + Numerics.un x x_1 0) (Numerics.un k n 1 + Numerics.un x x_1 1) (Numerics.un k n 2 + Numerics.un x x_1 2) (BG a + BG b)) = LL a b -/ rfl
  constructor
  --> ⊢ ip (hx g o a) (G (BG b)) = HA g o a b
  · trans ∫ x, G (BG a+BG b) x*VN x+G (BG a+BG b) x*UF (uc g o) x-kap*(lap (BG a) x*G (BG b) x)
    --> ⊢ ip (hx g o a) (G (BG b)) = ∫ (x : Space), G (BG a + BG b) x * VN x + G (BG a + BG b) x * UF (uc g o) x - kap * (lap (BG a) x * G (BG b) x)
    · simp only [ip, hx, VT, ← Gmul]; /-> ⊢ ∫ (x : Space), (G (BG a) x * (VN x + UF (uc g o) x) - kap * lap (BG a) x) * G (BG b) x = ∫ (x : Space), G (BG a) x * G (BG b) x * VN x + G (BG a) x * G (BG b) x * UF (uc g o) x - kap * (lap (BG a) x * G (BG b) x) -/ iring
    --> ⊢ ∫ (x : Space), G (BG a + BG b) x * VN x + G (BG a + BG b) x * UF (uc g o) x - kap * (lap (BG a) x * G (BG b) x) = HA g o a b
    · ilin; rw [n1, u1, ls]; /-> ⊢ IN (ky a b) + ∑ c ∈ range 2, ∑ k ∈ range NK, uc g o c k * IU (ky a b) c k - kap * LS a b = HA g o a b -/ rfl
  --> ⊢ ip (hx g o a) (hx g o b) = H2 g o a b
  · trans ∫ x, kap^2*(lap (BG a) x*lap (BG b) x)-kap*(lap (BG a) x*G (BG b) x*VT g o x+lap (BG b) x*G (BG a) x*VT g o x)+(G (BG a+BG b) x*VN x*VN x+2*(G (BG a+BG b) x*VN x*UF (uc g o) x)+G (BG a+BG b) x*UF (uc g o) x*UF (uc g o) x)
    --> ⊢ ip (hx g o a) (hx g o b) = ∫ (x : Space), kap ^ 2 * (lap (BG a) x * lap (BG b) x) - kap * (lap (BG a) x * G (BG b) x * VT g o x + lap (BG b) x * G (BG a) x * VT g o x) + (G (BG a + BG b) x * VN x * VN x + 2 * (G (BG a + BG b) x * VN x * UF (uc g o) x) + G (BG a + BG b) x * UF (uc g o) x * UF (uc g o) x)
    · simp only [ip, hx, VT, ← Gmul]; iring
    --> ⊢ ∫ (x : Space), kap ^ 2 * (lap (BG a) x * lap (BG b) x) - kap * (lap (BG a) x * G (BG b) x * VT g o x + lap (BG b) x * G (BG a) x * VT g o x) + (G (BG a + BG b) x * VN x * VN x + 2 * (G (BG a + BG b) x * VN x * UF (uc g o) x) + G (BG a + BG b) x * UF (uc g o) x * UF (uc g o) x) = H2 g o a b
    · ilin; rw [nn, un, uu, ll, lv, lv]; /-> ⊢ kap ^ 2 * LL a b - kap * (LV a b g o + LV b a g o) + (INN (ky a b) + 2 * ∑ c ∈ range 2, ∑ k ∈ range NK, uc g o c k * IUN (ky a b) c k + ∑ x ∈ range 2, ∑ x_1 ∈ range NK, uc g o x x_1 * ∑ x_2 ∈ range 2, ∑ x_3 ∈ range NK, uc g o x_2 x_3 * IUU (ky a b) x x_1 x_2 x_3) = H2 g o a b -/ rfl
lemma BSe (a b) : ip (G (BG a)) (G (BG b)) = BS a b := ipG ..
def LB' (n c) := lin n c fun a => G (BG a)
lemma Nice.LB (n c) : Nice (LB' n c) := by unfold LB'; /-> ⊢ Nice (_root_.lin n c fun a => _root_.G (BG a)) -/ nice
macro_rules | `(tactic| nice1) => `(tactic| nap Nice.LB)
lemma ipLB {u} (h : Nice u) (n c) : ip u (LB' n c) = ∑ a ∈ range n, c a*yv u a := iplr h (by nice)
lemma ipLL (n c d) : ip (LB' n c) (LB' n d) = BF n BS c d := by rw [LB', LB', ip2]; simp only [BSe]; /-> ⊢ ∑ x ∈ range n, c x * ∑ x_1 ∈ range n, d x_1 * BS x x_1 = BF n BS c d -/ rfl
lemma yvL (n c b) : yv (LB' n c) b = ∑ a ∈ range n, c a*BS a b := by rw [yv, LB', ipll (by nice) (by nice)]; /-> ⊢ ∑ a ∈ range n, c a * ip (G (BG a)) (G (BG b)) = ∑ a ∈ range n, c a * BS a b -/ simp only [BSe]
lemma strunc {m n} (h : m ≤ n) (f : ℕ → ℝ) : ∑ a ∈ range n, (if a < m then f a else 0) = ∑ a ∈ range m, f a := by
  rw [← sum_filter]; congr 1; ext; simp; omega
lemma sswap (s t : Finset ℕ) (y m : ℕ → ℝ) (P : ℕ → ℕ → ℝ) : ∑ b ∈ s, y b*∑ j ∈ t, m j*P b j = ∑ j ∈ t, (∑ b ∈ s, y b*P b j)*m j := by
  simp only [mul_sum, sum_mul]; rw [sum_comm]; sring
lemma sswap' (s t : Finset ℕ) (y m : ℕ → ℝ) (P : ℕ → ℕ → ℝ) : ∑ b ∈ s, y b*∑ j ∈ t, P b j*m j = ∑ j ∈ t, (∑ b ∈ s, y b*P b j)*m j := by
  simp only [mul_sum, sum_mul]; rw [sum_comm]; sring
lemma lehmann (F : Facts) {g o} (hg : g < 2) (ho : o < 16) {u d} (h : H1 u d) :
    BF (nb g o) (NN g o) (yv u) (yv u) ≤ kap*KE d+(∫ x, u x*u x*VT g o x)+(od g o 0+od g o 1)*ip u u+BF NP CC (yv u) (yv u) := by
  obtain ⟨n0,n1,dp,-,c0,-⟩ := F.op g hg o ho
  --> n0 : NP ≤ nb g o;  n1 : nb g o ≤ NB;  dp : 0 < od g o 1;  c0 : c00 + um g o 0 + um g o 1 ≤ od g o 0
  have nu := h.n; have nd := h.dn; have nh := nhx g o
  --> nu : Nice u;  nd : ∀ (k : Fin 3), Nice (d k);  nh : ∀ (a : ℕ), Nice (hx g o a)
  let n := nb g o
  let U := fun k => ∑ a ∈ range n, yv u a*MU g o a k
  let Z := fun k => ∑ a ∈ range n, yv u a*MZ g o a k
  have P := psdB (F.leh g hg o ho) (yv u)
  --> P : 0 ≤ BF (nb g o) (fun a b => ∑ k ∈ range (nb g o), MU g o a k * Y1 g o b k + ∑ k ∈ range (nb g o), MZ g o a k * Y2 g o b k - NN g o a b) (yv u) (yv u)
  simp only [BFs, BFa, BFS, BF1, mul_comm _ (yv u _)] at P
  --> P : 0 ≤ ∑ x ∈ range (nb g o), (∑ x_1 ∈ range (nb g o), yv u x_1 * MU g o x_1 x) * ∑ x_1 ∈ range (nb g o), yv u x_1 * Y1 g o x_1 x + ∑ x ∈ range (nb g o), (∑ x_1 ∈ range (nb g o), yv u x_1 * MZ g o x_1 x) * ∑ x_1 ∈ range (nb g o), yv u x_1 * Y2 g o x_1 x - BF (nb g o) (NN g o) (yv u) (yv u)
  have y1 : ∑ k ∈ range n, U k*∑ a ∈ range n, yv u a*Y1 g o a k = 2*BF n SC U (yv u)-BF n (M1 g o) U U+2/od g o 1*BF n (MH g o) U Z := by
    unfold BF; rw [mul_sum, mul_sum, ← sum_sub_distrib, ← sum_add_distrib]; refine sum_congr rfl fun k hk => ?_
    --> k : ℕ;  hk : k ∈ range n
    --> ⊢ … = 2 * (U k * ∑ b ∈ range n, yv u b * SC k b) - U k * ∑ b ∈ range n, U b * M1 g o k b + 2 / od g o 1 * (U k * ∑ b ∈ range n, Z b * MH g o k b)
    rw [sum_congr rfl fun a ha => by rw [Y1, if_pos ⟨mem_range.1 ha, mem_range.1 hk⟩]]
    --> ⊢ U k * ∑ a ∈ range n, yv u a * (2 * SC k a - ∑ k_1 ∈ range (nb g o), M1 g o k k_1 * MU g o a k_1 + 2 / od g o 1 * ∑ k_1 ∈ range (nb g o), MH g o k k_1 * MZ g o a k_1) = …
    simp only [mul_add, mul_sub, sum_add_distrib, sum_sub_distrib, mul_left_comm (yv u _), ← mul_sum, sswap, U, Z, n]; ring
  have y2 : ∑ k ∈ range n, Z k*∑ a ∈ range n, yv u a*Y2 g o a k = 2*ip u (LB' n Z)-1/od g o 1*BF n BS Z Z := by
    rw [ipLB nu, BF, mul_sum, mul_sum, ← sum_sub_distrib]; refine sum_congr rfl fun k hk => ?_
    --> k : ℕ;  hk : k ∈ range n
    --> ⊢ … = 2 * (Z k * yv u k) - 1 / od g o 1 * (Z k * ∑ b ∈ range n, Z b * BS k b)
    rw [sum_congr rfl fun a ha => by rw [Y2, if_pos ⟨mem_range.1 ha, mem_range.1 hk⟩]]
    --> ⊢ Z k * ∑ a ∈ range n, yv u a * (2 * dl k a - 1 / od g o 1 * ∑ k_1 ∈ range (nb g o), BS k k_1 * MZ g o a k_1) = …
    simp only [mul_sub, sum_sub_distrib, mul_left_comm (yv u _), ← mul_sum, sswap, sdl (mem_range.1 hk)]; simp only [Z, n]; /-> ⊢ (∑ a ∈ range (nb g o), yv u a * MZ g o a k) * (2 * yv u k) - (∑ a ∈ range (nb g o), yv u a * MZ g o a k) * (1 / od g o 1 * ∑ x ∈ range (nb g o), (∑ b ∈ range (nb g o), yv u b * MZ g o b x) * BS k x) = 2 * ((∑ a ∈ range (nb g o), yv u a * MZ g o a k) * yv u k) - 1 / od g o 1 * ((∑ a ∈ range (nb g o), yv u a * MZ g o a k) * ∑ x ∈ range (nb g o), (∑ b ∈ range (nb g o), yv u b * MZ g o b x) * BS k x) -/ ring
  erw [y1, y2] at P; clear y1 y2; clear_value U Z
  --> P : 0 ≤ 2 * BF n SC U (yv u) - BF n (M1 g o) U U + 2 / od g o 1 * BF n (MH g o) U Z + (2 * ip u (LB' n Z) - 1 / od g o 1 * BF n BS Z Z) - BF (nb g o) (NN g o) (yv u) (yv u)
  let w := LB' n U
  let p := lin n U (hx g o)
  have nw : Nice w := .LB ..
  have np : Nice p := .lin nh
  have e1 (Z) : BF n (HA g o) U Z = ip p (LB' n Z) := (BFc fun a ha b hb => (Hints F (ha.trans_le n1) (hb.trans_le n1) g o).1.symm).trans (ip2 (G := fun a => G (BG a)) nh).symm
  have e1' : BF n (fun a b => HA g o b a) U U = ip p w := by rw [← e1]; simp only [BF, mul_sum]; rw [sum_comm]; /-> ⊢ ∑ y ∈ range n, ∑ x ∈ range n, U x * (U y * HA g o y x) = ∑ x ∈ range n, ∑ i ∈ range n, U x * (U i * HA g o x i) -/ sring
  have e2 : BF n (H2 g o) U U = ip p p := (BFc fun a ha b hb => (Hints F (ha.trans_le n1) (hb.trans_le n1) g o).2.symm).trans (ip2 nh nh).symm
  have e3 (y) : BF n SC U y = BF NP CC (yv w) y := by
    simp only [BF, SC, mul_ite, mul_zero, n, strunc n0, w, yvL]; simp only [sswap _ _ y]; /-> ⊢ ∑ x ∈ range (nb g o), U x * ∑ j ∈ range NP, (∑ b ∈ range NP, y b * CC j b) * BS x j = ∑ x ∈ range NP, (∑ a ∈ range (nb g o), U a * BS a x) * ∑ b ∈ range NP, y b * CC x b -/ rw [sswap]
  have e4 : BF n SCS U U = BF NP CC (yv w) (yv w) := by
    rw [← e3]; simp only [BF, SCS]; sc; congr 1; rw [sswap, ← strunc n0]; refine sum_congr rfl fun k _ => ?_
    --> x✝¹ : x✝² ∈ range n;  k : ℕ;  x✝ : k ∈ range n
    --> ⊢ (if k < NP then (∑ b ∈ range n, U b * BS b k) * SC x✝² k else 0) = yv w k * SC x✝² k
    simp only [w, yvL, SC]; /-> ⊢ (if k < NP then (∑ b ∈ range n, U b * BS b k) * if k < NP then ∑ k_1 ∈ range NP, BS x✝² k_1 * CC k_1 k else 0 else 0) = (∑ b ∈ range n, U b * BS b k) * if k < NP then ∑ k_1 ∈ range NP, BS x✝² k_1 * CC k_1 k else 0 -/ split_ifs <;> simp
  rw [BFc (M := M1 g o) fun a ha b hb => if_pos ⟨ha,hb⟩, BFc (M := MH g o) fun a ha b hb => if_pos ⟨ha,hb⟩] at P
  --> P : 0 ≤ 2 * BF n SC U (yv u) - BF (nb g o) (fun a b => Hp g o a b + SCS a b + (H2 g o a b + od g o 0 * (HA g o a b + HA g o b a) + od g o 0 ^ 2 * BS a b) / od g o 1) U U + 2 / od g o 1 * BF (nb g o) (Hp g o) U Z + … - BF (nb g o) (NN g o) (yv u) (yv u)
  dsimp only [n] at e1 e1' e2 e3 e4 P; unfold Hp at P
  --> P : 0 ≤ 2 * BF (nb g o) SC U (yv u) - BF (nb g o) (fun a b => HA g o a b + od g o 0 * BS a b + SCS a b + …) U U + 2 / od g o 1 * BF (nb g o) (fun a b => HA g o a b + od g o 0 * BS a b) U Z + (2 * ip u (LB' (nb g o) Z) - 1 / od g o 1 * BF (nb g o) BS Z Z) - BF (nb g o) (NN g o) (yv u) (yv u)
  --> e1 : ∀ (Z : ℕ → ℝ), BF (nb g o) (HA g o) U Z = ip p (LB' (nb g o) Z)
  --> e1' : BF (nb g o) (fun a b => HA g o b a) U U = ip p w;  e2 : BF (nb g o) (H2 g o) U U = ip p p
  --> e3 : ∀ (y : ℕ → ℝ), BF (nb g o) SC U y = BF NP CC (yv w) y
  --> e4 : BF (nb g o) SCS U U = BF NP CC (yv w) (yv w)
  simp only [div_eq_inv_mul, BFa, BFm, e1, e1', e2, e3, e4, ← ipLL] at P
  have hw : H1 w _ := H1.lin (fun a => .G (BG a)) n U
  --> hw : H1 w fun k => lin n U fun x => dG (BG x) k
  have ib {v e} (k : H1 v e) : kap*∑ k, ip (e k) (lin n U fun a => dG (BG a) k)+∫ x, v x*w x*VT g o x = ip v p := by
    have := k.n
    --> this : Nice v
    rw [ibpL k BG, show p = fun x => w x*VT g o x-kap*lin n U (fun a => lap (BG a)) x by ext x; simp only [p, w, LB', lin, hx, sum_mul, mul_sum, ← sum_sub_distrib]; /-> x : Space  ⊢ ∑ a ∈ range n, U a * (G (BG a) x * VT g o x - kap * lap (BG a) x) = ∑ x_1 ∈ range n, (U x_1 * G (BG x_1) x * VT g o x - kap * (U x_1 * lap (BG x_1) x)) -/ sring]
    --> ⊢ kap * -ip v (lin n U fun a => lap (BG a)) + ∫ (x : Space), v x * w x * VT g o x = ip v fun x => w x * VT g o x - kap * lin n U (fun a => lap (BG a)) x
    iplin; simp only [ip, mul_assoc]; /-> ⊢ (kap * -∫ (x : Space), v x * lin n U (fun a => lap (BG a)) x) + ∫ (x : Space), v x * (w x * VT g o x) = (∫ (x : Space), v x * (w x * VT g o x)) - kap * ∫ (x : Space), v x * lin n U (fun a => lap (BG a)) x -/ ring
  have A := apri F (h.sub hw)
  --> A : 0 ≤ (((kap * KE fun k x => d k x - lin n U (fun x => dG (BG x) k) x) + ∫ (x : Space), (u x - w x) * (u x - w x) * VN x) + c00 * ip (fun x => u x - w x) fun x => u x - w x) + BF NP CC (yv fun x => u x - w x) (yv fun x => u x - w x)
  have B := imono (f := fun x => (u x-w x)*(u x-w x)*VN x+(c00-od g o 0)*(u x*u x-2*(u x*w x)+w x*w x)) (g := fun x => u x*u x*VT g o x-2*(u x*w x*VT g o x)+w x*w x*VT g o x) fun x => by
    --> x : Space
    --> ⊢ (u x - w x) * (u x - w x) * VN x + (c00 - od g o 0) * (u x * u x - 2 * (u x * w x) + w x * w x) ≤ u x * u x * VT g o x - 2 * (u x * w x * VT g o x) + w x * w x * VT g o x
    have : 0 ≤ UF (uc g o) x+od g o 0-c00 := by
      simp only [UFe, sum_range_succ, sum_range_zero]; /-> ⊢ 0 ≤ 0 + RF (uc g o 0) (x - dcn 0) + RF (uc g o 1) (x - dcn 1) + od g o 0 - c00 -/ linarith [Umin F hg ho (c := 0) (by omega) (x-dcn 0), Umin F hg ho (c := 1) (by omega) (x-dcn 1)]
    unfold VT; /-> ⊢ … ≤ u x * u x * (VN x + UF (uc g o) x) - 2 * (u x * w x * (VN x + UF (uc g o) x)) + w x * w x * (VN x + UF (uc g o) x) -/ linarith [mul_nonneg this (sq_nonneg (u x-w x))]
  --> B : ∫ (x : Space), (u x - w x) * (u x - w x) * VN x + (c00 - od g o 0) * (u x * u x - 2 * (u x * w x) + w x * w x) ≤ ∫ (x : Space), u x * u x * VT g o x - 2 * (u x * w x * VT g o x) + w x * w x * VT g o x
  ilin at B; rw [← ip.eq_1 u u, ← ip.eq_1 u w, ← ip.eq_1 w w] at B
  --> B : (∫ (x : Space), (u x - w x) * (u x - w x) * VN x) + (c00 - od g o 0) * (ip u u - 2 * ip u w + ip w w) ≤ ((∫ (x : Space), u x * u x * VT g o x) - 2 * ∫ (a : Space), u a * w a * VT g o a) + ∫ (x : Space), w x * w x * VT g o x
  have C : BF NP CC (yv fun x => u x-w x) (yv fun x => u x-w x) = BF NP CC (yv u) (yv u)-2*BF NP CC (yv w) (yv u)+BF NP CC (yv w) (yv w) := by
    unfold CC; simp only [BFS, BFm, BF1, ← ipLB nu, ← ipLB nw, ← ipLB (nu.sub nw)]; iplin
    simp only [mul_sum, ← sum_sub_distrib, ← sum_add_distrib]; /-> ⊢ ∑ x ∈ range 3, ∑ i ∈ range (hn x), 5.522 * ch x * ((ip u (LB' NP (hF x i)) - ip w (LB' NP (hF x i))) * (ip u (LB' NP (hF x i)) - ip w (LB' NP (hF x i)))) = ∑ x ∈ range 3, ∑ x_1 ∈ range (hn x), (5.522 * ch x * (ip u (LB' NP (hF x x_1)) * ip u (LB' NP (hF x x_1))) - 2 * (5.522 * ch x * (ip w (LB' NP (hF x x_1)) * ip u (LB' NP (hF x x_1)))) + 5.522 * ch x * (ip w (LB' NP (hF x x_1)) * ip w (LB' NP (hF x x_1)))) -/ sring
  have D := ipam 1 nu (g := fun x => LB' n Z x-(p x+od g o 0*w x)) (by nice) dp
  --> D : (2 * 1 * ip u fun x => LB' n Z x - (p x + od g o 0 * w x)) ≤ od g o 1 * ip u u + (od g o 1)⁻¹ * 1 ^ 2 * ip (fun x => LB' n Z x - (p x + od g o 0 * w x)) fun x => LB' n Z x - (p x + od g o 0 * w x)
  have i1 := ib h; have i2 := ib hw
  --> i1 : kap * ∑ k, ip (d k) (lin n U fun a => dG (BG a) k) + ∫ (x : Space), u x * w x * VT g o x = ip u p
  --> i2 : kap * ∑ k, ip (lin n U fun x => dG (BG x) k) (lin n U fun a => dG (BG a) k) + ∫ (x : Space), w x * w x * VT g o x = ip w p
  rw [C, KE] at A; iplin at A D
  --> A : 0 ≤ (kap * ∑ x, (ip (d x) (d x) - ip (lin n U fun x_1 => dG (BG x_1) x) (d x) - (ip (d x) (lin n U fun x_1 => dG (BG x_1) x) - ip (lin n U fun x_1 => dG (BG x_1) x) (lin n U fun x_1 => dG (BG x_1) x))) + …) + c00 * (ip u u - ip w u - (ip u w - ip w w)) + (BF NP CC (yv u) (yv u) - 2 * BF NP CC (yv w) (yv u) + BF NP CC (yv w) (yv w))
  --> D : 2 * 1 * (ip u (LB' n Z) - (ip u p + od g o 0 * ip u w)) ≤ od g o 1 * ip u u + (od g o 1)⁻¹ * 1 ^ 2 * (ip (LB' n Z) (LB' n Z) - (ip p (LB' n Z) + od g o 0 * ip w (LB' n Z)) - (ip (LB' n Z) p - (ip p p + od g o 0 * ip w p) + od g o 0 * (ip (LB' n Z) w - (ip p w + od g o 0 * ip w w))))
  simp only [sum_sub_distrib, ipc (lin _ _ _) (d _), ipc w u] at A
  --> A : 0 ≤ (kap * (∑ x, ip (d x) (d x) - ∑ x, … - (∑ x, ip (d x) (lin n U fun x_1 => dG (BG x_1) x) - ∑ x, …)) + …) + c00 * (ip u u - ip u w - (ip u w - ip w w)) + …
  rw [ipc (LB' n Z) p, ipc (LB' n Z) w, ipc w p] at D
  --> D : … ≤ od g o 1 * ip u u + (od g o 1)⁻¹ * 1 ^ 2 * (… - (ip p (LB' n Z) - (ip p p + od g o 0 * ip p w) + od g o 0 * (ip w (LB' n Z) - (ip p w + od g o 0 * ip w w))))
  rw [ipc w p] at i2; rw [KE]; simp only [w, n] at *; linarith
end
noncomputable section
open MeasureTheory Finset Function Real Numerics
macro_rules | `(tactic| nice1) => `(tactic| ((with_reducible apply Nice.lin (E := Space)); intro _; beta_reduce; nice))
def ph (g c : ℕ) := lin 8 (pw g c) fun s => G (PG c s)
lemma Nice.ph (g c) : Nice (ph g c) := by unfold _root_.ph; /-> ⊢ Nice (_root_.lin 8 (pw g c) fun s => _root_.G (PG c s)) -/ nice
macro_rules | `(tactic| nice1) => `(tactic| nap Nice.ph)
lemma pho (F : Facts) {g} (hg : g < 2) {c d} (hc : c < 2) (hd : d < 2) : ip (ph g c) (ph g d) = dl c d := by
  let u := fun c => lin 8 (pu g c) fun s => G (PG c s)
  have e (c) : ph g c = fun x => (√(pn g c))⁻¹*u c x := by ext x; simp only [ph, u, lin, pw, mul_sum]; /-> x : Space  ⊢ ∑ a ∈ range 8, pu g c a / √(pn g c) * G (PG c a) x = ∑ i ∈ range 8, (√(pn g c))⁻¹ * (pu g c i * G (PG c i) x) -/ sring
  have a (c) : ip (u c) (u c) = pn g c := by rw [ip2]; simp only [ipG]; /-> ⊢ ∑ x ∈ range 8, pu g c x * ∑ x_1 ∈ range 8, pu g c x_1 * GI (PG c x + PG c x_1) = pn g c -/ rfl
  have b : ip (u 0) (u 1) = 0 := by
    have : u 1 = fun x => lin 8 (pr g) (fun s => G (PG 1 s)) x-po1 g/po2 g*lin 8 (dl · 7) (fun s => G (PG 1 s)) x := by
      ext x; simp only [u, lin, pu, mul_sum, ← sum_sub_distrib, one_ne_zero, if_false]; /-> x : Space  ⊢ ∑ x_1 ∈ range 8, (pr g x_1 - po1 g / po2 g * dl x_1 7) * G (PG 1 x_1) x = ∑ x_1 ∈ range 8, (pr g x_1 * G (PG 1 x_1) x - po1 g / po2 g * (dl x_1 7 * G (PG 1 x_1) x)) -/ sring
    rw [this]; dsimp only [u]; iplin; rw [ip2, ip2]; simp only [ipG]
    --> ⊢ ∑ x ∈ range 8, pu g 0 x * ∑ x_1 ∈ range 8, pr g x_1 * GI (PG 0 x + PG 1 x_1) - po1 g / po2 g * ∑ x ∈ range 8, pu g 0 x * ∑ x_1 ∈ range 8, dl x_1 7 * GI (PG 0 x + PG 1 x_1) = 0
    exact sub_eq_zero.2 (div_mul_cancel₀ (po1 g) (F.pn g hg c hc).2.ne').symm
  rw [e, e, ipml, ipmr, dl]; split_ifs with h
  --> h : c = d  ⊢ (√(pn g c))⁻¹ * ((√(pn g d))⁻¹ * ip (u c) (u d)) = 1
  · subst h; have := (F.pn g hg c hc).1; rw [a]; field_simp; /-> hd : c < 2;  this : 0 < pn g c  ⊢ pn g c = √(pn g c) ^ 2 -/ rw [sq_sqrt this.le]
  --> h : ¬c = d  ⊢ (√(pn g c))⁻¹ * ((√(pn g d))⁻¹ * ip (u c) (u d)) = 0
  · interval_cases c <;> interval_cases d <;> simp [b, ipc (u 1)] at h ⊢
lemma phL (F : Facts) (g) {c} (hc : c < 2) : LB' NP (pc g c) = ph g c := by
  ext x; simp only [LB', ph, lin, pc]; rw [← sswap']; refine sum_congr rfl fun s hs => ?_
  --> x : Space;  s : ℕ;  hs : s ∈ range 8
  --> ⊢ pw g c s * ∑ j ∈ range NP, dl (ix c s) j * G (BG j) x = pw g c s * G (PG c s) x
  obtain ⟨a,b,p,q,r⟩ := F.ix c hc s (mem_range.1 hs)
  --> a : ix c s < NP;  b : be (ix c s) = pe s;  p : bx (ix c s) 0 = 0;  q : bx (ix c s) 1 = 0
  --> r : bx (ix c s) 2 = dz c
  simp only [mul_comm (dl _ _), sdl a]; unfold BG PG; /-> ⊢ pw g c s * G (fun t => gp (be (ix c s)) (bx (ix c s) 0) (bx (ix c s) 1) (bx (ix c s) 2) t) x = pw g c s * G (fun t => gp (pe s) 0 0 (dz c) t) x -/ rw [b,p,q,r]
lemma phsq (g c) : (fun x => ph g c x*ph g c x) = lin 8 (pw g c) fun s => lin (s+1) (fun t => tw s t*pw g c t) fun t => G (PG c s+PG c t) := by
  ext x; /-> x : Space  ⊢ ph g c x * ph g c x = lin 8 (pw g c) (fun s => …) x -/ simp only [ph, linsq, Gmul]
lemma RFsq (w) : (fun x => RF w x*RF w x) = lin NK w fun s => lin (s+1) (fun t => tw s t*w t) fun t => ga (ke s+ke t) := by
  ext x; /-> x : Space  ⊢ RF w x * RF w x = lin NK w (fun s => lin (s + 1) (fun t => tw s t * w t) fun t => ga (ke s + ke t)) x -/ simp only [RF, linsq, gamul]
lemma nk1 (k) : Nice (ga (ke k)) := .ga (posp _)
lemma nk2 (k l) : Nice (ga (ke k+ke l)) := .ga (add_pos (posp _) (posp _))
macro_rules | `(tactic| nice1) => `(tactic| first | nap nk1 | nap nk2)
def JF (g c f : ℕ) := cnv (fun x => ph g c x*ph g c x) (RF (kc g f))
def SF (g c f : ℕ) := cnv (fun x => ph g c x*ph g c x) fun x => RF (kc g f) x*RF (kc g f) x
def sg (g c : ℕ) (y : Space) := RF (fc g 1) (y-dcn c)+ej
lemma Slow.JF (g c f) : Slow (JF g c f) := by unfold _root_.JF; /-> ⊢ Slow (_root_.cnv (fun x => ph g c x * ph g c x) (RF (kc g f))) -/ nice
lemma Slow.SF (g c f) : Slow (SF g c f) := by unfold _root_.SF; /-> ⊢ Slow (_root_.cnv (fun x => ph g c x * ph g c x) fun x => RF (kc g f) x * RF (kc g f) x) -/ nice
lemma Slow.sg (g c) : Slow (sg g c) := by unfold _root_.sg; /-> ⊢ Slow fun y => RF (fc g 1) (y - dcn c) + ej -/ nice
macro_rules | `(tactic| nice1) => `(tactic| first | nap Slow.JF | nap Slow.SF | nap Slow.sg)
lemma Jb (F : Facts) {g c} (hg : g < 2) (hc : c < 2) (y) : RF (fc g 0) (y-dcn c)-ej ≤ JF g c 3 y ∧ |JF g c 4 y-RF (fc g 2) (y-dcn c)| ≤ ex g ∧
    SF g c 1 y-JF g c 1 y^2+0.000001 ≤ sg g c y := by
  obtain ⟨i,hi,-,p,p0,p1,h⟩ := encl 1 (norm_nonneg (y-dcn c))
  --> i : ℕ;  hi : i < NC 1 + 1;  p : ℝ;  p0 : 0 ≤ p;  p1 : 0 ≤ 1 - p
  --> h : ∀ {f : ℝ → ℝ} {m b : ℝ → ℕ → ℝ}, Tay f m b → |f (‖y - dcn c‖ ^ 2) - ((1 - p) * tv 1 m i 0 + p * tv 1 m i 1)| ≤ ter 1 m b i
  have a (f) : |RF (fc g f) (y-dcn c)-((1-p)*TFv g f i 0+p*TFv g f i 1)| ≤ TFe g f i := h (.sum NK (fc g f) fun k => .exp (ke k) (posp _))
  have pp (s t) : 0 < pe s+pe t := add_pos (posp _) (posp _)
  have cg (s t k) (hk : 0 < k) : cnv (G (PG c s+PG c t)) (ga k) y = g3 (pe s+pe t+k)*exp (-red (pe s+pe t) k*‖y-dcn c‖^2) := by
    rw [← convg (pp s t) hk]; refine icong fun x => ?_
    --> x : Space  ⊢ G (PG c s + PG c t) x * ga k (x - y) = ga (pe s + pe t) (x - dcn c) * ga k (x - y)
    rw [← Gmul, ← gamul]; /-> ⊢ G (PG c s) x * G (PG c t) x * ga k (x - y) = ga (pe s) (x - dcn c) * ga (pe t) (x - dcn c) * ga k (x - y) -/ congr 2 <;> exact Ggp ..
  have T (s t k) (hk : 0 < k) := (Tay.exp (red (pe s+pe t) k) (div_pos (mul_pos hk (pp s t)) (add_pos (pp s t) hk))).mul (g3 (pe s+pe t+k))
  --> T : ∀ (s t : ℕ) (k : ℝ), 0 < k → Tay (fun t_1 => g3 (pe s + pe t + k) * rexp (-red (pe s + pe t) k * t_1)) (fun x n => g3 (pe s + pe t + k) * tm n (red (pe s + pe t) k) x) fun x n => |g3 (pe s + pe t + k)| * tm n (red (pe s + pe t) k) x
  have b (f f') (e : f' = if f = 0 then 3 else if f = 1 then 1 else 4) : |JF g c f' y-((1-p)*TJv g c f i 0+p*TJv g c f i 1)| ≤ TJe g c f i := by
    have := h (.sum 8 (pw g c) fun s => .sum (s+1) (fun t => tw s t*pw g c t) fun t => .sum NK (kc g f') fun k => T s t (ke k) (posp _))
    rw [JF, phsq, RF, cnv1 fun s => cnv1 fun t => cnv2 fun k => cg s t (ke k) (posp _)]; subst e; /-> ⊢ |∑ a ∈ range 8, pw g c a * ∑ a_1 ∈ range (a + 1), tw a a_1 * pw g c a_1 * ∑ a_2 ∈ range NK, kc g (if f = 0 then 3 else if f = 1 then 1 else 4) a_2 * (g3 (pe a + pe a_1 + ke a_2) * rexp (-red (pe a + pe a_1) (ke a_2) * ‖y - dcn c‖ ^ 2)) - …| ≤ TJe g c f i -/ exact this
  have s : |SF g c 1 y-((1-p)*TSv g c i 0+p*TSv g c i 1)| ≤ TSe g c i := by
    have := h (.sum 8 (pw g c) fun s => .sum (s+1) (fun t => tw s t*pw g c t) fun t => .sum NK (kc g 1) fun k => .sum (k+1) (fun l => tw k l*kc g 1 l) fun l => T s t (ke k+ke l) (add_pos (posp _) (posp _)))
    rw [SF, phsq, RFsq, cnv1 fun s => cnv1 fun t => cnv2 fun k => cnv2 fun l => cg s t (ke k+ke l) (add_pos (posp _) (posp _))]; /-> ⊢ |∑ a ∈ range 8, pw g c a * ∑ a_1 ∈ range (a + 1), tw a a_1 * pw g c a_1 * ∑ a_2 ∈ range NK, kc g 1 a_2 * ∑ a_3 ∈ range (a_2 + 1), tw a_2 a_3 * kc g 1 a_3 * (g3 (pe a + pe a_1 + (ke a_2 + ke a_3)) * rexp (-red (pe a + pe a_1) (ke a_2 + ke a_3) * ‖y - dcn c‖ ^ 2)) - …| ≤ TSe g c i -/ exact this
  obtain ⟨u0,v0,w0⟩ := F.jj g hg c hc i hi 0 (by omega)
  --> u0 : TFv g 0 i 0 + TFe g 0 i + TJe g c 0 i ≤ TJv g c 0 i 0 + ej
  --> v0 : |TFv g 2 i 0 - TJv g c 2 i 0| + TFe g 2 i + TJe g c 2 i ≤ ex g
  --> w0 : TSv g c i 0 + TSe g c i - 2 * TJv g c 1 i 0 * TJv g c 1 i 0 + 2 * |TJv g c 1 i 0| * TJe g c 1 i + TJv g c 1 i 0 ^ 2 + TFe g 1 i + 1e-6 ≤ TFv g 1 i 0 + ej
  obtain ⟨u1,v1,w1⟩ := F.jj g hg c hc i hi 1 (by omega)
  --> u1 : TFv g 0 i 1 + TFe g 0 i + TJe g c 0 i ≤ TJv g c 0 i 1 + ej
  --> v1 : |TFv g 2 i 1 - TJv g c 2 i 1| + TFe g 2 i + TJe g c 2 i ≤ ex g
  --> w1 : TSv g c i 1 + TSe g c i - 2 * TJv g c 1 i 0 * TJv g c 1 i 1 + 2 * |TJv g c 1 i 0| * TJe g c 1 i + TJv g c 1 i 0 ^ 2 + TFe g 1 i + 1e-6 ≤ TFv g 1 i 1 + ej
  have b1 := mul_le_mul_of_nonneg_left (b 1 1 rfl) (abs_nonneg (TJv g c 1 i 0)); rw [← abs_mul] at b1
  --> b1 : |TJv g c 1 i 0 * (JF g c 1 y - ((1 - p) * TJv g c 1 i 0 + p * TJv g c 1 i 1))| ≤ |TJv g c 1 i 0| * TJe g c 1 i
  simp only [← le_sub_iff_add_le] at v0 v1
  --> v0 : |TFv g 2 i 0 - TJv g c 2 i 0| ≤ ex g - TJe g c 2 i - TFe g 2 i
  --> v1 : |TFv g 2 i 1 - TJv g c 2 i 1| ≤ ex g - TJe g c 2 i - TFe g 2 i
  simp only [abs_le] at a b s b1 v0 v1 ⊢
  --> a : ∀ (f : ℕ), -TFe g f i ≤ … ∧ RF (fc g f) (y - dcn c) - ((1 - p) * TFv g f i 0 + p * TFv g f i 1) ≤ TFe g f i
  --> b : ∀ (f f' : ℕ), … → -TJe g c f i ≤ … ∧ JF g c f' y - ((1 - p) * TJv g c f i 0 + p * TJv g c f i 1) ≤ TJe g c f i
  --> s : -TSe g c i ≤ … ∧ SF g c 1 y - ((1 - p) * TSv g c i 0 + p * TSv g c i 1) ≤ TSe g c i
  --> b1 : -(|TJv g c 1 i 0| * TJe g c 1 i) ≤ … ∧ TJv g c 1 i 0 * (JF g c 1 y - ((1 - p) * TJv g c 1 i 0 + p * TJv g c 1 i 1)) ≤ |TJv g c 1 i 0| * TJe g c 1 i
  --> v0 : -(ex g - TJe g c 2 i - TFe g 2 i) ≤ TFv g 2 i 0 - TJv g c 2 i 0 ∧ TFv g 2 i 0 - TJv g c 2 i 0 ≤ ex g - TJe g c 2 i - TFe g 2 i
  --> v1 : -(ex g - TJe g c 2 i - TFe g 2 i) ≤ TFv g 2 i 1 - TJv g c 2 i 1 ∧ TFv g 2 i 1 - TJv g c 2 i 1 ≤ ex g - TJe g c 2 i - TFe g 2 i
  --> ⊢ … ∧ (-ex g ≤ … ∧ JF g c 4 y - RF (fc g 2) (y - dcn c) ≤ ex g) ∧ …
  refine ⟨?_,⟨?_,?_⟩,?_⟩
  --> ⊢ RF (fc g 0) (y - dcn c) - ej ≤ JF g c 3 y
  · linarith [mixle p0 p1 u0 u1, a 0, b 0 3 rfl]
  --> ⊢ -ex g ≤ JF g c 4 y - RF (fc g 2) (y - dcn c)
  · linarith [mixle p0 p1 v0.2 v1.2, a 2, b 2 4 rfl]
  --> ⊢ JF g c 4 y - RF (fc g 2) (y - dcn c) ≤ ex g
  · linarith [mixle p0 p1 v0.1 v1.1, a 2, b 2 4 rfl]
  --> ⊢ SF g c 1 y - JF g c 1 y ^ 2 + 1e-6 ≤ sg g c y
  · unfold sg; /-> ⊢ SF g c 1 y - JF g c 1 y ^ 2 + 1e-6 ≤ RF (fc g 1) (y - dcn c) + ej -/ linarith [mixle p0 p1 w0 w1, a 1, sq_nonneg (JF g c 1 y-TJv g c 1 i 0)]
lemma Kmax (F : Facts) {g f} (hg : g < 2) (hf : f < 6) (x) : |RF (kc g f) x| ≤ 18 := by
  obtain ⟨i,hi,-,p,p0,p1,h⟩ := encl 0 (norm_nonneg x)
  --> i : ℕ;  hi : i < NC 0 + 1;  p : ℝ;  p0 : 0 ≤ p;  p1 : 0 ≤ 1 - p
  --> h : ∀ {f : ℝ → ℝ} {m b : ℝ → ℕ → ℝ}, Tay f m b → |f (‖x‖ ^ 2) - ((1 - p) * tv 0 m i 0 + p * tv 0 m i 1)| ≤ ter 0 m b i
  have a : |RF (kc g f) x-((1-p)*TKv g f i 0+p*TKv g f i 1)| ≤ TKe g f i := h (.sum NK (kc g f) fun k => .exp (ke k) (posp _))
  have b := F.kmax g hg f hf i hi 0 (by omega); have c := F.kmax g hg f hf i hi 1 (by omega)
  --> b : |TKv g f i 0| + TKe g f i ≤ 18;  c : |TKv g f i 1| + TKe g f i ≤ 18
  rw [← le_sub_iff_add_le] at b c; rw [abs_le] at a b c ⊢
  --> a : -TKe g f i ≤ … ∧ RF (kc g f) x - ((1 - p) * TKv g f i 0 + p * TKv g f i 1) ≤ TKe g f i
  --> b : -(18 - TKe g f i) ≤ TKv g f i 0 ∧ TKv g f i 0 ≤ 18 - TKe g f i
  --> c : -(18 - TKe g f i) ≤ TKv g f i 1 ∧ TKv g f i 1 ≤ 18 - TKe g f i
  --> ⊢ -18 ≤ RF (kc g f) x ∧ RF (kc g f) x ≤ 18
  constructor <;> linarith [mixle p0 p1 b.1 c.1, mixle p0 p1 b.2 c.2]
def Wb (g : ℕ) (x : Space) := (1+lam g/2.1*sin (4.2*‖x‖))/max ‖x‖ 0.00001
lemma lamb (F : Facts) {g} (hg : g < 2) (t) : |lam g/2.1*t| ≤ |t| := by
  rw [abs_mul]; refine mul_le_of_le_one_left (abs_nonneg _) ?_
  --> ⊢ |lam g / 2.1| ≤ 1
  have := F.lam; rw [abs_le]; /-> this : 0 < lam 0 ∧ lam 0 < 2.1 ∧ lam 1 < 0 ∧ -2.1 < lam 1  ⊢ -1 ≤ lam g / 2.1 ∧ lam g / 2.1 ≤ 1 -/ interval_cases g <;> constructor <;> norm_num at this ⊢ <;> linarith
lemma Wn (F : Facts) {g} (hg : g < 2) (t) : 0 ≤ 1+lam g/2.1*sin t ∧ 1+lam g/2.1*sin t ≤ 2 := by
  have := abs_le.1 ((lamb F hg _).trans (abs_sin_le_one t)); /-> this : -1 ≤ lam g / 2.1 * sin t ∧ lam g / 2.1 * sin t ≤ 1 -/ constructor <;> linarith
lemma Wbs (F : Facts) {g} (hg : g < 2) : Slow (Wb g) := .of (by unfold Wb; fun_prop) (2/0.00001) fun x => by
  --> ⊢ |Wb g x| ≤ 2 / 1e-5
  have := Wn F hg (4.2*‖x‖)
  --> this : 0 ≤ 1 + lam g / 2.1 * sin (4.2 * ‖x‖) ∧ 1 + lam g / 2.1 * sin (4.2 * ‖x‖) ≤ 2
  rw [Wb, abs_of_nonneg (div_nonneg this.1 (by positivity))]; /-> ⊢ (1 + lam g / 2.1 * sin (4.2 * ‖x‖)) / max ‖x‖ 1e-5 ≤ 2 / 1e-5 -/ exact div_le_div₀ (by norm_num) this.2 (by norm_num) (le_max_right ..)
lemma Wker (F : Facts) {g} (hg : g < 2) (x) (a b c : ℝ) : a*a*RF (kc g 2) x+b*b*RF (kc g 3) x+2*(a*b*RF (kc g 4) x)+2*(a*c*RF (kc g 0) x)+2*(b*c*RF (kc g 1) x)
    ≤ (a+b+c)*(a+b+c)*Wb g x+0.0002*(a*a+b*b+c*c) := by
  obtain ⟨i,hi,r,p,p0,p1,h⟩ := encl 0 (norm_nonneg x)
  --> i : ℕ;  hi : i < NC 0 + 1;  r : i < NC 0 → kn 0 i ≤ ‖x‖ ∧ ‖x‖ ≤ kn 0 (i + 1);  p : ℝ;  p0 : 0 ≤ p
  --> p1 : 0 ≤ 1 - p
  --> h : ∀ {f : ℝ → ℝ} {m b : ℝ → ℕ → ℝ}, Tay f m b → |f (‖x‖ ^ 2) - ((1 - p) * tv 0 m i 0 + p * tv 0 m i 1)| ≤ ter 0 m b i
  have e (f) : |RF (kc g f) x-((1-p)*TKv g f i 0+p*TKv g f i 1)| ≤ TKe g f i := h (.sum NK (kc g f) fun k => .exp (ke k) (posp _))
  obtain ⟨s,t⟩ := F.ker g hg i hi
  --> s : ∀ f < 6, TKe g f i ≤ 1e-5
  --> t : ∀ e < 2, psd 3 fun a b => Wl g i - TKv g (kk a b) i e + 17e-5 * dl a b
  have k (f) (u v : ℝ) (hf : f < 6 := by omega) : 2*u*v*(RF (kc g f) x-((1-p)*TKv g f i 0+p*TKv g f i 1)) ≤ 0.00001*(u*u+v*v) := by
    have := abs_le.1 ((e f).trans (s f hf))
    --> this : -1e-5 ≤ RF (kc g f) x - ((1 - p) * TKv g f i 0 + p * TKv g f i 1) ∧ RF (kc g f) x - ((1 - p) * TKv g f i 0 + p * TKv g f i 1) ≤ 1e-5
    linarith [mul_le_mul_of_nonneg_left this.1 (sq_nonneg (u-v)), mul_le_mul_of_nonneg_left this.2 (sq_nonneg (u+v))]
  have w : Wl g i ≤ Wb g x := by
    have n := (Wn F hg (4.2*‖x‖)).1
    --> n : 0 ≤ 1 + lam g / 2.1 * sin (4.2 * ‖x‖)
    unfold Wl Wb; split_ifs with l
    --> l : i < NC 0
    --> ⊢ max 0 (1 + lam g / 2.1 * sin (4.2 * kn 0 i) - 4.2 * (kn 0 (i + 1) - kn 0 i)) / kn 0 (i + 1) ≤ (1 + lam g / 2.1 * sin (4.2 * ‖x‖)) / max ‖x‖ 1e-5
    · have r := r l
      --> r : kn 0 i ≤ ‖x‖ ∧ ‖x‖ ≤ kn 0 (i + 1)
      refine div_le_div₀ n (max_le n ?_) (by positivity) (max_le r.2 (F.kn i l))
      --> ⊢ 1 + lam g / 2.1 * sin (4.2 * kn 0 i) - 4.2 * (kn 0 (i + 1) - kn 0 i) ≤ 1 + lam g / 2.1 * sin (4.2 * ‖x‖)
      have := (le_abs_self _).trans ((lamb F hg _).trans (abs_sin_sub_sin_le (4.2*kn 0 i) (4.2*‖x‖)))
      --> this : lam g / 2.1 * (sin (4.2 * kn 0 i) - sin (4.2 * ‖x‖)) ≤ |4.2 * kn 0 i - 4.2 * ‖x‖|
      rw [abs_of_nonpos (by linarith)] at this; /-> this : lam g / 2.1 * (sin (4.2 * kn 0 i) - sin (4.2 * ‖x‖)) ≤ -(4.2 * kn 0 i - 4.2 * ‖x‖) -/ linarith
    --> l : ¬i < NC 0  ⊢ 0 ≤ (1 + lam g / 2.1 * sin (4.2 * ‖x‖)) / max ‖x‖ 1e-5
    · positivity
  have := mixle p0 p1 (psdB (t 0 (by omega)) fun n => if n = 0 then a else if n = 1 then b else c) (psdB (t 1 (by omega)) fun n => if n = 0 then a else if n = 1 then b else c)
  --> this : (1 - p) * 0 + p * 0 ≤ ((1 - p) * BF 3 (fun a b => Wl g i - TKv g (kk a b) i 0 + 17e-5 * dl a b) (fun n => if n = 0 then a else if n = 1 then b else c) fun n => if n = 0 then a else if n = 1 then b else c) + p * BF 3 (fun a b => Wl g i - TKv g (kk a b) i 1 + 17e-5 * dl a b) (fun n => if n = 0 then a else if n = 1 then b else c) fun n => if n = 0 then a else if n = 1 then b else c
  simp [BF, sum_range_succ, kk, dl] at this
  linarith [k 2 a a, k 3 b b, k 4 a b, k 0 a c, k 1 b c, k 5 c c, show c*c*RF (kc g 5) x = 0 by simp [RF, lin, kc], mul_le_mul_of_nonneg_left w (sq_nonneg (a+b+c))]
lemma Nice.abs {E : Type} [NormedAddCommGroup E] [MeasurableSpace E] {f : E → ℝ} (h : Nice f) : Nice (fun x => |f x|) := ⟨h.m.abs, by simpa using h.b⟩
macro_rules | `(tactic| nice1) => `(tactic| nap Nice.abs)
lemma tau (F : Facts) {g} (hg : g < 2) {c d} (hc : c < 2) (hd : d < 2) (n : c ≠ d) : ∫ x, |ph g c x| *|ph g d x| ≤ 0.000002 := by
  have a (c x) : |ph g c x| ≤ lin 8 (fun s => |pw g c s|) (fun s => G (PG c s)) x := (abs_sum_le_sum_abs (fun s => pw g c s*G (PG c s) x) (range 8)).trans (le_of_eq (sum_congr rfl fun s _ => by rw [abs_mul]; /-> hc : c✝ < 2;  n : c✝ ≠ d;  x : Space;  s : ℕ;  x✝ : s ∈ range 8  ⊢ |pw g c s| * |G (PG c s) x| = (fun s => |pw g c s|) s * (fun s => G (PG c s)) s x -/ exact congrArg _ (abs_exp _)))
  have : ∫ x, |ph g 0 x| *|ph g 1 x| ≤ 0.000002 := by
    refine (imono fun x => mul_le_mul (a 0 x) (a 1 x) (abs_nonneg _) ((abs_nonneg _).trans (a 0 x))).trans ?_
    --> ⊢ ∫ (x : Space), lin 8 (fun s => |pw g 0 s|) (fun s => G (PG 0 s)) x * lin 8 (fun s => |pw g 1 s|) (fun s => G (PG 1 s)) x ≤ 2e-6
    rw [← ip, ip2]; simp only [ipG]; /-> ⊢ ∑ x ∈ range 8, |pw g 0 x| * ∑ x_1 ∈ range 8, |pw g 1 x_1| * GI (PG 0 x + PG 1 x_1) ≤ 2e-6 -/ exact F.tau g hg
  interval_cases c <;> interval_cases d <;> first | omega | exact this | simpa only [mul_comm] using this
abbrev EV (g l m : ℕ) := LB' NP (ev g l m)
def RK (g p : ℕ) (y z : Space) := ph g (pa p) y*(ph g (pb p) z*RF (kc g (if p < 4 then 0 else 3)) (z-y))-∑ s ∈ range 2, ∑ m ∈ range NE, EV g (li p s) m y*EV g (ri p s) m z
lemma hsb (F : Facts) {g p} (hg : g < 2) (hp : p < 8) : ∃ r, Nice r ∧ (∀ y, ip (RK g p y) (RK g p y) = r y) ∧ ∫ y, r y ≤ hs g p^2 := by
  refine ⟨fun y => ph g (pa p) y*ph g (pa p) y*SF g (pb p) (if p < 4 then 0 else 3) y-2*(∑ s ∈ range 2, ∑ m ∈ range NE, EV g (li p s) m y*ph g (pa p) y*cnv (fun z => EV g (ri p s) m z*ph g (pb p) z) (RF (kc g (if p < 4 then 0 else 3))) y)+
    ∑ s ∈ range 2, ∑ m ∈ range NE, ∑ t ∈ range 2, ∑ n ∈ range NE, EV g (li p s) m y*EV g (li p t) n y*ip (EV g (ri p s) m) (EV g (ri p t) n), by nice, fun y => ?_, le_trans (le_of_eq ?_) (F.hs g hg p hp).1⟩
  --> y : Space
  --> ⊢ ip (RK g p y) (RK g p y) = (fun y => ph g (pa p) y * ph g (pa p) y * SF g (pb p) (if p < 4 then 0 else 3) y - 2 * ∑ s ∈ range 2, ∑ m ∈ range NE, EV g (li p s) m y * ph g (pa p) y * cnv (fun z => EV g (ri p s) m z * ph g (pb p) z) (RF (kc g (if p < 4 then 0 else 3))) y + ∑ s ∈ range 2, ∑ m ∈ range NE, ∑ t ∈ range 2, ∑ n ∈ range NE, EV g (li p s) m y * EV g (li p t) n y * ip (EV g (ri p s) m) (EV g (ri p t) n)) y
  · unfold RK; rw [ipsl (by nice) (by nice) (by nice), ipsr (by nice) (by nice) (by nice), ipsr (by nice) (by nice) (by nice), ipc (fun _ => ∑ s ∈ _, _) (fun _ => _*_), show ∀ a b c : ℝ, a-b-(b-c) = a-2*b+c by intros; /-> a✝ b✝ c✝ : ℝ  ⊢ a✝ - b✝ - (b✝ - c✝) = a✝ - 2 * b✝ + c✝ -/ ring]
    refine congrArg₂ _ (congrArg₂ _ ?_ (congrArg _ ?_)) ?_
    --> ⊢ (ip (fun z => ph g (pa p) y * (ph g (pb p) z * RF (kc g (if p < 4 then 0 else 3)) (z - y))) fun z => ph g (pa p) y * (ph g (pb p) z * RF (kc g (if p < 4 then 0 else 3)) (z - y))) = …
    · rw [SF, cnv, ← integral_const_mul]; /-> ⊢ … = ∫ (a : Space), ph g (pa p) y * ph g (pa p) y * (ph g (pb p) a * ph g (pb p) a * (RF (kc g (if p < 4 then 0 else 3)) (a - y) * RF (kc g (if p < 4 then 0 else 3)) (a - y))) -/ iring
    --> ⊢ (ip (fun z => ph g (pa p) y * (ph g (pb p) z * RF (kc g (if p < 4 then 0 else 3)) (z - y))) fun z => ∑ s ∈ range 2, ∑ m ∈ range NE, EV g (li p s) m y * EV g (ri p s) m z) = …
    · simp only [ip, mul_sum]; ilin; sc; sc; rw [cnv, ← integral_const_mul]; /-> x✝² : x✝³ ∈ range 2;  x✝ : x✝¹ ∈ range NE  ⊢ ∫ (x : Space), ph g (pa p) y * (ph g (pb p) x * RF (kc g (if p < 4 then 0 else 3)) (x - y)) * (EV g (li p x✝³) x✝¹ y * EV g (ri p x✝³) x✝¹ x) = ∫ (a : Space), EV g (li p x✝³) x✝¹ y * ph g (pa p) y * (EV g (ri p x✝³) x✝¹ a * ph g (pb p) a * RF (kc g (if p < 4 then 0 else 3)) (a - y)) -/ iring
    --> ⊢ (ip (fun z => ∑ s ∈ range 2, ∑ m ∈ range NE, EV g (li p s) m y * EV g (ri p s) m z) fun z => ∑ s ∈ range 2, ∑ m ∈ range NE, EV g (li p s) m y * EV g (ri p s) m z) = …
    · simp only [ip, sum_mul]; simp only [mul_sum]; ilin; (repeat sc); rw [← integral_const_mul]; /-> x✝⁶ : x✝⁷ ∈ range 2;  x✝⁴ : x✝⁵ ∈ range NE;  x✝² : x✝³ ∈ range 2;  x✝ : x✝¹ ∈ range NE  ⊢ ∫ (x : Space), EV g (li p x✝⁷) x✝⁵ y * EV g (ri p x✝⁷) x✝⁵ x * (EV g (li p x✝³) x✝¹ y * EV g (ri p x✝³) x✝¹ x) = ∫ (a : Space), EV g (li p x✝⁷) x✝⁵ y * EV g (li p x✝³) x✝¹ y * (EV g (ri p x✝⁷) x✝⁵ a * EV g (ri p x✝³) x✝¹ a) -/ iring
  --> ⊢ ∫ (y : Space), (fun y => ph g (pa p) y * ph g (pa p) y * SF g (pb p) (if p < 4 then 0 else 3) y - 2 * ∑ s ∈ range 2, ∑ m ∈ range NE, EV g (li p s) m y * ph g (pa p) y * cnv (fun z => EV g (ri p s) m z * ph g (pb p) z) (RF (kc g (if p < 4 then 0 else 3))) y + ∑ s ∈ range 2, ∑ m ∈ range NE, ∑ t ∈ range 2, ∑ n ∈ range NE, EV g (li p s) m y * EV g (li p t) n y * ip (EV g (ri p s) m) (EV g (ri p t) n)) y = HS g p
  · ilin; refine congrArg₂ _ (congrArg₂ _ ?_ (congrArg _ ?_)) ?_
    --> ⊢ ∫ (x : Space), ph g (pa p) x * ph g (pa p) x * SF g (pb p) (if p < 4 then 0 else 3) x = Ksq g (if p < 4 then 0 else 3) (pa p) (pb p)
    · rw [SF, ← ER.eq_1 (fun y => ph g (pa p) y*ph g (pa p) y), phsq, phsq, RFsq]
      --> ⊢ ER (lin 8 (pw g (pa p)) fun s => lin (s + 1) (fun t => tw s t * pw g (pa p) t) fun t => G (PG (pa p) s + PG (pa p) t)) (lin 8 (pw g (pb p)) fun s => lin (s + 1) (fun t => tw s t * pw g (pb p) t) fun t => G (PG (pb p) s + PG (pb p) t)) (lin NK (kc g (if p < 4 then 0 else 3)) fun s => lin (s + 1) (fun t => tw s t * kc g (if p < 4 then 0 else 3) t) fun t => ga (ke s + ke t)) = …
      exact ER1 fun s => ER1 fun t => ER2 fun u => ER2 fun v => ER3 fun k => ER3 fun l => ERG _ _ (add_pos (posp _) (posp _))
    --> ⊢ ∑ x ∈ range 2, ∑ i ∈ range NE, ∫ (x_1 : Space), EV g (li p x) i x_1 * ph g (pa p) x_1 * cnv (fun z => EV g (ri p x) i z * ph g (pb p) z) … x_1 = ∑ s ∈ range 2, ∑ m ∈ range NE, ∑ a ∈ range NP, ev g (li p s) m a * ∑ b ∈ range NP, ev g (ri p s) m b * Km g p a b
    · refine sum_congr rfl fun s hs => sum_congr rfl fun m _ => ?_
      --> s : ℕ;  hs : s ∈ range 2;  m : ℕ;  x✝ : m ∈ range NE
      --> ⊢ ∫ (x : Space), EV g (li p s) m x * ph g (pa p) x * cnv (fun z => EV g (ri p s) m z * ph g (pb p) z) … x = …
      have q : lcen (li p s) = sa p ∧ lcen (ri p s) = sb p := by
        rw [mem_range] at hs; /-> hs : s < 2 -/ interval_cases p <;> interval_cases s <;> exact ⟨rfl,rfl⟩
      rw [← ER.eq_1 (fun y => EV g (li p s) m y*ph g (pa p) y)]; simp only [EV, LB']; rw [linmul, linmul, ER1 fun a => ER2 fun b => rfl]
      --> ⊢ ∑ a ∈ range NP, ev g (li p s) m a * ∑ a_1 ∈ range NP, ev g (ri p s) m a_1 * ER (fun x => G (BG a) x * ph g (pa p) x) (fun x => G (BG a_1) x * ph g (pb p) x) … = …
      refine sum_congr rfl fun a _ => ?_
      --> a : ℕ;  x✝ : a ∈ range NP
      --> ⊢ ev g (li p s) m a * ∑ a_1 ∈ range NP, ev g (ri p s) m a_1 * ER (fun x => G (BG a) x * ph g (pa p) x) (fun x => G (BG a_1) x * ph g (pb p) x) (RF (kc g (if p < 4 then 0 else 3))) = ev g (li p s) m a * ∑ b ∈ range NP, ev g (ri p s) m b * Km g p a b
      by_cases ua : use (sa p) a = 0
      --> ua : use (sa p) a = 0
      · simp [ev, q, ua]
      --> ua : ¬use (sa p) a = 0
      congr 1; refine sum_congr rfl fun b _ => ?_
      --> b : ℕ;  x✝ : b ∈ range NP
      --> ⊢ ev g (ri p s) m b * ER … (fun x => G (BG b) x * ph g (pb p) x) … = ev g (ri p s) m b * Km g p a b
      by_cases ub : use (sb p) b = 0
      --> ub : use (sb p) b = 0
      · simp [ev, q, ub]
      --> ub : ¬use (sb p) b = 0
      rw [Km, if_neg (not_or.2 ⟨ua,ub⟩)]; congr 1; simp only [ph, RF]; rw [mullin, mullin]; simp only [Gmul]
      exact ER1 fun s => ER2 fun t => ER3 fun k => ERG (BG a+PG (pa p) s) (BG b+PG (pb p) t) (posp _)
    --> ⊢ ∑ x ∈ range 2, ∑ x_1 ∈ range NE, ∑ x_2 ∈ range 2, ∑ i ∈ range NE, ∫ (x_3 : Space), EV g (li p x) x_1 x_3 * EV g (li p x_2) i x_3 * ip (EV g (ri p x) x_1) (EV g (ri p x_2) i) = ∑ s ∈ range 2, ∑ m ∈ range NE, ∑ t ∈ range 2, ∑ n ∈ range NE, eg g (li p s) m (li p t) n * eg g (ri p s) m (ri p t) n
    · have this (l m k n) : ∫ x, EV g l m x*EV g k n x = eg g l m k n := ipLL ..
      simp only [integral_mul_const, ip, this]
def Qp (g : ℕ) (u : Space → ℝ) (x : Space) := u x-ip (ph g 0) u*ph g 0 x-ip (ph g 1) u*ph g 1 x
def Ft (g : ℕ) (al : ℕ → ℝ) (q : Space → ℝ) (k : ℕ) := if k < 2 then (∫ x, q x*q x*JF g k 3 x)+2*∑ d ∈ range 2, ∫ x, q x*(ph g d x*al d)*JF g k 4 x
  else if k < 4 then -1*∫ x, q x*q x*sg g (k-2) x else -1*∑ m ∈ range NE, ip (EV g (k-4) m) q^2
lemma sum2 (f : ℕ → ℝ) : ∑ i ∈ range 2, f i = f 0+f 1 := by simp [sum_range_succ]
lemma sum3 (f : ℕ → ℝ) : ∑ i ∈ range 3, f i = f 0+f 1+f 2 := by simp [sum_range_succ]
lemma l02 : 0 < 2 := by omega
lemma l12 : 1 < 2 := by omega
lemma onebody (F : Facts) {g o} (hg : g < 2) (ho : o < 16) {u d} (h : H1 u d) :
    ∑ c ∈ range 2, ec g o c*ip (ph g c) u^2+mq g o*ip (Qp g u) (Qp g u)-∑ m ∈ range 10, ip (LB' (nb g o) (vv g o m)) (Qp g u)^2 ≤
    kap*KE d+(∫ x, u x*u x*VN x)-13*nc 0*ip u u+∑ k ∈ range 20, par g o k*Ft g (fun c => ip (ph g c) u) (Qp g u) k := by
  obtain ⟨n0,-,-,tq,-,pp,re⟩ := F.op g hg o ho
  --> n0 : NP ≤ nb g o;  tq : 0 < od g o 2;  pp : ∀ k < 4, 0 ≤ par g o k;  re : ∀ d < 2, RE g o d ≤ od g o 3
  have nu := h.n
  --> nu : Nice u
  have nq : Nice (Qp g u) := by unfold Qp; /-> ⊢ Nice fun x => u x - ip (ph g 0) u * ph g 0 x - ip (ph g 1) u * ph g 1 x -/ nice
  have al {c} (hc : c < 2) {u} (nu : Nice u) : ∑ a ∈ range NP, pc g c a*yv u a = ip (ph g c) u := by rw [← ipLB nu, phL F g hc, ipc]
  have Q (n v) : ∑ a ∈ range n, v a*yv u a-(∑ a ∈ range n, v a*Sp g 0 a)*ip (ph g 0) u-(∑ a ∈ range n, v a*Sp g 1 a)*ip (ph g 1) u = ip (LB' n v) (Qp g u) := by
    have s {c} (hc : c < 2) (a) : Sp g c a = yv (ph g c) a := by rw [yv, ← al hc (.G _)]; simp only [yv, BSe]; /-> ⊢ Sp g c a = ∑ x ∈ range NP, pc g c x * BS a x -/ rfl
    unfold Qp; iplin; simp (disch := nice) only [ipc (LB' _ _), ipLB, s l02, s l12]; /-> ⊢ ∑ a ∈ range n, v a * yv u a - (∑ x ∈ range n, v x * yv (ph g 0) x) * ip (ph g 0) u - (∑ x ∈ range n, v x * yv (ph g 1) x) * ip (ph g 1) u = ∑ a ∈ range n, v a * yv u a - ip (ph g 0) u * ∑ x ∈ range n, v x * yv (ph g 0) x - ip (ph g 1) u * ∑ x ∈ range n, v x * yv (ph g 1) x -/ ring
  have q1 (l m) : ∑ a ∈ range NP, Qev g l m a*yv u a = ip (EV g l m) (Qp g u) := by
    simp only [Qev, sub_mul, sum_sub_distrib, mul_assoc, ← mul_sum, al l02 nu, al l12 nu]; /-> ⊢ ∑ x ∈ range NP, ev g l m x * yv u x - Pev g l m 0 * ip (ph g 0) u - Pev g l m 1 * ip (ph g 1) u = ip (EV g l m) (Qp g u) -/ exact Q ..
  have q2 (m) : ∑ a ∈ range NP, Qrv g o m a*yv u a = ip (LB' NP (rv g o m)) (Qp g u) := by
    simp only [Qrv, sub_mul, sum_sub_distrib, mul_assoc, ← mul_sum, al l02 nu, al l12 nu]; /-> ⊢ ∑ x ∈ range NP, rv g o m x * yv u x - Prv g o m 0 * ip (ph g 0) u - Prv g o m 1 * ip (ph g 1) u = ip (LB' NP (rv g o m)) (Qp g u) -/ exact Q ..
  have q3 (m) : ∑ a ∈ range (nb g o), Qvv g o m a*yv u a = ip (LB' (nb g o) (vv g o m)) (Qp g u) := by
    simp only [Qvv, sub_mul, sum_sub_distrib, ite_mul, zero_mul, strunc n0, add_mul, sum_add_distrib, mul_assoc, ← mul_sum, al l02 nu, al l12 nu, ← sub_sub]; /-> ⊢ ∑ x ∈ range (nb g o), vv g o m x * yv u x - Pvv g o m 0 * ip (ph g 0) u - Pvv g o m 1 * ip (ph g 1) u = … -/ exact Q ..
  have L := lehmann F hg ho h
  --> L : BF (nb g o) (NN g o) (yv u) (yv u) ≤ (kap * KE d + ∫ (x : Space), u x * u x * VT g o x) + (od g o 0 + od g o 1) * ip u u + BF NP CC (yv u) (yv u)
  have tr (M : ℕ → ℕ → ℝ) (y) : BF (nb g o) (fun a b => if a < NP ∧ b < NP then M a b else 0) y y = BF NP M y y := by
    unfold BF; rw [← strunc n0]; refine sum_congr rfl fun a _ => ?_
    --> a : ℕ;  x✝ : a ∈ range (nb g o)
    --> ⊢ y a * ∑ b ∈ range (nb g o), y b * … a b = if a < NP then y a * ∑ b ∈ range NP, y b * M a b else 0
    by_cases l : a < NP <;> simp [l, strunc n0]
  unfold NN at L; rw [BFs, tr] at L; unfold N0 EE at L
  --> L : BF NP (fun a b => CC a b + ∑ d ∈ range 2, ∑ e ∈ range 2, AA g o d e * (pc g d a * pc g e b) - 2 * ∑ d ∈ range 2, pc g d a * Qrv g o d b + ∑ l ∈ range 16, par g o (4 + l) * ∑ m ∈ range NE, Qev g l m a * Qev g l m b) (yv u) (yv u) - BF (nb g o) (fun a b => ∑ m ∈ range 10, Qvv g o m a * Qvv g o m b) (yv u) (yv u) ≤ …
  simp only [BFa, BFs, BFS, BFm, BF1, q1, q2, q3] at L
  simp only [sum2, al l02 nu, al l12 nu, AA, dl, if_true, one_ne_zero, zero_ne_one, if_false] at L
  have N : ip u u = ip (Qp g u) (Qp g u)+ip (ph g 0) u^2+ip (ph g 1) u^2 := by
    unfold Qp; iplin; simp (disch := omega) [pho F hg, dl, ipc u (ph _ _)]; /-> ⊢ ip u u = ip u u - ip (ph g 0) u * ip (ph g 0) u - ip (ph g 1) u * ip (ph g 1) u + ip (ph g 0) u ^ 2 + ip (ph g 1) u ^ 2 -/ ring
  have hu (x) : u x = Qp g u x+ip (ph g 0) u*ph g 0 x+ip (ph g 1) u*ph g 1 x := by unfold Qp; /-> ⊢ u x = u x - ip (ph g 0) u * ph g 0 x - ip (ph g 1) u * ph g 1 x + ip (ph g 0) u * ph g 0 x + ip (ph g 1) u * ph g 1 x -/ ring
  rw [show 20 = 4+16 from rfl, sum_range_add _ 4 16]
  --> ⊢ … ≤ … + (∑ x ∈ range 4, par g o x * Ft g (fun c => ip (ph g c) u) (Qp g u) x + ∑ x ∈ range 16, par g o (4 + x) * Ft g (fun c => ip (ph g c) u) (Qp g u) (4 + x))
  have f4 (a q l) : Ft g a q (4+l) = -∑ m ∈ range NE, ip (EV g l m) q*ip (EV g l m) q := by simp [Ft, sq, show ¬4+l < 2 by omega]
  simp only [f4, mul_neg, sum_neg_distrib]; rw [sum_range_succ _ 3, sum3]
  --> ⊢ … ≤ … + (par g o 0 * Ft g (fun c => ip (ph g c) u) (Qp g u) 0 + par g o 1 * Ft g (fun c => ip (ph g c) u) (Qp g u) 1 + par g o 2 * Ft g (fun c => ip (ph g c) u) (Qp g u) 2 + par g o 3 * Ft g (fun c => ip (ph g c) u) (Qp g u) 3 + -∑ x ∈ range 16, par g o (4 + x) * ∑ m ∈ range NE, ip (EV g x m) (Qp g u) * ip (EV g x m) (Qp g u))
  simp only [Ft, Nat.reduceLT, if_true, if_false, sum2, Nat.reduceSub, lt_self_iff_false]
  clear Q q1 q2 q3 f4 tr al
  generalize Qp g u = q at *; generalize ip (ph g 0) u = a at *; generalize ip (ph g 1) u = b at *
  --> q : Space → ℝ;  nq : Nice q;  a b : ℝ;  N : ip u u = ip q q + a ^ 2 + b ^ 2
  --> hu : ∀ (x : Space), u x = q x + a * ph g 0 x + b * ph g 1 x  ⊢ (long)
  have uf (d e) : ∫ x, ph g d x*ph g e x*UF (uc g o) x = Uff g o d e :=
    i2 (F := fun s => G (PG d s)) (G := fun s => G (PG e s)) fun s t => iUF _ (by nice) fun c k => iG3 ..
  have R (d) (hd : d < 2) (a : ℝ) : 2*a*(ip (LB' NP (rv g o d)) q-∫ x, q x*(ph g d x*UF (xc g o) x)) ≤ od g o 2*ip q q+od g o 3/od g o 2*a^2 := by
    have := ipam a nq (g := fun x => LB' NP (rv g o d) x-ph g d x*UF (xc g o) x) (by nice) tq
    --> this : (2 * a * ip q fun x => LB' NP (rv g o d) x - ph g d x * UF (xc g o) x) ≤ od g o 2 * ip q q + (od g o 2)⁻¹ * a ^ 2 * ip (fun x => LB' NP (rv g o d) x - ph g d x * UF (xc g o) x) fun x => LB' NP (rv g o d) x - ph g d x * UF (xc g o) x
    iplin at this
    --> this : 2 * a * (ip q (LB' NP (rv g o d)) - ip q fun x => ph g d x * UF (xc g o) x) ≤ od g o 2 * ip q q + (od g o 2)⁻¹ * a ^ 2 * (ip (LB' NP (rv g o d)) (LB' NP (rv g o d)) - ip (fun x => ph g d x * UF (xc g o) x) (LB' NP (rv g o d)) - ((ip (LB' NP (rv g o d)) fun x => ph g d x * UF (xc g o) x) - ip (fun x => ph g d x * UF (xc g o) x) fun x => ph g d x * UF (xc g o) x))
    have e1 : ip (fun x => ph g d x*UF (xc g o) x) (fun x => ph g d x*UF (xc g o) x) = _ := Eq.trans (by unfold ph; /-> ⊢ (ip (fun x => lin 8 (pw g d) (fun s => G (PG d s)) x * UF (xc g o) x) fun x => lin 8 (pw g d) (fun s => G (PG d s)) x * UF (xc g o) x) = ∫ (x : Space), lin 8 (pw g d) (fun s => G (PG d s)) x * lin 8 (pw g d) (fun s => G (PG d s)) x * (UF (xc g o) x * UF (xc g o) x) -/ iring)
      (i2 (n := 8) (m := 8) (c := pw g d) (d := pw g d) (f := fun x => UF (xc g o) x*UF (xc g o) x) (F := fun s => G (PG d s)) (G := fun s => G (PG d s)) fun s t => Eq.trans (by simp only [← Gmul]; iring) (iUU (PG d s+PG d t) (xc g o)))
    --> e1 : (ip (fun x => ph g d x * UF (xc g o) x) fun x => ph g d x * UF (xc g o) x) = ∑ a ∈ range 8, pw g d a * ∑ b ∈ range 8, pw g d b * ∑ c ∈ range 2, ∑ k ∈ range NK, xc g o c k * ∑ d_1 ∈ range 2, ∑ l ∈ range NK, xc g o d_1 l * GI (PG d a + PG d b + UG c k + UG d_1 l)
    have e2 : ip (LB' NP (rv g o d)) (fun x => ph g d x*UF (xc g o) x) = _ := Eq.trans (by unfold ph LB'; /-> ⊢ (ip (lin NP (rv g o d) fun a => G (BG a)) fun x => lin 8 (pw g d) (fun s => G (PG d s)) x * UF (xc g o) x) = ∫ (x : Space), lin NP (rv g o d) (fun s => G (BG s)) x * lin 8 (pw g d) (fun s => G (PG d s)) x * UF (xc g o) x -/ iring)
      (i2 (n := NP) (m := 8) (c := rv g o d) (d := pw g d) (f := UF (xc g o)) (F := fun s => G (BG s)) (G := fun s => G (PG d s)) fun s t => iUF _ (by nice) fun c k => iG3 (BG s) (PG d t) (UG c k))
    --> e2 : (ip (LB' NP (rv g o d)) fun x => ph g d x * UF (xc g o) x) = ∑ a ∈ range NP, rv g o d a * ∑ b ∈ range 8, pw g d b * ∑ c ∈ range 2, ∑ k ∈ range NK, xc g o c k * GI (BG a + PG d b + UG c k)
    have e : RE g o d = ip (fun x => ph g d x*UF (xc g o) x) (fun x => ph g d x*UF (xc g o) x)-2*ip (LB' NP (rv g o d)) (fun x => ph g d x*UF (xc g o) x)+ip (LB' NP (rv g o d)) (LB' NP (rv g o d)) := by rw [e1, e2, ipLL]; /-> ⊢ RE g o d = ∑ a ∈ range 8, pw g d a * ∑ b ∈ range 8, pw g d b * ∑ c ∈ range 2, ∑ k ∈ range NK, xc g o c k * ∑ d_1 ∈ range 2, ∑ l ∈ range NK, xc g o d_1 l * GI (PG d a + PG d b + UG c k + UG d_1 l) - 2 * ∑ a ∈ range NP, rv g o d a * ∑ b ∈ range 8, pw g d b * ∑ c ∈ range 2, ∑ k ∈ range NK, xc g o c k * GI (BG a + PG d b + UG c k) + BF NP BS (rv g o d) (rv g o d) -/ rfl
    have k := mul_le_mul_of_nonneg_left (re d hd) (show 0 ≤ (od g o 2)⁻¹*a^2 by positivity)
    --> k : (od g o 2)⁻¹ * a ^ 2 * RE g o d ≤ (od g o 2)⁻¹ * a ^ 2 * od g o 3
    rw [e] at k; rw [ipc q (LB' _ _), ipc (fun _ => _*_) (LB' _ _), ip.eq_1 q (fun _ => _*_)] at this
    --> this : 2 * a * (ip (LB' NP (rv g o d)) q - ∫ (x : Space), q x * (ph g d x * UF (xc g o) x)) ≤ od g o 2 * ip q q + (od g o 2)⁻¹ * a ^ 2 * ((… - ip (LB' NP (rv g o d)) fun x => ph g d x * UF (xc g o) x) - …)
    --> k : (od g o 2)⁻¹ * a ^ 2 * (((ip (fun x => ph g d x * UF (xc g o) x) fun x => ph g d x * UF (xc g o) x) - 2 * ip (LB' NP (rv g o d)) fun x => ph g d x * UF (xc g o) x) + ip (LB' NP (rv g o d)) (LB' NP (rv g o d))) ≤ (od g o 2)⁻¹ * a ^ 2 * od g o 3
    linear_combination this+k
  have M := imono (f := fun x => u x*u x*VT g o x+2*a*(q x*(ph g 0 x*UF (xc g o) x))+2*b*(q x*(ph g 1 x*UF (xc g o) x))
      -(a*a*(ph g 0 x*ph g 0 x*UF (uc g o) x)+a*b*(ph g 0 x*ph g 1 x*UF (uc g o) x)+a*b*(ph g 1 x*ph g 0 x*UF (uc g o) x)+b*b*(ph g 1 x*ph g 1 x*UF (uc g o) x))
      -(0.6*xe g o+ej*(par g o 0+par g o 1+par g o 2+par g o 3))*(q x*q x)-xe g o*(10/3)*(a*a*(ph g 0 x*ph g 0 x)+b*b*(ph g 1 x*ph g 1 x)))
    (g := fun x => u x*u x*VN x+∑ c ∈ range 2, (par g o c*(q x*q x*JF g c 3 x+2*(q x*(ph g 0 x*a)*JF g c 4 x+q x*(ph g 1 x*b)*JF g c 4 x))-par g o (c+2)*(q x*q x*sg g c x))) fun x => by
      --> x : Space  ⊢ (long)
      have k (c) (hc : c < 2) (s t : ℝ) : 0 ≤ par g o c*(q x^2*(JF g c 3 x-RF (fc g 0) (x-dcn c)+ej)+2*q x*(s+t)*(JF g c 4 x-RF (fc g 2) (x-dcn c))+ex g*(3/5*q x^2+10/3*(s^2+t^2))) := by
        obtain ⟨j,k,-⟩ := Jb F hg hc x
        --> j : RF (fc g 0) (x - dcn c) - ej ≤ JF g c 3 x;  k : |JF g c 4 x - RF (fc g 2) (x - dcn c)| ≤ ex g
        have k1 (z) := mul_le_mul_of_nonneg_left (abs_le.1 k).1 (sq_nonneg (3*q x+10*z))
        --> k1 : ∀ (z : ℝ), (3 * q x + 10 * z) ^ 2 * -ex g ≤ (3 * q x + 10 * z) ^ 2 * (JF g c 4 x - RF (fc g 2) (x - dcn c))
        have k2 (z) := mul_le_mul_of_nonneg_left (abs_le.1 k).2 (sq_nonneg (3*q x-10*z))
        --> k2 : ∀ (z : ℝ), (3 * q x - 10 * z) ^ 2 * (JF g c 4 x - RF (fc g 2) (x - dcn c)) ≤ (3 * q x - 10 * z) ^ 2 * ex g
        exact mul_nonneg (pp c (by omega)) (by linarith only [k1 s, k1 t, k2 s, k2 t, mul_le_mul_of_nonneg_left j (sq_nonneg (q x))])
      simp only [VT, UFe, sum2, RFx, RFu, sg, xe, hu, Nat.reduceAdd]
      linear_combination k 0 l02 (ph g 0 x*a) (ph g 1 x*b)+k 1 l12 (ph g 0 x*a) (ph g 1 x*b)
  ilin at M
  have one {c} (hc : c < 2) : ∫ x, ph g c x*ph g c x = 1 := (pho F hg hc hc).trans (if_pos rfl)
  simp only [uf, one l02, one l12, sum2, Nat.reduceAdd, ← ip.eq_1 q q] at M
  rw [N] at L ⊢; simp only [mq, mu, sq] at L ⊢
  linear_combination L+M+R 0 l02 a+R 1 l12 b
end
noncomputable section
open MeasureTheory Finset Function Real Numerics
lemma phm (g c y) (a : ℝ) : ph g c y*a*(ph g c y*a) = ph g c y*ph g c y*(a*a) := by ring
def AP (i : Fin 8) (v : Space → ℝ) (f : X → ℝ) (x : X) := ∫ y, v y*f (update x i y)
lemma APu (i v f x y) : AP i v f (update x i y) = AP i v f x := by simp [AP]
lemma API (i v f) : AP i v f = I i fun x => v (x i)*f x := by ext; /-> x✝ : X  ⊢ AP i v f x✝ = I i (fun x => v (x i) * f x) x✝ -/ simp [AP, I]
lemma Slow.AP {v f} (i) (h : Nice v) (k : Nice f) : Slow (AP i v f) := by rw [API]; /-> ⊢ Slow (_root_.I i fun x => v (x i) * f x) -/ exact .I i (by nice)
lemma Nice.AP {u v : Space → ℝ} {f} (i) (l : Nice u) (h : Nice v) (k : Nice f) : Nice fun x => u (x i)*AP i v f x := by rw [API]; /-> ⊢ Nice fun x => u (x i) * _root_.I i (fun x => v (x i) * f x) x -/ exact .I i l (by nice)
macro_rules | `(tactic| nice1) => `(tactic| first | nap Slow.AP | nap Nice.AP)
def XX (i : Fin 8) (v : Space → ℝ) (f : X → ℝ) := ∫ x, w0 (x i)*AP i v f x^2
lemma XXn (i v f) : 0 ≤ XX i v f := integral_nonneg fun _ => mul_nonneg (w0p _).le (sq_nonneg _)
lemma hmX (i v f) (h : Nice v := by nice) (k : Nice f := by nice) : HM i (fun x => AP i v f x^2) (XX i v f) :=
  ⟨by simpa only [mul_assoc, sq] using ((Nice.AP i w0n h k).mull (.AP i h k)).int, rfl⟩
lemma APc {i j u v f} (n : i ≠ j) (h : Nice u) (k : Nice v) (l : Nice f) (x) : AP i u (AP j v f) x = AP j v (AP i u f) x := by
  simp only [AP, ← integral_const_mul]
  --> ⊢ ∫ (y : Space) (a : Space), u y * (v a * f (update (update x i y) j a)) = ∫ (y : Space) (a : Space), v y * (u a * f (update (update x j y) i a))
  obtain ⟨C,b⟩ := l.bd; have := l.m
  --> C : ℝ;  b : ∀ (x : X), |f x| ≤ C;  this : Measurable f
  rw [integral_integral_swap]
  --> ⊢ ∫ (y : Space) (x_1 : Space), u x_1 * (v y * f (update (update x i x_1) j y)) = …
  · exact icong fun y => icong fun z => by rw [update_comm n]; /-> y z : Space  ⊢ u z * (v y * f (update (update x j y) i z)) = v y * (u z * f (update (update x j y) i z)) -/ ring
  --> ⊢ Integrable (uncurry fun y a => u y * (v a * f (update (update x i y) j a))) (volume.prod volume)
  · simp only [← mul_assoc]
    --> ⊢ Integrable (uncurry fun y a => u y * v a * f (update (update x i y) j a)) (volume.prod volume)
    exact (h.int.mul_prod k.int).mul_bdd (g := fun p => f (update (update x i p.1) j p.2)) (Measurable.aestronglyMeasurable (by fun_prop)) (.of_forall fun _ => b _)
def Anti (i j : Fin 8) (f : X → ℝ) := ∀ x, f (x ∘ Equiv.swap i j) = -f x
lemma APs {i j f} (h : Anti i j f) (k v x) : AP k v f (x ∘ Equiv.swap i j) = -AP (Equiv.swap i j k) v f x := by
  simp only [AP, ← integral_neg, ← mul_neg, ← h _, update_comp_equiv, Equiv.symm_apply_apply]
lemma APz {i j u f} (n : i ≠ j) (a : Anti i j f) (h : Nice u) (l : Nice f) (x) : AP i u (AP j u f) x = 0 := by
  have : AP i u (AP j u f) x = -AP j u (AP i u f) x := by
    simp only [AP, ← integral_neg, ← mul_neg, ← a _]
    --> ⊢ ∫ (y : Space), u y * ∫ (y_1 : Space), u y_1 * f (update (update x i y) j y_1) = ∫ (a : Space), u a * ∫ (a_1 : Space), u a_1 * f (update (update x j a) i a_1 ∘ ⇑(Equiv.swap i j))
    refine icong fun y => congrArg _ (icong fun z => ?_); congr 2; funext k
    --> y z : Space;  k : Fin 8
    --> ⊢ update (update x i y) j z k = (update (update x j y) i z ∘ ⇑(Equiv.swap i j)) k
    simp only [comp, update_apply, Equiv.swap_apply_def]; /-> ⊢ (if k = j then z else if k = i then y else x k) = if (if k = i then j else if k = j then i else k) = i then z else if (if k = i then j else if k = j then i else k) = j then y else x (if k = i then j else if k = j then i else k) -/ grind
  linarith [APc n h h l x]
lemma bessel {u : Space → ℝ} {V : Space → Space → ℝ} {f : X → ℝ} {s : Finset (Fin 8)} {j} (hj : j ∉ s) (nu : Nice u) (nf : Nice f)
    (v1 : ∀ z, Slow (V z)) (v2 : ∀ i, Slow fun x : X => V (x j) (x i)) (an : ∀ i ∈ s, ∀ k ∈ s, i ≠ k → Anti i k f) {B} (hB : ∀ z, ip (fun y => u y*V z y) (fun y => u y*V z y) ≤ B) :
    ∃ m : Fin 8 → ℝ, (∀ i ∈ s, HM i (fun x => AP i (fun y => u y*V (x j) y) f x^2) (m i)) ∧ ∑ i ∈ s, m i ≤ B*ip f f := by
  let a := fun i => I i fun x => u (x i)*V (x j) (x i)*f x
  have ne {i} (h : i ∈ s) : j ≠ i := fun e => hj (e ▸ h)
  have ae {i} (h : i ∈ s) (x) : a i x = AP i (fun y => u y*V (x j) y) f x := by simp [a, I, AP, ne h]
  have n0 (i) := nf.mulr ((nu.slow.ev i).mul (v2 i))
  --> n0 : ∀ (i : Fin 8), Nice fun x => u (x i) * V (x j) (x i) * f x
  let P := fun i x => u (x i)*a i x*V (x j) (x i)
  have nP (i) : Nice (P i) := (Nice.I i nu (n0 i)).mull (v2 i)
  let m := fun i => ∫ x, w0 (x i)*a i x^2
  have M (i) (h : i ∈ s) : HM i (fun x => AP i (fun y => u y*V (x j) y) f x^2) (m i) := by
    simp only [← ae h]; /-> ⊢ HM i (fun x => a i x ^ 2) (m i) -/ exact ⟨((Nice.I i w0n (n0 i)).mull (.I i (n0 i))).int.congr (.of_forall fun x => by dsimp only [a]; ring), rfl⟩
  refine ⟨m,M,?_⟩
  --> ⊢ ∑ i ∈ s, m i ≤ B * ip f f
  have e1 (i) (h : i ∈ s) : ∫ x, f x*P i x = m i := (hm i _ (nf.mull (nP i).slow)).eq (M i h) fun x => by
    --> i : Fin 8;  h : i ∈ s;  x : X
    --> ⊢ ∫ (y : Space), f (update x i y) * P i (update x i y) = AP i (fun y => u y * V (x j) y) f x ^ 2
    simp only [P, ae h, APu, update_self, update_of_ne (ne h), sq]
    --> ⊢ ∫ (y : Space), f (update x i y) * (u y * AP i (fun y => u y * V (x j) y) f x * V (x j) y) = AP i (fun y => u y * V (x j) y) f x * AP i (fun y => u y * V (x j) y) f x
    exact Eq.trans (by iring) (integral_const_mul _ fun y => u y*V (x j) y*f (update x i y))
  have e2 (i) (h : i ∈ s) : ∫ x, P i x*P i x ≤ B*m i := (hm i _ ((nP i).mull (nP i).slow)).le ((M i h).mul B) fun x => by
    --> i : Fin 8;  h : i ∈ s;  x : X
    --> ⊢ ∫ (y : Space), P i (update x i y) * P i (update x i y) ≤ B * AP i (fun y => u y * V (x j) y) f x ^ 2
    simp only [P, ae h, APu, update_self, update_of_ne (ne h)]
    --> ⊢ ∫ (y : Space), u y * AP i (fun y => u y * V (x j) y) f x * V (x j) y * (u y * AP i (fun y => u y * V (x j) y) f x * V (x j) y) ≤ …
    refine le_trans (le_of_eq ?_) (mul_le_mul_of_nonneg_right (hB (x j)) (sq_nonneg _)); rw [ip, ← integral_mul_const]; /-> ⊢ … = ∫ (a : Space), u a * V (x j) a * (u a * V (x j) a) * … -/ iring
  have e3 (i) (h : i ∈ s) (k) (l : k ∈ s) (n : k ≠ i) : ∫ x, P i x*P k x = 0 := (hm i _ ((nP i).mull (nP k).slow)).eq .zero fun x => by
    --> i : Fin 8;  h : i ∈ s;  k : Fin 8;  l : k ∈ s;  n : k ≠ i;  x : X
    --> ⊢ ∫ (y : Space), P i (update x i y) * P k (update x i y) = 0
    simp only [P, ae h, ae l, APu, update_self, update_of_ne (ne h), update_of_ne n]
    --> ⊢ ∫ (y : Space), u y * AP i (fun y => u y * V (x j) y) f x * V (x j) y * (u (x k) * AP k (fun y => u y * V (x j) y) f (update x i y) * V (x j) (x k)) = 0
    refine Eq.trans ?_ (mul_eq_zero_of_right (AP i (fun y => u y*V (x j) y) f x*u (x k)*V (x j) (x k)) (APz n.symm (an i h k l n.symm) (nu.mull (v1 (x j))) nf x))
    --> ⊢ … = AP i (fun y => u y * V (x j) y) f x * u (x k) * V (x j) (x k) * AP i (fun x_1 => u x_1 * V (x j) x_1) (AP k (fun x_1 => u x_1 * V (x j) x_1) f) x
    rw [AP.eq_1 i _ (AP k _ _), ← integral_const_mul]; /-> ⊢ … = ∫ (a : Space), … * (u a * V (x j) a * AP k (fun x_1 => u x_1 * V (x j) x_1) f (update x i a)) -/ iring
  have c := ipcs nf (Nice.sum (s := s) nP)
  --> c : (ip f fun x => ∑ i ∈ s, P i x) ^ 2 ≤ ip f f * ip (fun x => ∑ i ∈ s, P i x) fun x => ∑ i ∈ s, P i x
  have r1 : ip f (fun x => ∑ i ∈ s, P i x) = ∑ i ∈ s, m i := by simp only [ip, mul_sum]; ilin; /-> ⊢ ∑ i ∈ s, ∫ (x : X), f x * P i x = ∑ i ∈ s, m i -/ exact sum_congr rfl e1
  have r2 : ip (fun x => ∑ i ∈ s, P i x) (fun x => ∑ i ∈ s, P i x) ≤ B*∑ i ∈ s, m i := by
    simp only [ip, sum_mul_sum]; ilin; rw [mul_sum]; /-> ⊢ ∑ x ∈ s, ∑ i ∈ s, ∫ (x_1 : X), P x x_1 * P i x_1 ≤ ∑ i ∈ s, B * m i -/ exact sum_le_sum fun i h => (sum_eq_single_of_mem i h (e3 i h)).trans_le (e2 i h)
  rw [r1] at c
  --> c : (∑ i ∈ s, m i) ^ 2 ≤ ip f f * ip (fun x => ∑ i ∈ s, P i x) fun x => ∑ i ∈ s, P i x
  nlinarith [mul_le_mul_of_nonneg_left r2 (ipnn f), mul_nonneg ((ipnn _).trans (hB 0)) (ipnn f)]
lemma isw (i j : Fin 8) (f : X → ℝ) : ∫ x : X, f (x ∘ Equiv.swap i j) = ∫ x, f x := …  -- left out, as it's much like another proof
def Pr (g : ℕ) (i : Fin 8) (a : ℕ) (f : X → ℝ) (x : X) := (if a < 2 then 0 else 1)*f x+∑ c ∈ range 2, (dl a c-dl a 2)*(ph g c (x i)*AP i (ph g c) f x)
lemma Nice.Pr {f} (g i a) (h : Nice f) : Nice (Pr g i a f) := by unfold _root_.Pr; /-> ⊢ Nice fun x => (if a < 2 then 0 else 1) * f x + ∑ c ∈ range 2, (dl a c - dl a 2) * (_root_.ph g c (x i) * _root_.AP i (_root_.ph g c) f x) -/ nice
macro_rules | `(tactic| nice1) => `(tactic| nap Nice.Pr)
structure Lab (g : ℕ) (i : Fin 8) (a : ℕ) (f : X → ℝ) : Prop where
  n : Nice f
  c : a < 2 → ∀ x y, f (update x i y) = ph g a y*AP i (ph g a) f x
  q : a = 2 → ∀ c < 2, ∀ x, AP i (ph g c) f x = 0
section
variable {g a b c d : ℕ} {i j : Fin 8} {f h : X → ℝ}
lemma Lab.e (l : Lab g i a f) (h : a < 2) (x) : f x = ph g a (x i)*AP i (ph g a) f x := by simpa using l.c h x (x i)
lemma Pr3 : Pr g i 3 f = f := by ext; /-> x✝ : X  ⊢ Pr g i 3 f x✝ = f x✝ -/ simp [Pr, sum2, dl]
lemma Prc (h : a < 2) (x y) : Pr g i a f (update x i y) = ph g a y*AP i (ph g a) f x := by interval_cases a <;> simp [Pr, sum2, dl, APu]
lemma Prq (x y) : Pr g i 2 f (update x i y) = Qp g (fun y => f (update x i y)) y := by
  simp only [Pr, sum2, APu]; simp [dl, Qp, ip, AP]; /-> ⊢ f (update x i y) + (-(ph g 0 y * ∫ (y : Space), ph g 0 y * f (update x i y)) + -(ph g 1 y * ∫ (y : Space), ph g 1 y * f (update x i y))) = f (update x i y) - (∫ (y : Space), ph g 0 y * f (update x i y)) * ph g 0 y - (∫ (y : Space), ph g 1 y * f (update x i y)) * ph g 1 y -/ ring
lemma Prcomm (n : i ≠ j) (nf : Nice f) : Pr g i a (Pr g j b f) = Pr g j b (Pr g i a f) := by
  have k {i j : Fin 8} (n : j ≠ i) (c b x) : AP i (ph g c) (Pr g j b f) x = (if b < 2 then 0 else 1)*AP i (ph g c) f x+∑ d ∈ range 2, (dl b d-dl b 2)*(ph g d (x j)*AP i (ph g c) (AP j (ph g d) f) x) := by
    simp only [AP.eq_1 i, Pr, update_of_ne n, sum2, mul_add, mul_left_comm (ph g c _)]
    have this (d) := (Slow.AP j (.ph g d) nf).sl x i
    --> this : ∀ (d : ℕ), Slow fun y => AP j (ph g d) f (update x i y)  ⊢ (long)
    simp only [← integral_const_mul]; rw [← iadd (by nice) (by nice), ← iadd (by nice) (by nice)]; try iring
  ext x; rw [Pr.eq_1 g i a (Pr _ _ _ _), Pr.eq_1 g j b (Pr _ _ _ _)]; simp only [k n, k n.symm, APc n (.ph _ _) (.ph _ _) nf, Pr, sum2]; /-> x : X  ⊢ (long) -/ ring
def Der (i : Fin 8) (f : X → ℝ) (d : Fin 3 → X → ℝ) := Nice f ∧ ∀ k, Nice (d k) ∧ ∀ x y, DA k y (fun y => f (update x i y)) (d k (update x i y))
lemma Der.h1 {d} (h : Der i f d) (x) : H1 (fun y => f (update x i y)) fun k y => d k (update x i y) := ⟨h.1.sl x i, fun k => (h.2 k).1.sl x i, fun k => (h.2 k).2 x⟩
lemma Der.Pr {d} (h : Der i f d) (n : j ≠ i) : Der i (Pr g j a f) fun k => Pr g j a (d k) := by
  refine ⟨h.1.Pr .., fun k => ⟨(h.2 k).1.Pr .., fun x y => ?_⟩⟩
  --> k : Fin 3;  x : Fin 8 → Space;  y : Space
  --> ⊢ DA k y (fun y => _root_.Pr g j a f (update x i y)) ((fun k => _root_.Pr g j a (d k)) k (update x i y))
  simp only [_root_.Pr, update_of_ne n]
  --> ⊢ DA k y (fun y => (if a < 2 then 0 else 1) * f (update x i y) + ∑ x_1 ∈ range 2, (dl a x_1 - dl a 2) * (ph g x_1 (x j) * AP j (ph g x_1) f (update x i y))) ((if a < 2 then 0 else 1) * d k (update x i y) + ∑ x_1 ∈ range 2, (dl a x_1 - dl a 2) * (ph g x_1 (x j) * AP j (ph g x_1) (d k) (update x i y)))
  refine (((h.2 k).2 x y).cmul _).add (HasDerivAt.fun_sum fun c _ => .const_mul _ (.const_mul _ ?_))
  --> c : ℕ;  x✝ : c ∈ range 2
  --> ⊢ HasDerivAt (fun t => AP j (ph g c) f (update x i (y + t • ek k))) (AP j (ph g c) (d k) (update x i y)) 0
  obtain ⟨C,b⟩ := (h.2 k).1.bd
  --> C : ℝ;  b : ∀ (x : X), |d k x| ≤ C
  have it {f} (h : Nice f) (x) := ((h.sl x j).mulr (Nice.ph g c).slow).int
  --> it : ∀ {f : X → ℝ}, Nice f → ∀ (x : Fin 8 → Space), Integrable (fun x_1 => ph g c x_1 * f (update x j x_1)) volume
  have := (hasDerivAt_integral_of_dominated_loc_of_deriv_le (x₀ := (0:ℝ)) (F := fun t z => ph g c z*f (update (update x i (y+t•ek k)) j z))
    (F' := fun t z => ph g c z*d k (update (update x i (y+t•ek k)) j z)) Filter.univ_mem (.of_forall fun _ => (it h.1 _).1) (it h.1 _) (it (h.2 k).1 _).1
    (.of_forall fun z t _ => (norm_mul _ _).trans_le (mul_le_mul_of_nonneg_left (b _) (norm_nonneg _))) ((Nice.ph g c).int.norm.mul_const C) (.of_forall fun z t _ => by
      --> z : Space;  t : ℝ;  x✝ : t ∈ Set.univ
      --> ⊢ HasDerivAt (fun x_1 => ph g c z * f (update (update x i (y + x_1 • ek k)) j z)) (ph g c z * d k (update (update x i (y + t • ek k)) j z)) t
      simp only [update_comm n.symm]; exact (((h.2 k).2 _ _).cmul (ph g c z)).at)).2
  --> this : HasDerivAt (fun n => ∫ (a : Space), ph g c a * f (update (update x i (y + n • ek k)) j a)) (∫ (a : Space), ph g c a * d k (update (update x i (y + 0 • ek k)) j a)) 0
  simpa [AP] using this
def PL (g : ℕ) (S : Fin 8 → ℕ) (f : X → ℝ) : List (Fin 8) → X → ℝ
  | [] => f
  | k::l => Pr g k (S k) (PL g S f l)
def PS (g : ℕ) (S : Fin 8 → ℕ) (f : X → ℝ) := PL g S f univ.toList
lemma nPL (nf : Nice f) (S l) : Nice (PL g S f l) := by
  induction l with
  --> ⊢ Nice (PL g S f [])
  | nil => exact nf
  --> k : Fin 8;  ih : Nice (PL g S f l)  ⊢ Nice (PL g S f (k :: l))
  | cons k l ih => exact ih.Pr ..
lemma Nice.PS (g S) (nf : Nice f) : Nice (PS g S f) := nPL nf ..
macro_rules | `(tactic| nice1) => `(tactic| nap Nice.PS)
lemma PS3 : PS g (fun _ => 3) f = f := by
  unfold PS; /-> ⊢ PL g (fun x => 3) f univ.toList = f -/ induction (univ : Finset (Fin 8)).toList <;> simp [PL, Pr3, *]
lemma PSu (nf : Nice f) {S} (h : S i = 3) (a) : PS g (update S i a) f = Pr g i a (PS g S f) := by
  have (l : List (Fin 8)) (n : l.Nodup) : PL g (update S i a) f l = if i ∈ l then Pr g i a (PL g S f l) else PL g S f l := by
    induction l with
    --> n : [].Nodup  ⊢ PL g (update S i a) f [] = if i ∈ [] then Pr g i a (PL g S f []) else PL g S f []
    | nil => rfl
    | cons k l ih =>
      --> k : Fin 8
      --> ih : l.Nodup → PL g (update S i a) f l = if i ∈ l then Pr g i a (PL g S f l) else PL g S f l
      --> n : (k :: l).Nodup
      --> ⊢ PL g (update S i a) f (k :: l) = if i ∈ k :: l then Pr g i a (PL g S f (k :: l)) else PL g S f (k :: l)
      rw [List.nodup_cons] at n; simp only [PL, ih n.2]
      --> n : k ∉ l ∧ l.Nodup
      --> ⊢ Pr g k (update S i a k) (if i ∈ l then Pr g i a (PL g S f l) else PL g S f l) = if i ∈ k :: l then Pr g i a (Pr g k (S k) (PL g S f l)) else Pr g k (S k) (PL g S f l)
      by_cases e : i = k
      --> e : i = k
      · subst e; /-> n : i ∉ l ∧ l.Nodup  ⊢ Pr g i (update S i a i) … = if i ∈ i :: l then Pr g i a (Pr g i (S i) (PL g S f l)) else Pr g i (S i) (PL g S f l) -/ simp [n.1, h, Pr3]
      --> e : ¬i = k
      · by_cases m : i ∈ l <;> simp [e, Ne.symm e, m, Prcomm e (nPL nf _ _)]
  simpa [PS] using this _ (nodup_toList univ)
lemma PSd (nf : Nice f) (S i) : PS g S f = Pr g i (S i) (PS g (update S i 3) f) := by rw [← PSu nf (by simp)]; /-> ⊢ PS g S f = PS g (update (update S i 3) i (S i)) f -/ simp
lemma Der.PS {d} (h : Der i f d) {S} (e : S i = 3) : Der i (PS g S f) fun k => PS g S (d k) := by
  unfold _root_.PS; induction (univ : Finset (Fin 8)).toList with
  --> ⊢ Der i (PL g S f []) fun k => PL g S (d k) []
  | nil => exact h
  | cons k l ih =>
    --> k : Fin 8;  l : List (Fin 8);  ih : Der i (PL g S f l) fun k => PL g S (d k) l
    --> ⊢ Der i (PL g S f (k :: l)) fun k_1 => PL g S (d k_1) (k :: l)
    by_cases n : k = i
    --> n : k = i
    · simpa only [PL, n, e, Pr3] using ih
    --> n : ¬k = i
    · exact ih.Pr n
lemma Anti.PS (an : Anti i j f) (nf : Nice f) (n : i ≠ j) {S} (e : S i = S j) : Anti i j (PS g S f) := by
  have k (k a) (f h : X → ℝ) (r : ∀ x, f (x ∘ Equiv.swap i j) = -h x) (x) : Pr g k a f (x ∘ Equiv.swap i j) = -Pr g (Equiv.swap i j k) a h x := by
    have this (v) : AP k v f (x ∘ Equiv.swap i j) = -AP (Equiv.swap i j k) v h x := by
      simp only [AP, ← integral_neg, ← mul_neg, ← r _, update_comp_equiv, Equiv.symm_apply_apply]
    simp only [Pr, this, r, sum2, comp_apply]; ring
  have b (T : Fin 8 → ℕ) (p : T i = 3) (q : T j = 3) (l) : Anti i j (PL g T f l) := by
    induction l with
    --> ⊢ Anti i j (PL g T f [])
    | nil => exact an
    | cons m l ih =>
      --> m : Fin 8;  ih : Anti i j (PL g T f l)  ⊢ Anti i j (PL g T f (m :: l))
      by_cases z : T m = 3
      --> z : T m = 3
      · simpa only [PL, z, Pr3] using ih
      --> z : ¬T m = 3
      · have := k m (T m) _ _ ih; /-> this : ∀ (x : Fin 8 → Space), Pr g m (T m) (PL g T f l) (x ∘ ⇑(Equiv.swap i j)) = -Pr g ((Equiv.swap i j) m) (T m) (PL g T f l) x -/ rwa [Equiv.swap_apply_of_ne_of_ne (by grind) (by grind)] at this
  rw [PSd nf S i, PSd nf _ j, update_of_ne n.symm, e]
  --> ⊢ Anti i j (Pr g i (S j) (Pr g j (S j) (_root_.PS g (update (update S i 3) j 3) f)))
  intro x
  --> x : Fin 8 → Space
  --> ⊢ Pr g i (S j) … (x ∘ ⇑(Equiv.swap i j)) = -Pr g i (S j) (Pr g j (S j) (_root_.PS g (update (update S i 3) j 3) f)) x
  refine (k _ _ _ _ (k _ _ _ _ (b _ (by simp [n]) (by simp) _)) x).trans ?_
  --> ⊢ -Pr g ((Equiv.swap i j) i) (S j) (Pr g ((Equiv.swap i j) j) (S j) (PL g (update (update S i 3) j 3) f univ.toList)) x = …
  rw [Equiv.swap_apply_left, Equiv.swap_apply_right, Prcomm n.symm (nPL nf ..)]; /-> ⊢ -Pr g i (S j) (Pr g j (S j) …) x = … -/ rfl
def TT (g k : ℕ) (i j : Fin 8) (f h : X → ℝ) := ∫ x, f x*h x*RF (kc g k) (x j-x i)
lemma RFs (w x y) : RF w (x-y) = RF w (y-x) := by simp only [RF, lin, gas _ x y]
lemma TTs (g k i j f h) : TT g k i j f h = TT g k j i f h := icong fun x => by rw [RFs]
lemma TTc (g k i j f h) : TT g k i j f h = TT g k i j h f := by iring
variable (F : Facts) (hg : g < 2)
include F hg
lemma ph1 (hc : c < 2) : ∫ x, ph g c x*ph g c x = 1 := (pho F hg hc hc).trans (if_pos rfl)
lemma LabPr (nf : Nice f) : Lab g i a (Pr g i a f) := by
  refine ⟨by nice, fun h x y => ?_, ?_⟩
  --> h : a < 2;  x : Fin 8 → Space;  y : Space
  --> ⊢ Pr g i a f (update x i y) = ph g a y * AP i (ph g a) (Pr g i a f) x
  · rw [AP]; /-> ⊢ Pr g i a f (update x i y) = ph g a y * ∫ (y : Space), ph g a y * Pr g i a f (update x i y) -/ simp only [Prc h, ← mul_assoc, integral_mul_const, ph1 F hg h, mul_one]
  --> ⊢ a = 2 → ∀ c < 2, ∀ (x : X), AP i (ph g c) (Pr g i a f) x = 0
  · rintro rfl c hc x; simp only [AP, Prq]; rw [← ip]; have := nf.sl x i; generalize (fun y => f (update x i y)) = u at *
    --> c : ℕ;  hc : c < 2;  x : X;  u : Space → ℝ;  this : Nice u  ⊢ ip (ph g c) (Qp g u) = 0
    unfold Qp; iplin; /-> ⊢ ip (ph g c) u - ip (ph g 0) u * ip (ph g c) (ph g 0) - ip (ph g 1) u * ip (ph g c) (ph g 1) = 0 -/ interval_cases c <;> simp (disch := omega) [pho F hg, dl]
lemma LabPS (nf : Nice f) (S i) : Lab g i (S i) (PS g S f) := by rw [PSd nf S i]; /-> ⊢ Lab g i (S i) (Pr g i (S i) (PS g (update S i 3) f)) -/ exact LabPr F hg (by nice)
lemma repl (l : Lab g i c f) (hc : c < 2) : HM i (fun x => AP i (ph g c) f x^2) (ip f f) := by
  have := hm i _ (l.n.mull l.n.slow)
  --> this : HM i (fun x => ∫ (y : Space), f (update x i y) * f (update x i y)) (∫ (x : X), f x * f x)
  simp only [l.c hc, phm, integral_mul_const, ph1 F hg hc, one_mul] at this; /-> this : HM i (fun x => AP i (ph g c) f x * AP i (ph g c) f x) (∫ (x : X), f x * f x) -/ simpa only [sq, ip] using this
lemma avg (l : Lab g j c f) (k : Lab g j c h) (hc : c < 2) (H K : X → ℝ) (e : ∀ x z, ∫ y, ph g c y*ph g c y*H (update x j y) = K (update x j z)) (s : Slow H := by nice) (t : Slow K := by nice) :
    ∫ x, f x*h x*H x = ∫ x, f x*h x*K x := by
  have n := l.n.mull k.n.slow
  --> n : Nice fun x => f x * h x
  refine (hm j _ (n.mull s)).eq (hm j _ (n.mull t)) fun x => ?_
  --> x : X
  --> ⊢ ∫ (y : Space), f (update x j y) * h (update x j y) * H (update x j y) = ∫ (y : Space), f (update x j y) * h (update x j y) * K (update x j y)
  have r (p a b h : ℝ) : p*a*(p*b)*h = a*b*(p*p*h) := by ring
  simp only [l.c hc, k.c hc, r (ph _ _ _), integral_const_mul, ← e x, integral_mul_const, ph1 F hg hc, one_mul]
lemma avgJ (n : i ≠ j) (l : Lab g j c f) (k : Lab g j c h) (hc : c < 2) (p) : TT g p i j f h = ∫ x, f x*h x*JF g c p (x i) :=
  avg F hg l k hc (fun x => RF (kc g p) (x j-x i)) (fun x => JF g c p (x i)) fun x z => by simp only [update_self, update_of_ne n]; /-> ⊢ ∫ (y : Space), ph g c y * ph g c y * RF (kc g p) (y - x i) = JF g c p (x i) -/ rfl
lemma Tcc (n : i ≠ j) (l : Lab g i c f) (k : Lab g j d f) (hc : c < 2) (hd : d < 2) : TT g 2 i j f f = Dcc g c d*ip f f := by
  rw [avgJ F hg n k k hd, avg F hg l l hc (fun x => JF g d 2 (x i)) (fun _ => Dcc g c d), integral_mul_const, mul_comm, ip]
  --> ⊢ ∀ (x : Fin 8 → Space) (z : Space), ∫ (y : Space), ph g c y * ph g c y * JF g d 2 (update x i y i) = Dcc g c d
  intro x z; simp only [update_self]; rw [JF, ← ER.eq_1 (fun y => ph g c y*ph g c y), phsq, phsq, RF]
  --> x : Fin 8 → Space;  z : Space
  --> ⊢ ER (lin 8 (pw g c) fun s => lin (s + 1) (fun t => tw s t * pw g c t) fun t => G (PG c s + PG c t)) (lin 8 (pw g d) fun s => lin (s + 1) (fun t => tw s t * pw g d t) fun t => G (PG d s + PG d t)) (lin NK (kc g 2) fun k => ga (ke k)) = Dcc g c d
  exact ER1 fun s => ER1 fun t => ER2 fun u => ER2 fun v => ER3 fun k => ERG _ _ (posp _)
lemma tiny (l : Lab g i c f) (k : Lab g i d h) (hc : c < 2) (hd : d < 2) (n : c ≠ d) {p} (hp : p < 6) : -0.000018*(ip f f+ip h h) ≤ TT g p i j f h := by
  have := l.n; have := k.n
  --> this✝ : Nice f;  this : Nice h
  refine (((repl F hg l hc).add (repl F hg k hd)).mul _).le (hm i fun x => f x*h x*RF (kc g p) (x j-x i)) fun x => ?_
  --> x : X
  --> ⊢ -18e-6 * (AP i (ph g c) f x ^ 2 + AP i (ph g d) h x ^ 2) ≤ ∫ (y : Space), f (update x i y) * h (update x i y) * RF (kc g p) (update x i y j - update x i y i)
  have N : Nice fun x : X => f x*h x*RF (kc g p) (x j-x i) := by nice
  refine le_trans ?_ (imono (f := fun y => -9*(AP i (ph g c) f x^2+AP i (ph g d) h x^2)*(|ph g c y| *|ph g d y|)) (fun y => ?_) (by nice) (N.sl x i))
  --> ⊢ … ≤ ∫ (x_1 : Space), -9 * (AP i (ph g c) f x ^ 2 + AP i (ph g d) h x ^ 2) * (|ph g c x_1| * |ph g d x_1|)
  · rw [integral_const_mul]; /-> ⊢ … ≤ … * ∫ (a : Space), |ph g c a| * |ph g d a| -/ linarith [mul_le_mul_of_nonneg_left (tau F hg hc hd n) (add_nonneg (sq_nonneg (AP i (ph g c) f x)) (sq_nonneg (AP i (ph g d) h x)))]
  --> y : Space  ⊢ -9 * … * (|ph g c y| * |ph g d y|) ≤ …
  · rw [l.c hc, k.c hd, ← abs_mul]
    --> ⊢ … * |ph g c y * ph g d y| ≤ ph g c y * AP i (ph g c) f x * (ph g d y * AP i (ph g d) h x) * …
    have b := mul_le_mul_of_nonneg_left (Kmax F hg hp (update x i y j-update x i y i)) (abs_nonneg (ph g c y*ph g d y))
    --> b : |ph g c y * ph g d y| * |RF (kc g p) (update x i y j - update x i y i)| ≤ |ph g c y * ph g d y| * 18
    rw [← abs_mul, abs_le] at b
    --> b : -(|ph g c y * ph g d y| * 18) ≤ ph g c y * ph g d y * … ∧ ph g c y * ph g d y * RF (kc g p) (update x i y j - update x i y i) ≤ |ph g c y * ph g d y| * 18
    linarith [mul_le_mul_of_nonneg_left b.1 (sq_nonneg (AP i (ph g c) f x+AP i (ph g d) h x)), mul_le_mul_of_nonneg_left b.2 (sq_nonneg (AP i (ph g c) f x-AP i (ph g d) h x))]
lemma varJ (hc : c < 2) (z) : ip (fun y => ph g c y*(RF (kc g 1) (y-z)-JF g c 1 z)) (fun y => ph g c y*(RF (kc g 1) (y-z)-JF g c 1 z))+0.000001 ≤ sg g c z := by
  refine le_trans (le_of_eq ?_) (Jb F hg hc z).2.2; congr 1
  --> ⊢ … = SF g c 1 z - JF g c 1 z ^ 2
  trans ∫ y, ph g c y*ph g c y*(RF (kc g 1) (y-z)*RF (kc g 1) (y-z))-2*JF g c 1 z*(ph g c y*ph g c y*RF (kc g 1) (y-z))+JF g c 1 z^2*(ph g c y*ph g c y)
  --> ⊢ … = ∫ (y : Space), ph g c y * ph g c y * (RF (kc g 1) (y - z) * RF (kc g 1) (y - z)) - 2 * JF g c 1 z * (ph g c y * ph g c y * RF (kc g 1) (y - z)) + JF g c 1 z ^ 2 * (ph g c y * ph g c y)
  · iring
  --> ⊢ ∫ (y : Space), ph g c y * ph g c y * (RF (kc g 1) (y - z) * RF (kc g 1) (y - z)) - 2 * JF g c 1 z * (ph g c y * ph g c y * RF (kc g 1) (y - z)) + JF g c 1 z ^ 2 * (ph g c y * ph g c y) = SF g c 1 z - JF g c 1 z ^ 2
  · ilin; rw [ph1 F hg hc]; simp only [SF, JF, cnv]; ring
def Fermi (i j : Fin 8) (f : X → ℝ) (m : ℕ) := ∃ s : Finset (Fin 8), i ∈ s ∧ j ∉ s ∧ #s = m ∧ ∀ a ∈ s, ∀ b ∈ s, a ≠ b → Anti a b f
lemma T6 (n : j ≠ i) (l : Lab g i c f) (k : Lab g i 2 h) (hc : c < 2) {m} (fe : Fermi i j h m) {t : ℝ} (ht : 0 < t) :
    -(ip h h/t/m+t*∫ x, f x*f x*sg g c (x j)) ≤ 2*TT g 1 j i f h := by
  obtain ⟨s,hi,hj,rfl,an⟩ := fe
  --> s : Finset (Fin 8);  hi : i ∈ s;  hj : j ∉ s;  an : ∀ a ∈ s, ∀ b ∈ s, a ≠ b → Anti a b h
  --> ⊢ -(ip h h / t / ↑(#s) + t * ∫ (x : X), f x * f x * sg g c (x j)) ≤ 2 * TT g 1 j i f h
  have nf := l.n; have nh := k.n
  --> nf : Nice f;  nh : Nice h
  have lo (z) : 0.000001 ≤ sg g c z := (le_add_of_nonneg_left (ipnn _)).trans (varJ F hg hc z)
  have sp (z) : 0 < sg g c z := lt_of_lt_of_le (by norm_num) (lo z)
  obtain ⟨r,sr,hr⟩ : ∃ r : Space → ℝ, Slow r ∧ ∀ z, r z^2 = (sg g c z)⁻¹ :=
    ⟨fun z => √(sg g c z)⁻¹, .of (Slow.sg g c).m.inv.sqrt √(0.000001⁻¹) fun z => by rw [abs_of_nonneg (sqrt_nonneg _)]; gcongr; exact lo z, fun z => sq_sqrt (inv_pos.2 (sp z)).le⟩
  obtain ⟨m,M,b⟩ := bessel (V := fun z y => r z*(RF (kc g 1) (y-z)-JF g c 1 z)) (B := 1) hj (.ph g c) nh (by nice) (by nice) an fun z => by
    --> z : Space
    --> ⊢ (ip (fun y => ph g c y * (r z * (RF (kc g 1) (y - z) - JF g c 1 z))) fun y => ph g c y * (r z * (RF (kc g 1) (y - z) - JF g c 1 z))) ≤ 1
    simp only [mul_left_comm _ (r z)]; rw [ipml, ipmr, ← mul_assoc, ← sq, hr, inv_mul_le_one₀ (sp z)]; /-> ⊢ (ip (fun y => ph g c y * (RF (kc g 1) (y - z) - JF g c 1 z)) fun y => ph g c y * (RF (kc g 1) (y - z) - JF g c 1 z)) ≤ sg g c z -/ linarith [varJ F hg hc z]
  --> m : Fin 8 → ℝ
  --> M : ∀ i ∈ s, HM i (fun x => AP i (fun y => ph g c y * (r (x j) * (RF (kc g 1) (y - x j) - JF g c 1 (x j)))) h x ^ 2) (m i)
  --> b : ∑ i ∈ s, m i ≤ 1 * ip h h
  have eq (a) (ha : a ∈ s) : m a = m i := by
    by_cases e : a = i; /-> e : a = i -/ rw [e]
    --> e : ¬a = i
    rw [← (M a ha).e, ← (M i hi).e, ← isw a i]
    --> ⊢ ∫ (x : X), w0 ((x ∘ ⇑(Equiv.swap a i)) a) * AP a (fun y => ph g c y * (r ((x ∘ ⇑(Equiv.swap a i)) j) * (RF (kc g 1) (y - (x ∘ ⇑(Equiv.swap a i)) j) - JF g c 1 ((x ∘ ⇑(Equiv.swap a i)) j)))) h (x ∘ ⇑(Equiv.swap a i)) ^ 2 = ∫ (x : X), w0 (x i) * AP i (fun y => ph g c y * (r (x j) * (RF (kc g 1) (y - x j) - JF g c 1 (x j)))) h x ^ 2
    simp only [APs (an a ha i hi e), comp_apply, Equiv.swap_apply_left, neg_sq, Equiv.swap_apply_of_ne_of_ne (show j ≠ a from fun e => hj (e ▸ ha)) n]
  rw [sum_congr rfl eq, sum_const, nsmul_eq_mul, one_mul, ← le_div_iff₀' (Nat.cast_pos.2 (card_pos.2 ⟨i,hi⟩))] at b
  --> b : m i ≤ ip h h / ↑(#s)
  have := (((M i hi).mul (-t⁻¹)).sub ((hm i fun x => f x*f x*sg g c (x j)).mul t)).le ((hm i fun x => f x*h x*RF (kc g 1) (x i-x j)).mul 2) fun x => by
    --> x : X
    --> ⊢ -t⁻¹ * AP i (fun y => ph g c y * (r (x j) * (RF (kc g 1) (y - x j) - JF g c 1 (x j)))) h x ^ 2 - t * ∫ (y : Space), f (update x i y) * f (update x i y) * sg g c (update x i y j) ≤ 2 * ∫ (y : Space), f (update x i y) * h (update x i y) * RF (kc g 1) (update x i y i - update x i y j)
    simp only [l.c hc, update_self, update_of_ne n]; generalize AP i (ph g c) f x = a
    --> a : ℝ
    --> ⊢ … - t * ∫ (y : Space), ph g c y * a * (ph g c y * a) * sg g c (x j) ≤ 2 * ∫ (y : Space), ph g c y * a * h (update x i y) * RF (kc g 1) (y - x j)
    have e1 : AP i (fun y => ph g c y*(r (x j)*(RF (kc g 1) (y-x j)-JF g c 1 (x j)))) h x = ∫ y, r (x j)*(ph g c y*h (update x i y)*RF (kc g 1) (y-x j)-JF g c 1 (x j)*(ph g c y*h (update x i y))) := by iring
    have e2 : ∫ y, ph g c y*a*(ph g c y*a)*sg g c (x j) = ∫ y, a*a*sg g c (x j)*(ph g c y*ph g c y) := by iring
    have e3 : ∫ y, ph g c y*a*h (update x i y)*RF (kc g 1) (y-x j) = ∫ y, a*(ph g c y*h (update x i y)*RF (kc g 1) (y-x j)) := by iring
    rw [e1, e2, e3]; ilin; rw [ph1 F hg hc, ← AP.eq_1 i (ph g c), k.q rfl c hc, mul_pow, hr]
    --> ⊢ -t⁻¹ * ((sg g c (x j))⁻¹ * ((∫ (x_1 : Space), ph g c x_1 * h (update x i x_1) * RF (kc g 1) (x_1 - x j)) - JF g c 1 (x j) * 0) ^ 2) - t * (a * a * sg g c (x j) * 1) ≤ 2 * (a * ∫ (x_1 : Space), ph g c x_1 * h (update x i x_1) * RF (kc g 1) (x_1 - x j))
    linear_combination amgm (-a) (∫ y, ph g c y*h (update x i y)*RF (kc g 1) (y-x j)) (mul_pos ht (sp (x j)))
  --> this : -t⁻¹ * m i - t * ∫ (x : X), f x * f x * sg g c (x j) ≤ 2 * ∫ (x : X), f x * h x * RF (kc g 1) (x i - x j)
  unfold TT; /-> ⊢ … ≤ 2 * ∫ (x : X), f x * h x * RF (kc g 1) (x i - x j) -/ linear_combination this+mul_le_mul_of_nonneg_left b (inv_pos.2 ht).le
omit F hg in
lemma spread {r v : Space → ℝ} (nr : Nice r) (nv : Nice v) (nf : Nice f) (n : i ≠ j) :
    HM j (fun x => r (x i)*∫ z, AP i v f (update x j z)^2) ((∫ y, r y)*XX i v f) := by
  have N := (Nice.AP i nr nv nf).mull (.AP i nv nf); simp only [mul_assoc, ← sq] at N
  --> N : Nice fun x => r (x i) * AP i v f x ^ 2
  have := hm j _ N
  --> this : HM j (fun x => ∫ (y : Space), r (update x j y i) * AP i v f (update x j y) ^ 2) (∫ (x : X), r (x i) * AP i v f x ^ 2)
  rw [(hm i _ N).eq ((hmX i v f).mul (∫ y, r y)) fun x => by simp only [APu, update_self, integral_mul_const]] at this
  --> this : HM j … ((∫ (y : Space), r y) * XX i v f)
  simpa only [update_of_ne n, integral_const_mul] using this
lemma XXc (l : Lab g i c f) (hc : c < 2) : XX i (ph g c) f = ip f f := (hmX i _ _ (.ph g c) l.n).eq (repl F hg l hc) fun _ => rfl
lemma rank1 (n : i ≠ j) (l : Lab g i c f) (hc : c < 2) (nh : Nice h) {e u v : Space → ℝ} (ne : Nice e) (nu : Nice u) (nv : Nice v) :
    ∃ w, HM j (fun x => e (x i)*AP j u h x*AP j v (AP i (ph g c) f) x) w ∧ ∀ t > 0, -(t*XX i e h+ip u u*XX j v f/t) ≤ 2*w ∧ -(t*XX j u h+ip e e*XX j v f/t) ≤ 2*w := by
  have nf := l.n
  --> nf : Nice f
  have b (u : Space → ℝ) (x) : AP i (ph g c) (fun x => u (x j)*AP j v f x) x = u (x j)*AP j v (AP i (ph g c) f) x := by
    rw [← APc n (.ph g c) nv nf]; simp only [AP.eq_1 i, update_of_ne n.symm, ← integral_const_mul]; /-> ⊢ ∫ (y : Space), ph g c y * (u (x j) * AP j v f (update x i y)) = ∫ (a : Space), u (x j) * (ph g c a * AP j v f (update x i a)) -/ iring
  have b2 (x) : AP j v f x = ph g c (x i)*AP j v (AP i (ph g c) f) x := by
    simp only [AP.eq_1 j, ← integral_const_mul]; /-> ⊢ ∫ (y : Space), v y * f (update x j y) = ∫ (a : Space), ph g c (x i) * (v a * AP i (ph g c) f (update x j a)) -/ exact icong fun y => by rw [l.e hc, update_of_ne n]; /-> y : Space  ⊢ v y * (ph g c (x i) * AP i (ph g c) f (update x j y)) = ph g c (x i) * (v y * AP i (ph g c) f (update x j y)) -/ ring
  have b3 (x y) : AP j v (AP i (ph g c) f) (update x i y) = AP j v (AP i (ph g c) f) x := by simp only [← APc n (.ph g c) nv nf, APu]
  have b4 {u : Space → ℝ} (nu : Nice u) : XX i (ph g c) (fun x => u (x j)*AP j v f x) = ip u u*XX j v f := by
    have N := Nice.AP j nu nv nf
    --> N : Nice fun x => u (x j) * AP j v f x
    rw [XXc F hg ⟨N, fun _ x y => by rw [b, b2, b3, update_self, update_of_ne n.symm]; ring, by omega⟩ hc]
    --> ⊢ (ip (fun x => u (x j) * AP j v f x) fun x => u (x j) * AP j v f x) = ip u u * XX j v f
    exact (hm j _ (N.mull N.slow)).eq ((hmX j v f).mul _) fun x => by simp only [APu, update_self, ip, ← integral_mul_const]; /-> x : X  ⊢ ∫ (y : Space), u y * AP j v f x * (u y * AP j v f x) = ∫ (a : Space), u a * u a * AP j v f x ^ 2 -/ iring
  have N1 := Nice.AP j nu nv nf
  --> N1 : Nice fun x => u (x j) * AP j v f x
  have N := (Nice.AP i ne (.ph g c) N1).mull nh.slow
  --> N : Nice fun x => e (x i) * AP i (ph g c) (fun x => u (x j) * AP j v f x) x * h x
  have H : HM j (fun x => e (x i)*AP j u h x*AP j v (AP i (ph g c) f) x) (∫ x, e (x i)*AP i (ph g c) (fun x => u (x j)*AP j v f x) x*h x) := by
    convert hm j _ N using 2 with x
    --> x : X
    --> ⊢ … = ∫ (y : Space), e (update x j y i) * AP i (ph g c) (fun x => u (x j) * AP j v f x) (update x j y) * h (update x j y)
    simp only [b, APu, update_self, update_of_ne n]; rw [AP.eq_1 j u, ← integral_const_mul, ← integral_mul_const]; /-> ⊢ ∫ (a : Space), e (x i) * (u a * h (update x j a)) * AP j v (AP i (ph g c) f) x = ∫ (y : Space), e (x i) * (u y * AP j v (AP i (ph g c) f) x) * h (update x j y) -/ iring
  refine ⟨_,H,fun t ht => ⟨?_,?_⟩⟩
  --> t : ℝ;  ht : t > 0
  --> ⊢ … ≤ 2 * ∫ (x : X), e (x i) * AP i (ph g c) (fun x => u (x j) * AP j v f x) x * h x
  · have := (((hmX i e h).mul (-t)).sub ((hmX i _ _ (.ph g c) N1).mul t⁻¹)).le ((hm i _ N).mul 2) fun x => by
      --> x : X
      --> ⊢ -t * AP i e h x ^ 2 - t⁻¹ * … ^ 2 ≤ 2 * ∫ (y : Space), e (update x i y i) * AP i (ph g c) (fun x => u (x j) * AP j v f x) (update x i y) * h (update x i y)
      simp only [APu, update_self]; generalize AP i (ph g c) _ x = a
      --> a : ℝ  ⊢ -t * AP i e h x ^ 2 - t⁻¹ * a ^ 2 ≤ 2 * ∫ (y : Space), e y * a * h (update x i y)
      simp only [mul_right_comm _ a, integral_mul_const, AP]; /-> ⊢ -t * (∫ (y : Space), e y * h (update x i y)) ^ 2 - t⁻¹ * a ^ 2 ≤ 2 * ((∫ (a : Space), e a * h (update x i a)) * a) -/ linear_combination amgm (∫ y, e y*h (update x i y)) (-a) ht
    --> this : (-t * XX i e h - t⁻¹ * XX i (ph g c) fun x => u (x j) * AP j v f x) ≤ 2 * ∫ (x : X), e (x i) * AP i (ph g c) (fun x => u (x j) * AP j v f x) x * h x
    rw [b4 nu] at this; /-> this : -t * XX i e h - t⁻¹ * (ip u u * XX j v f) ≤ … -/ linear_combination this
  --> t : ℝ;  ht : t > 0
  --> ⊢ … ≤ 2 * ∫ (x : X), e (x i) * AP i (ph g c) (fun x => u (x j) * AP j v f x) x * h x
  · have := (((hmX j u h).mul (-t)).sub ((spread (ne.mull ne.slow) (.ph g c) (.AP j (.ph g c) nv nf) n).mul t⁻¹)).le (H.mul 2) fun x => by
      --> x : X
      --> ⊢ -t * AP j u h x ^ 2 - t⁻¹ * (e (x i) * e (x i) * ∫ (z : Space), AP i (ph g c) (fun x => ph g c (x j) * AP j v f x) (update x j z) ^ 2) ≤ 2 * (e (x i) * AP j u h x * AP j v (AP i (ph g c) f) x)
      simp only [b, APu, update_self, mul_pow, integral_mul_const]; simp only [sq, ph1 F hg hc]
      --> ⊢ -t * (AP j u h x * AP j u h x) - t⁻¹ * (e (x i) * e (x i) * (1 * (AP j v (AP i (ph g c) f) x * AP j v (AP i (ph g c) f) x))) ≤ …
      linear_combination amgm (AP j u h x) (-e (x i)*AP j v (AP i (ph g c) f) x) ht
    --> this : -t * XX j u h - t⁻¹ * ((∫ (y : Space), e y * e y) * XX i (ph g c) fun x => ph g c (x j) * AP j v f x) ≤ 2 * ∫ (x : X), e (x i) * AP i (ph g c) (fun x => u (x j) * AP j v f x) x * h x
    rw [b4 (.ph g c), ip, ph1 F hg hc] at this; unfold ip; /-> this : -t * XX j u h - t⁻¹ * ((∫ (y : Space), e y * e y) * (1 * XX j v f)) ≤ …  ⊢ -(t * XX j u h + (∫ (x : Space), e x * e x) * XX j v f / t) ≤ … -/ linear_combination this
omit F hg in
lemma APsl {v} (nv : Nice v) (nf : Nice f) (n : i ≠ j) (x) : Nice fun z => AP i v f (update x j z) := by
  simpa [n, (w0p _).ne'] using ((Nice.AP i w0n nv nf).sl x j).mulr (.const (w0 (x i))⁻¹)
omit F hg in
lemma RKe {u} (nu : Nice u) (p y) : ∫ z, ph g (pa p) y*(ph g (pb p) z*RF (kc g (if p < 4 then 0 else 3)) (z-y))*u z =
    ip u (RK g p y)+∑ s ∈ range 2, ∑ m ∈ range NE, EV g (li p s) m y*∫ z, EV g (ri p s) m z*u z := by
  rw [ipc]; simp only [ip, RK, sub_mul, sum_mul, mul_assoc]; ilin; /-> ⊢ ph g (pa p) y * ∫ (a : Space), ph g (pb p) a * (RF (kc g (if p < 4 then 0 else 3)) (a - y) * u a) = ((ph g (pa p) y * ∫ (a : Space), ph g (pb p) a * (RF (kc g (if p < 4 then 0 else 3)) (a - y) * u a)) - ∑ x ∈ range 2, ∑ x_1 ∈ range NE, EV g (li p x) x_1 y * ∫ (a : Space), EV g (ri p x) x_1 a * u a) + … -/ ring
def XS (g l : ℕ) (i : Fin 8) (f : X → ℝ) := ∑ m ∈ range NE, XX i (EV g l m) f
lemma T5 (n : i ≠ j) (l : Lab g i c f) (k : Lab g j d f) (hc : c < 2) (hd : d < 2) (nh : Nice h) {t r : ℝ} (ht : 0 < t) (hr : 0 < r) :
    -((t*(XS g (2*c+d) i h+XS g (2*d+c) j h)+r*hs g (2*c+d)^2*ip h h)+((tr g (2*c+d)+tr g (2*d+c))/t+1/r)*ip f f) ≤ 2*TT g 0 i j f h := by
  have nf := l.n
  --> nf : Nice f
  obtain ⟨p4,a,b,q⟩ : 2*c+d < 4 ∧ pa (2*c+d) = c ∧ pb (2*c+d) = d ∧ pt (2*c+d) = 2*d+c := by interval_cases c <;> interval_cases d <;> exact ⟨by omega,rfl,rfl,rfl⟩
  rw [← q]; clear q; generalize 2*c+d = p at *; subst a b
  --> p : ℕ;  p4 : p < 4;  l : Lab g i (pa p) f;  hc : pa p < 2;  k : Lab g j (pb p) f;  hd : pb p < 2
  --> ⊢ -(t * (XS g p i h + XS g (pt p) j h) + r * hs g p ^ 2 * ip h h + ((tr g p + tr g (pt p)) / t + 1 / r) * ip f f) ≤ 2 * TT g 0 i j f h
  obtain ⟨R,nR,eR,bR⟩ := hsb F hg (p := p) (by omega)
  --> R : Space → ℝ;  nR : Nice R;  eR : ∀ (y : Space), ip (RK g p y) (RK g p y) = R y
  --> bR : ∫ (y : Space), R y ≤ hs g p ^ 2
  have hp := (F.hs g hg p (by omega)).2
  --> hp : 0 < hs g p
  choose w W B using fun s m => rank1 F hg n l hc nh (Nice.LB NP (ev g (li p s) m)) (Nice.LB NP (ev g (ri p s) m)) (.ph g (pb p))
  --> w : ℕ → ℕ → ℝ
  --> W : ∀ (s m : ℕ), HM j (fun x => LB' NP (ev g (li p s) m) (x i) * AP j (LB' NP (ev g (ri p s) m)) h x * AP j (ph g (pb p)) (AP i (ph g (pa p)) f) x) (w s m)
  --> B : ∀ (s m : ℕ), ∀ t > 0, -(t * XX i (LB' NP (ev g (li p s) m)) h + ip (LB' NP (ev g (ri p s) m)) (LB' NP (ev g (ri p s) m)) * XX j (ph g (pb p)) f / t) ≤ 2 * w s m ∧ -(t * XX j (LB' NP (ev g (ri p s) m)) h + ip (LB' NP (ev g (li p s) m)) (LB' NP (ev g (li p s) m)) * XX j (ph g (pb p)) f / t) ≤ 2 * w s m
  have tp : 0 < r*hs g p^2 := by positivity
  have := ((((HM.sum (s := range 2) fun s => .sum (s := range NE) (W s)).mul 2).sub ((hm j fun x => h x*h x).mul (r*hs g p^2))).sub ((spread nR (.ph g (pa p)) nf n).mul (r*hs g p^2)⁻¹)).le
    ((hm j fun x => f x*h x*RF (kc g 0) (x j-x i)).mul 2) fun x => by
      --> x : X  ⊢ (long)
      have s (z) : AP i (ph g (pa p)) f (update x j z) = ph g (pb p) z*AP j (ph g (pb p)) (AP i (ph g (pa p)) f) x := by
        rw [← APc n (.ph _ _) (.ph _ _) nf]; simp only [AP.eq_1 i, ← integral_const_mul]; /-> ⊢ ∫ (y : Space), ph g (pa p) y * f (update (update x j z) i y) = ∫ (a : Space), ph g (pb p) z * (ph g (pa p) a * AP j (ph g (pb p)) f (update x i a)) -/ exact icong fun y => by rw [update_comm n.symm, k.c hd]; /-> y : Space  ⊢ ph g (pa p) y * (ph g (pb p) z * AP j (ph g (pb p)) f (update x i y)) = ph g (pb p) z * (ph g (pa p) y * AP j (ph g (pb p)) f (update x i y)) -/ ring
      have s2 (z) := l.e hc (update x j z)
      --> s2 : ∀ (z : Space), f (update x j z) = ph g (pa p) (update x j z i) * AP i (ph g (pa p)) f (update x j z)
      --> ⊢ (long)
      simp only [s2, s, update_self, update_of_ne n, mul_pow, integral_mul_const, sq (ph _ _ _), ph1 F hg hd, ← sum_mul]
      generalize AP j (ph g (pb p)) (AP i (ph g (pa p)) f) x = a
      --> a : ℝ
      --> ⊢ (2 * ((∑ i_1 ∈ range 2, ∑ i_2 ∈ range NE, LB' NP (ev g (li p i_1) i_2) (x i) * AP j (LB' NP (ev g (ri p i_1) i_2)) h x) * a) - r * hs g p ^ 2 * ∫ (y : Space), h (update x j y) * h (update x j y)) - (r * hs g p ^ 2)⁻¹ * (R (x i) * (1 * a ^ 2)) ≤ 2 * ∫ (y : Space), ph g (pa p) (x i) * (ph g (pb p) y * a) * h (update x j y) * RF (kc g 0) (y - x i)
      have e := RKe (g := g) (nh.sl x j) p (x i); rw [if_pos p4] at e
      --> e : ∫ (z : Space), ph g (pa p) (x i) * (ph g (pb p) z * RF (kc g 0) (z - x i)) * h (update x j z) = ip (fun y => h (update x j y)) (RK g p (x i)) + ∑ s ∈ range 2, ∑ m ∈ range NE, EV g (li p s) m (x i) * ∫ (z : Space), EV g (ri p s) m z * h (update x j z)
      have e2 : ∫ z, ph g (pa p) (x i)*(ph g (pb p) z*a)*h (update x j z)*RF (kc g 0) (z-x i) = a*∫ z, ph g (pa p) (x i)*(ph g (pb p) z*RF (kc g 0) (z-x i))*h (update x j z) := by rw [← integral_const_mul]; /-> ⊢ … = ∫ (a_1 : Space), a * (ph g (pa p) (x i) * (ph g (pb p) a_1 * RF (kc g 0) (a_1 - x i)) * h (update x j a_1)) -/ iring
      have c := ipam (-a) (nh.sl x j) (g := RK g p (x i)) (by unfold RK; nice) tp
      --> c : 2 * -a * ip (fun y => h (update x j y)) (RK g p (x i)) ≤ (r * hs g p ^ 2 * ip (fun y => h (update x j y)) fun y => h (update x j y)) + (r * hs g p ^ 2)⁻¹ * (-a) ^ 2 * ip (RK g p (x i)) (RK g p (x i))
      rw [eR, ip.eq_1 _ (fun y => h _)] at c; rw [e2, e]; simp only [AP]; linear_combination c
  --> this : (2 * ∑ k ∈ range 2, ∑ k_1 ∈ range NE, w k k_1 - r * hs g p ^ 2 * ∫ (x : X), h x * h x) - (r * hs g p ^ 2)⁻¹ * ((∫ (y : Space), R y) * XX i (ph g (pa p)) f) ≤ 2 * ∫ (x : X), f x * h x * RF (kc g 0) (x j - x i)
  rw [XXc F hg l hc, sum2] at this
  --> this : (2 * (∑ k ∈ range NE, w 0 k + ∑ k ∈ range NE, w 1 k) - …) - (r * hs g p ^ 2)⁻¹ * ((∫ (y : Space), R y) * ip f f) ≤ …
  have b0 := sum_le_sum (s := range NE) fun m _ => (B 0 m t ht).1
  --> b0 : ∑ i_1 ∈ range NE, -(t * XX i (LB' NP (ev g (li p 0) i_1)) h + ip (LB' NP (ev g (ri p 0) i_1)) (LB' NP (ev g (ri p 0) i_1)) * XX j (ph g (pb p)) f / t) ≤ ∑ i ∈ range NE, 2 * w 0 i
  have b1 := sum_le_sum (s := range NE) fun m _ => (B 1 m t ht).2
  --> b1 : ∑ i ∈ range NE, -(t * XX j (LB' NP (ev g (ri p 1) i)) h + ip (LB' NP (ev g (li p 1) i)) (LB' NP (ev g (li p 1) i)) * XX j (ph g (pb p)) f / t) ≤ ∑ i ∈ range NE, 2 * w 1 i
  have e (p) : ∑ m ∈ range NE, ip (LB' NP (ev g (p+8) m)) (LB' NP (ev g (p+8) m)) = tr g p := sum_congr rfl fun _ _ => ipLL ..
  simp only [XXc F hg k hd, sum_neg_distrib, sum_add_distrib, ← mul_sum, ← sum_div, ← sum_mul, li, ri, if_true, one_ne_zero, if_false, e] at b0 b1
  --> b0 : -(t * ∑ i_1 ∈ range NE, XX i (LB' NP (ev g p i_1)) h + tr g p * ip f f / t) ≤ 2 * ∑ i ∈ range NE, w 0 i
  --> b1 : -(t * ∑ i ∈ range NE, XX j (LB' NP (ev g (pt p) i)) h + tr g (pt p) * ip f f / t) ≤ 2 * ∑ i ∈ range NE, w 1 i
  have b2 : (r*hs g p^2)⁻¹*(∫ y, R y) ≤ 1/r := by rw [inv_mul_le_iff₀ tp]; refine bR.trans (le_of_eq ?_); /-> ⊢ hs g p ^ 2 = r * hs g p ^ 2 * (1 / r) -/ field_simp
  rw [TT, XS, XS, ip.eq_1 h]; /-> ⊢ -((t * (∑ m ∈ range NE, XX i (EV g p m) h + ∑ m ∈ range NE, XX j (EV g (pt p) m) h) + r * hs g p ^ 2 * ∫ (x : X), h x * h x) + …) ≤ 2 * ∫ (x : X), f x * h x * RF (kc g 0) (x j - x i) -/ linear_combination this+b0+b1+mul_le_mul_of_nonneg_right b2 (ipnn f)
lemma Tex (n : i ≠ j) (l : Lab g i c f) (k : Lab g j d h) (hc : c < 2) (hd : d < 2) :
    -((XS g (2*c+d+4) i h+XS g (2*d+c+4+8) i h+hs g (2*c+d+4)*ip h h)+(XS g (2*d+c+4) j f+XS g (2*c+d+4+8) j f+hs g (2*c+d+4)*ip f f)) ≤ 2*TT g 3 i j f h := by
  have nf := l.n; have nh := k.n
  --> nf : Nice f;  nh : Nice h
  obtain ⟨p4,p6,a,b,q⟩ : ¬2*c+d+4 < 4 ∧ 2*c+d+4 < 8 ∧ pa (2*c+d+4) = c ∧ pb (2*c+d+4) = d ∧ pt (2*c+d+4) = 2*d+c+4 := by interval_cases c <;> interval_cases d <;> exact ⟨by omega,by omega,rfl,rfl,rfl⟩
  generalize 2*c+d+4 = p at *
  --> p : ℕ;  p4 : ¬p < 4;  p6 : p < 8;  a : pa p = c;  b : pb p = d;  q : pt p = 2 * d + c + 4
  --> ⊢ -(XS g p i h + XS g (2 * d + c + 4 + 8) i h + hs g p * ip h h + (XS g (2 * d + c + 4) j f + XS g (p + 8) j f + hs g p * ip f f)) ≤ 2 * TT g 3 i j f h
  obtain ⟨R,nR,eR,bR⟩ := hsb F hg p6
  --> R : Space → ℝ;  nR : Nice R;  eR : ∀ (y : Space), ip (RK g p y) (RK g p y) = R y
  --> bR : ∫ (y : Space), R y ≤ hs g p ^ 2
  have hp := (F.hs g hg p p6).2
  --> hp : 0 < hs g p
  choose w W B using fun s m => rank1 F hg n l hc nh (Nice.LB NP (ev g (li p s) m)) (.ph g d) (Nice.LB NP (ev g (ri p s) m))
  --> w : ℕ → ℕ → ℝ
  --> W : ∀ (s m : ℕ), HM j (fun x => LB' NP (ev g (li p s) m) (x i) * AP j (ph g d) h x * AP j (LB' NP (ev g (ri p s) m)) (AP i (ph g c) f) x) (w s m)
  --> B : ∀ (s m : ℕ), ∀ t > 0, -(t * XX i (LB' NP (ev g (li p s) m)) h + ip (ph g d) (ph g d) * XX j (LB' NP (ev g (ri p s) m)) f / t) ≤ 2 * w s m ∧ -(t * XX j (ph g d) h + ip (LB' NP (ev g (li p s) m)) (LB' NP (ev g (li p s) m)) * XX j (LB' NP (ev g (ri p s) m)) f / t) ≤ 2 * w s m
  have := ((((HM.sum (s := range 2) fun s => .sum (s := range NE) (W s)).mul 2).sub ((repl F hg k hd).mul (hs g p))).sub ((spread nR (.ph g c) nf n).mul (hs g p)⁻¹)).le
    ((hm j fun x => f x*h x*RF (kc g 3) (x j-x i)).mul 2) fun x => by
      --> x : X
      --> ⊢ 2 * ∑ k ∈ range 2, ∑ k_1 ∈ range NE, LB' NP (ev g (li p k) k_1) (x i) * AP j (ph g d) h x * AP j (LB' NP (ev g (ri p k) k_1)) (AP i (ph g c) f) x - hs g p * AP j (ph g d) h x ^ 2 - (hs g p)⁻¹ * (R (x i) * ∫ (z : Space), AP i (ph g c) f (update x j z) ^ 2) ≤ 2 * ∫ (y : Space), f (update x j y) * h (update x j y) * RF (kc g 3) (update x j y j - update x j y i)
      have s2 (z) := l.e hc (update x j z)
      --> s2 : ∀ (z : Space), f (update x j z) = ph g c (update x j z i) * AP i (ph g c) f (update x j z)
      simp only [s2, k.c hd, update_self, update_of_ne n]
      --> ⊢ … ≤ 2 * ∫ (y : Space), ph g c (x i) * AP i (ph g c) f (update x j y) * (ph g d y * AP j (ph g d) h x) * RF (kc g 3) (y - x i)
      generalize AP j (ph g d) h x = t
      --> t : ℝ
      --> ⊢ 2 * ∑ k ∈ range 2, ∑ k_1 ∈ range NE, LB' NP (ev g (li p k) k_1) (x i) * t * … - hs g p * t ^ 2 - … ≤ 2 * ∫ (y : Space), … * (ph g d y * t) * RF (kc g 3) (y - x i)
      have N := APsl (.ph g c) nf n x
      --> N : Nice fun z => AP i (ph g c) f (update x j z)
      have e := RKe (g := g) N p (x i); rw [if_neg p4, a, b] at e
      --> e : ∫ (z : Space), ph g c (x i) * (ph g d z * RF (kc g 3) (z - x i)) * AP i (ph g c) f (update x j z) = ip (fun z => AP i (ph g c) f (update x j z)) (RK g p (x i)) + ∑ s ∈ range 2, ∑ m ∈ range NE, EV g (li p s) m (x i) * ∫ (z : Space), EV g (ri p s) m z * AP i (ph g c) f (update x j z)
      have e2 : ∫ z, ph g c (x i)*AP i (ph g c) f (update x j z)*(ph g d z*t)*RF (kc g 3) (z-x i) = t*∫ z, ph g c (x i)*(ph g d z*RF (kc g 3) (z-x i))*AP i (ph g c) f (update x j z) := by rw [← integral_const_mul]; /-> ⊢ … = ∫ (a : Space), t * (ph g c (x i) * (ph g d a * RF (kc g 3) (a - x i)) * AP i (ph g c) f (update x j a)) -/ iring
      have cs := mul_le_mul_of_nonneg_left (ipcs N (g := RK g p (x i)) (by unfold RK; nice)) (inv_pos.2 hp).le
      --> cs : (hs g p)⁻¹ * ip (fun z => AP i (ph g c) f (update x j z)) (RK g p (x i)) ^ 2 ≤ (hs g p)⁻¹ * ((ip (fun z => AP i (ph g c) f (update x j z)) fun z => AP i (ph g c) f (update x j z)) * ip (RK g p (x i)) (RK g p (x i)))
      rw [eR, ip.eq_1 _ (fun y => AP ..)] at cs; rw [e2, e]; simp only [mul_right_comm _ t, ← sum_mul, AP.eq_1 j, sq]
      --> cs : … ≤ (hs g p)⁻¹ * ((∫ (x_1 : Space), AP i (ph g c) f (update x j x_1) * AP i (ph g c) f (update x j x_1)) * R (x i))
      --> ⊢ (long)
      linear_combination cs+amgm (-t) (ip (fun z => AP i (ph g c) f (update x j z)) (RK g p (x i))) hp
  --> this : 2 * ∑ k ∈ range 2, ∑ k_1 ∈ range NE, w k k_1 - hs g p * ip h h - (hs g p)⁻¹ * ((∫ (y : Space), R y) * XX i (ph g c) f) ≤ 2 * ∫ (x : X), f x * h x * RF (kc g 3) (x j - x i)
  rw [XXc F hg l hc, sum2] at this
  --> this : 2 * (∑ k ∈ range NE, w 0 k + ∑ k ∈ range NE, w 1 k) - hs g p * ip h h - (hs g p)⁻¹ * ((∫ (y : Space), R y) * ip f f) ≤ …
  have b0 := sum_le_sum (s := range NE) fun m _ => (B 0 m 1 one_pos).1
  --> b0 : ∑ i_1 ∈ range NE, -(1 * XX i (LB' NP (ev g (li p 0) i_1)) h + ip (ph g d) (ph g d) * XX j (LB' NP (ev g (ri p 0) i_1)) f / 1) ≤ ∑ i ∈ range NE, 2 * w 0 i
  have b1 := sum_le_sum (s := range NE) fun m _ => (B 1 m 1 one_pos).1
  --> b1 : ∑ i_1 ∈ range NE, -(1 * XX i (LB' NP (ev g (li p 1) i_1)) h + ip (ph g d) (ph g d) * XX j (LB' NP (ev g (ri p 1) i_1)) f / 1) ≤ ∑ i ∈ range NE, 2 * w 1 i
  simp only [ip, ph1 F hg hd, one_mul, div_one, sum_neg_distrib, sum_add_distrib, ← mul_sum, li, ri, if_true, one_ne_zero, if_false, q] at b0 b1
  --> b0 : -(∑ x ∈ range NE, XX i (LB' NP (ev g p x)) h + ∑ x ∈ range NE, XX j (LB' NP (ev g (p + 8) x)) f) ≤ 2 * ∑ i ∈ range NE, w 0 i
  --> b1 : -(∑ x ∈ range NE, XX i (LB' NP (ev g (2 * d + c + 4 + 8) x)) h + ∑ x ∈ range NE, XX j (LB' NP (ev g (2 * d + c + 4) x)) f) ≤ 2 * ∑ i ∈ range NE, w 1 i
  have b2 : (hs g p)⁻¹*(∫ y, R y) ≤ hs g p := by rwa [inv_mul_le_iff₀ hp, ← sq]
  simp only [TT, XS]; /-> ⊢ -(∑ m ∈ range NE, XX i (EV g p m) h + ∑ m ∈ range NE, XX i (EV g (2 * d + c + 4 + 8) m) h + hs g p * ip h h + (∑ m ∈ range NE, XX j (EV g (2 * d + c + 4) m) f + ∑ m ∈ range NE, XX j (EV g (p + 8) m) f + hs g p * ip f f)) ≤ 2 * ∫ (x : X), f x * h x * RF (kc g 3) (x j - x i) -/ linear_combination this+b0+b1+mul_le_mul_of_nonneg_right b2 (ipnn f)
end
end
noncomputable section
open MeasureTheory Finset Function Real Numerics
def FM (g : ℕ) (i : Fin 8) (f : ℕ → X → ℝ) (k : ℕ) := if k < 2 then (∫ x, f 2 x*f 2 x*JF g k 3 (x i))+2*∑ d ∈ range 2, ∫ x, f 2 x*f d x*JF g k 4 (x i)
  else if k < 4 then -1*∫ x, f 2 x*f 2 x*sg g (k-2) (x i) else -1*XS g (k-4) i (f 2)
def ell (g : ℕ) (i : Fin 8) (z s t a b m : ℕ) (f : ℕ → X → ℝ) := (ka g z s t a b m-0.0006)*ip (f a) (f a)+if a = 2 then ∑ k ∈ range 20, cf g z s t b k*FM g i f k else 0
def half (g : ℕ) (i j : Fin 8) (z s t m : ℕ) (f : ℕ → ℕ → X → ℝ) := -0.0006*(∑ a ∈ range 3, ∑ b ∈ range 3, ip (f a b) (f a b))+∑ c ∈ range 2,
  (TT g 3 i j (f 2 c) (f 2 c)-t6 g (z+wt t c) c*(∫ x, f 2 c x*f 2 c x*sg g c (x i))-okr (z+wt s c)*(ip (f 2 2) (f 2 2)/t6 g (z+wt s c) c/m)
   +∑ d ∈ range 2, (2*TT g 4 i j (f d c) (f 2 c)+TT g 2 i j (f c d) (f c d)/2-(tr g (2*c+d)/t5 g z (c+d)+1/2/t5r g z (c+d))*ip (f c d) (f c d)
    -okr (z+wt s c)*(XS g (2*c+d+4) i (f 2 d)+XS g (2*d+c+4+8) i (f 2 d)+hs g (2*c+d+4)*ip (f 2 d) (f 2 d))-okr (z+wt s c+wt t d)*(t5 g z (c+d)*XS g (2*c+d) i (f 2 2)+t5r g z (c+d)*hs g (2*c+d)^2/2*ip (f 2 2) (f 2 2))))
section
variable {g : ℕ} (F : Facts) (hg : g < 2) {i j : Fin 8} {f : ℕ → ℕ → X → ℝ}
include F hg
lemma halfe (n : i ≠ j) (l : ∀ a b, Lab g i a (f a b)) (k : ∀ a b, Lab g j b (f a b)) (z s t) (m : ℕ → ℕ → ℕ) :
    ∑ a ∈ range 3, ∑ b ∈ range 3, ell g i (z+wt s a+wt t b) s t a b (m a b) (f · b) = half g i j z s t (m 2 2) f := by
  have w (s) : wt s 2 = 0 := rfl
  have z1 (a b : ℕ) : z+a+b-a = z+b := by omega
  have J (a a' b p) (hb : b < 2) := avgJ F hg n (k a b) (k a' b) hb p
  --> J : ∀ (a a' b p : ℕ), b < 2 → TT g p i j (f a b) (f a' b) = ∫ (x : X), f a b x * f a' b x * JF g b p (x i)
  have D (a b) (ha : a < 2) (hb : b < 2) := Tcc F hg n (l a b) (k a b) ha hb
  --> D : ∀ (a b : ℕ), a < 2 → b < 2 → TT g 2 i j (f a b) (f a b) = Dcc g a b * ip (f a b) (f a b)
  have S (a) (h : a < 20) (y : ℕ → ℝ) : ∑ k ∈ range 20, dl k a*y k = y a := by simp [dl, h]
  simp (disch := omega) only [half, sum2, sum3, D, TTc g 4 i j (f 0 _) (f 2 _), TTc g 4 i j (f 1 _) (f 2 _)]
  simp (disch := omega) only [J, ell, ka, cf, sum2, w, add_zero, z1, Nat.add_sub_cancel, Nat.reduceLT, lt_self_iff_false, Nat.reduceEqDiff, if_true, if_false, Nat.reduceAdd, Nat.reduceMul]
  simp (disch := omega) only [add_mul _ _ (FM _ _ _ _), mul_assoc _ _ (FM _ _ _ _), sum_add_distrib, ← mul_sum, S]
  simp only [FM, sum2, Nat.reduceLT, lt_self_iff_false, if_true, if_false, Nat.reduceSub]
  ring
lemma pairb (n : i ≠ j) (l : ∀ a b, Lab g i a (f a b)) (k : ∀ a b, Lab g j b (f a b)) {z s t m m'} (p : Fermi i j (f 2 2) m) (q : Fermi j i (f 2 2) m')
    (Z : ∀ a < 3, ∀ b < 3, ok (z+wt s a+wt t b) = 0 → f a b = 0) :
    half g i j z s t m f+half g j i z t s m' (fun a b => f b a) ≤ ∫ x, (∑ a ∈ range 3, ∑ b ∈ range 3, f a b x)*(∑ a ∈ range 3, ∑ b ∈ range 3, f a b x)*Wb g (x j-x i) := by
  have nf (a b) := (l a b).n
  --> nf : ∀ (a b : ℕ), Nice (f a b)
  have sW := Wbs F hg
  --> sW : Slow (Wb g)
  have M := imono (f := fun x => ∑ c ∈ range 2, (2*(f c 2 x*f 2 2 x*RF (kc g 1) (x j-x i)+f 2 c x*f 2 2 x*RF (kc g 1) (x j-x i))+∑ d ∈ range 2,
     (2*(f c d x*f 2 2 x*RF (kc g 0) (x j-x i)+f c 2 x*f 2 d x*RF (kc g 3) (x j-x i))+f c 2 x*f d 2 x*RF (kc g 3) (x j-x i)+f 2 c x*f 2 d x*RF (kc g 3) (x j-x i)+∑ a ∈ range 2,
      (2*(f c d x*f a 2 x*RF (kc g 4) (x j-x i)+f c d x*f 2 a x*RF (kc g 4) (x j-x i))+∑ b ∈ range 2, f c d x*f a b x*RF (kc g 2) (x j-x i))))-0.0008*∑ a ∈ range 3, ∑ b ∈ range 3, f a b x*f a b x)
    (g := fun x => (∑ a ∈ range 3, ∑ b ∈ range 3, f a b x)*(∑ a ∈ range 3, ∑ b ∈ range 3, f a b x)*Wb g (x j-x i)) fun x => by
      --> x : X  ⊢ (long)
      have s (a b : ℝ) := sq_nonneg (a-b)
      --> Z : ∀ a < 3, ∀ b < 3, ok (z + wt s✝ a + wt t b) = 0 → f a b = 0;  s : ∀ (a b : ℝ), 0 ≤ (a - b) ^ 2
      --> ⊢ (long)
      simp only [sum2, sum3]
      linear_combination Wker F hg (x j-x i) (f 0 0 x+f 0 1 x+f 1 0 x+f 1 1 x) (f 0 2 x+f 1 2 x+f 2 0 x+f 2 1 x) (f 2 2 x)+1/5000*(s (f 0 0 x+f 0 1 x) (f 1 0 x+f 1 1 x)+s (f 0 2 x+f 1 2 x) (f 2 0 x+f 2 1 x)+2*(s (f 0 0 x) (f 0 1 x)+s (f 1 0 x) (f 1 1 x)+s (f 0 2 x) (f 1 2 x)+s (f 2 0 x) (f 2 1 x))+3*s (f 2 2 x) 0)
  refine le_trans ?_ M; clear M; ilin; simp only [← TT.eq_1]; simp only [← ip.eq_1 (f _ _) (f _ _)]
  have xn (l i f) : 0 ≤ XS g l i f := sum_nonneg fun _ _ => XXn ..
  have tn (p) : 0 ≤ tr g p := sum_nonneg fun _ _ => (ipnn _).trans_eq (ipLL ..)
  have sn {c} (hc : c < 2) (f : X → ℝ) (i) : 0 ≤ ∫ x, f x*f x*sg g c (x i) := integral_nonneg fun x => mul_nonneg (mul_self_nonneg _) ((add_nonneg (ipnn _) (by norm_num)).trans (varJ F hg hc _))
  have ob (z) {A B T : ℝ} (h : -(A+B) ≤ T) (b : 0 ≤ B) (e : ok z = 0 → T = 0) : -(okr z*A+B) ≤ T := by
    unfold okr; split_ifs with o; linarith [e o]; /-> o : ¬ok z = 0  ⊢ -(1 * A + B) ≤ T -/ linarith
  have a1 {c} (hc : c < 2) := ob (z+wt s c) (T6 F hg n.symm (l c 2) (l 2 2) hc p (t := t6 g (z+wt s c) c) (posp _)) (mul_nonneg (posp _).le (sn hc _ _)) fun o => by simp [TT, Z c (by omega) 2 (by omega) o]
  --> a1 : ∀ {c : ℕ}, c < 2 → -(okr (z + wt s c) * (ip (f 2 2) (f 2 2) / t6 g (z + wt s c) c / ↑m) + t6 g (z + wt s c) c * ∫ (x : X), f c 2 x * f c 2 x * sg g c (x j)) ≤ 2 * TT g 1 j i (f c 2) (f 2 2)
  --> ⊢ (long)
  have a2 {c} (hc : c < 2) := ob (z+wt t c) (T6 F hg n (k 2 c) (k 2 2) hc q (t := t6 g (z+wt t c) c) (posp _)) (mul_nonneg (posp _).le (sn hc _ _)) fun o => by simp [TT, Z 2 (by omega) c (by omega) o]
  --> a2 : ∀ {c : ℕ}, c < 2 → -(okr (z + wt t c) * (ip (f 2 2) (f 2 2) / t6 g (z + wt t c) c / ↑m') + t6 g (z + wt t c) c * ∫ (x : X), f 2 c x * f 2 c x * sg g c (x i)) ≤ 2 * TT g 1 i j (f 2 c) (f 2 2)
  --> ⊢ (long)
  have a3 {c d} (hc : c < 2) (hd : d < 2) := ob (z+wt s c+wt t d) (T5 F hg n (l c d) (k c d) hc hd (nf 2 2) (t := t5 g z (c+d)) (r := t5r g z (c+d)) (posp _) (posp _))
    (mul_nonneg (add_nonneg (div_nonneg (add_nonneg (tn _) (tn _)) (posp _).le) (one_div_pos.2 (posp _)).le) (ipnn _)) fun o => by simp [TT, Z c (by omega) d (by omega) o]
  --> a3 : ∀ {c d : ℕ}, c < 2 → d < 2 → -(okr (z + wt s c + wt t d) * (t5 g z (c + d) * (XS g (2 * c + d) i (f 2 2) + XS g (2 * d + c) j (f 2 2)) + t5r g z (c + d) * hs g (2 * c + d) ^ 2 * ip (f 2 2) (f 2 2)) + ((tr g (2 * c + d) + tr g (2 * d + c)) / t5 g z (c + d) + 1 / t5r g z (c + d)) * ip (f c d) (f c d)) ≤ 2 * TT g 0 i j (f c d) (f 2 2)
  --> ⊢ (long)
  have a4 {c d} (hc : c < 2) (hd : d < 2) := ob (z+wt t d) ((congrArg Neg.neg (add_comm _ _)).trans_le (ob (z+wt s c) (Tex F hg n (l c 2) (k 2 d) hc hd)
    (add_nonneg (add_nonneg (xn ..) (xn ..)) (mul_nonneg (F.hs g hg _ (by omega)).2.le (ipnn _))) fun o => by simp [TT, Z c (by omega) 2 (by omega) o]))
    (mul_nonneg (by unfold okr; positivity) (add_nonneg (add_nonneg (xn ..) (xn ..)) (mul_nonneg (F.hs g hg _ (by omega)).2.le (ipnn _)))) fun o => by simp [TT, Z 2 (by omega) d (by omega) o]
  --> a4 : ∀ {c d : ℕ}, c < 2 → d < 2 → -(okr (z + wt t d) * (XS g (2 * d + c + 4) j (f c 2) + XS g (2 * c + d + 4 + 8) j (f c 2) + hs g (2 * c + d + 4) * ip (f c 2) (f c 2)) + okr (z + wt s c) * (XS g (2 * c + d + 4) i (f 2 d) + XS g (2 * d + c + 4 + 8) i (f 2 d) + hs g (2 * c + d + 4) * ip (f 2 d) (f 2 d))) ≤ 2 * TT g 3 i j (f c 2) (f 2 d)
  --> ⊢ (long)
  have u (p c b b') (hc : c < 2 := by omega) (hp : p < 6 := by omega) := tiny F hg (j := j) (l c b) (l (1-c) b') hc (by omega) (by omega) hp
  --> u : ∀ (p c b b' : ℕ), autoParam (c < 2) pairb._auto_1_12 → autoParam (p < 6) pairb._auto_1_14 → -18e-6 * (ip (f c b) (f c b) + ip (f (1 - c) b') (f (1 - c) b')) ≤ TT g p i j (f c b) (f (1 - c) b')
  --> ⊢ (long)
  have v (p c b b') (hc : c < 2 := by omega) (hp : p < 6 := by omega) := tiny F hg (j := i) (k b c) (k b' (1-c)) hc (by omega) (by omega) hp
  --> v : ∀ (p c b b' : ℕ), autoParam (c < 2) pairb._auto_1_18 → autoParam (p < 6) pairb._auto_1_20 → -18e-6 * (ip (f b c) (f b c) + ip (f b' (1 - c)) (f b' (1 - c))) ≤ TT g p j i (f b c) (f b' (1 - c))
  --> ⊢ (long)
  have A := sum_le_sum (s := range 2) fun c h => have hc := mem_range.1 h
    add_le_add (add_le_add (add_le_add (a1 hc) (a2 hc)) (add_le_add (u 3 c 2 2) (v 3 c 2 2)))
      (sum_le_sum (s := range 2) fun d h => add_le_add (add_le_add (add_le_add (a3 hc (mem_range.1 h)) (a4 hc (mem_range.1 h))) (mul_le_mul_of_nonneg_left (add_le_add (u 4 c d 2) (v 4 c d 2)) zero_le_two)) (add_le_add (add_le_add (u 2 c d 0) (u 2 c d 1)) (v 2 c d d)))
  simp only [half, sum2, sum3, TTs g _ j i, F.hss g hg, F.hst g hg, Nat.reduceSub, Nat.reduceAdd, Nat.reduceMul, add_right_comm z (wt t _) (wt s _)] at A ⊢
  have N (a b) := ipnn (f a b)
  --> N : ∀ (a b : ℕ), 0 ≤ ip (f a b) (f a b)  ⊢ (long)
  linear_combination A+22/100000*(N 0 0+N 0 1+N 1 0+N 1 1)+292/1000000*(N 0 2+N 1 2+N 2 0+N 2 1)+4/10000*N 2 2
end
end
noncomputable section
open MeasureTheory Finset Function Real Numerics
def SB (l : (Fin 8 → ℕ) → ℝ) (S : Fin 8 → ℕ) := ∑ T ∈ Fintype.piFinset fun k => if S k = 3 then range 3 else {S k}, l T
lemma SBs (l) {S : Fin 8 → ℕ} {i} (h : S i = 3) : SB l S = ∑ a ∈ range 3, SB l (update S i a) := by
  rw [SB, ← sum_fiberwise_of_maps_to (g := fun T => T i) (t := range 3) fun T k => by simpa [h] using Fintype.mem_piFinset.1 k i]
  --> ⊢ ∑ j ∈ range 3, ∑ i ∈ Fintype.piFinset fun k => if S k = 3 then range 3 else {S k} with i i = j, l i = ∑ a ∈ range 3, SB l (update S i a)
  refine sum_congr rfl fun a ha => sum_congr ?_ fun _ _ => rfl
  --> a : ℕ;  ha : a ∈ range 3
  --> ⊢ {i_1 ∈ … | i_1 i = a} = Fintype.piFinset fun k => if update S i a k = 3 then range 3 else {update S i a k}
  ext T; simp only [mem_filter, Fintype.mem_piFinset, update_apply]
  --> T : Fin 8 → ℕ
  --> ⊢ (∀ (a : Fin 8), T a ∈ if S a = 3 then range 3 else {S a}) ∧ T i = a ↔ ∀ (a_1 : Fin 8), T a_1 ∈ if (if a_1 = i then a else S a_1) = 3 then range 3 else {if a_1 = i then a else S a_1}
  constructor
  --> ⊢ … → ∀ (a_2 : Fin 8), T a_2 ∈ if (if a_2 = i then a else S a_2) = 3 then range 3 else {if a_2 = i then a else S a_2}
  · rintro ⟨p,q⟩ k; have := p k; /-> p : ∀ (a : Fin 8), T a ∈ if S a = 3 then range 3 else {S a};  q : T i = a;  k : Fin 8;  this : T k ∈ if S k = 3 then range 3 else {S k}  ⊢ T k ∈ if (if k = i then a else S k) = 3 then range 3 else {if k = i then a else S k} -/ grind
  --> ⊢ (∀ (a_1 : Fin 8), …) → (∀ (a : Fin 8), T a ∈ if S a = 3 then range 3 else {S a}) ∧ T i = a
  · intro p; /-> p : ∀ (a_1 : Fin 8), T a_1 ∈ if (if a_1 = i then a else S a_1) = 3 then range 3 else {if a_1 = i then a else S a_1} -/ exact ⟨fun k => by have := p k; grind, by have := p i; /-> this : T i ∈ if (if i = i then a else S i) = 3 then range 3 else {if i = i then a else S i}  ⊢ T i = a -/ grind⟩
lemma SB1 (l) {S : Fin 8 → ℕ} (h : ∀ k, S k < 3) : SB l S = l S := by simp [SB, (h _).ne, Fintype.piFinset_singleton]
lemma liftS (D : Finset (Fin 8)) (l q : (Fin 8 → ℕ) → ℝ) (sp : ∀ S k, k ∉ D → S k = 3 → q S = ∑ a ∈ range 3, q (update S k a))
    (ba : ∀ S : Fin 8 → ℕ, (∀ k ∈ D, S k = 3) → (∀ k ∉ D, S k < 3) → SB l S ≤ q S) : SB l (fun _ => 3) ≤ q fun _ => 3 := by
  suffices ∀ E : Finset (Fin 8), ∀ S : Fin 8 → ℕ, (∀ k, k ∈ D ∨ k ∈ E → S k = 3) → (∀ k ∉ D, k ∉ E → S k < 3) → SB l S ≤ q S from this univ _ (by simp) (by simp)
  --> ⊢ ∀ (E : Finset (Fin 8)) (S : Fin 8 → ℕ), (∀ (k : Fin 8), k ∈ D ∨ k ∈ E → S k = 3) → (∀ k ∉ D, k ∉ E → S k < 3) → SB l S ≤ q S
  intro E; induction E using Finset.induction with
  --> ⊢ ∀ (S : Fin 8 → ℕ), (∀ (k : Fin 8), k ∈ D ∨ k ∈ ∅ → S k = 3) → (∀ k ∉ D, k ∉ ∅ → S k < 3) → SB l S ≤ q S
  | empty => simpa using ba
  | insert i E n ih =>
    --> i : Fin 8;  E : Finset (Fin 8);  n : i ∉ E
    --> ih : ∀ (S : Fin 8 → ℕ), (∀ (k : Fin 8), k ∈ D ∨ k ∈ E → S k = 3) → (∀ k ∉ D, k ∉ E → S k < 3) → SB l S ≤ q S
    --> ⊢ ∀ (S : Fin 8 → ℕ), (∀ (k : Fin 8), k ∈ D ∨ k ∈ insert i E → S k = 3) → (∀ k ∉ D, k ∉ insert i E → S k < 3) → SB l S ≤ q S
    intro S a b
    --> S : Fin 8 → ℕ;  a : ∀ (k : Fin 8), k ∈ D ∨ k ∈ insert i E → S k = 3
    --> b : ∀ k ∉ D, k ∉ insert i E → S k < 3
    by_cases d : i ∈ D
    --> d : i ∈ D
    · exact ih S (by grind) (by grind)
    --> d : i ∉ D
    have e := a i (by simp)
    --> e : S i = 3
    rw [SBs l e, sp S i d e]; /-> ⊢ ∑ a ∈ range 3, SB l (update S i a) ≤ ∑ a ∈ range 3, q (update S i a) -/ refine sum_le_sum fun c h => ih _ ?_ ?_ <;> (clear ih sp ba; simp only [update_apply]; grind)
def ZS (S : Fin 8 → ℕ) := ∑ i : Fin 8, wt (i.1/4) (S i)
lemma ZSu {S : Fin 8 → ℕ} {i} (h : S i = 3) (a) : ZS (update S i a) = ZS S+wt (i.1/4) a := by
  unfold ZS; rw [← sum_erase_add _ _ (mem_univ i), ← sum_erase (a := i) univ (f := fun i : Fin 8 => wt (i.1/4) (S i)) (by simp [h, wt]), update_self]
  --> ⊢ ∑ x ∈ univ.erase i, wt (↑x / 4) (update S i a x) + wt (↑i / 4) a = ∑ x ∈ univ.erase i, wt (↑x / 4) (S x) + wt (↑i / 4) a
  congr 1; /-> ⊢ ∑ x ∈ univ.erase i, wt (↑x / 4) (update S i a x) = ∑ x ∈ univ.erase i, wt (↑x / 4) (S x) -/ exact sum_congr rfl fun k h => by rw [update_of_ne (ne_of_mem_erase h)]
lemma code {S : Fin 8 → ℕ} (h : ∀ k, S k < 3) : ∃ n < 6561, (∀ i : Fin 8, dig n i = S i) ∧ zc n = ZS S := by
  obtain ⟨n,e⟩ := (finFunctionFinEquiv (m := 3) (n := 8)).symm.surjective fun k => ⟨S k,h k⟩
  --> n : Fin (3 ^ 8);  e : finFunctionFinEquiv.symm n = fun k => ⟨S k, ⋯⟩
  have d (i : Fin 8) : dig n i = S i := congrArg Fin.val (congrFun e i)
  exact ⟨n,n.2,d,by simp only [zc, sum_range, d, ZS]⟩
def QS (S : Fin 8 → ℕ) (i j : Fin 8) := univ.filter fun k : Fin 8 => k.1/4 = i.1/4 ∧ S k = 2 ∧ k ≠ j
def l2 (g : ℕ) (f : X → ℝ) (i j : Fin 8) (S : Fin 8 → ℕ) := ell g i (ZS S) (i.1/4) (j.1/4) (S i) (S j) #(QS S i j) fun a => PS g (update S i a) f
def l1 (g : ℕ) (f : X → ℝ) (i : Fin 8) (S : Fin 8 → ℕ) :=
  if S i < 2 then ec g (opi (ZS S-wt (i.1/4) (S i)) (i.1/4)) (S i)*ip (PS g S f) (PS g S f) else
  mq g (opi (ZS S) (i.1/4))*ip (PS g S f) (PS g S f)-∑ m ∈ range 10, XX i (LB' (nb g (opi (ZS S) (i.1/4))) (vv g (opi (ZS S) (i.1/4)) m)) (PS g S f)
    -∑ k ∈ range 20, par g (opi (ZS S) (i.1/4)) k*FM g i (fun a => PS g (update S i a) f) k
lemma anti {f : X → ℝ} (P : Pauli 4 f) {i j : Fin 8} (n : i ≠ j) (h : i.1/4 = j.1/4) : Anti i j f := P i j n (by omega)
section
variable {g : ℕ} (F : Facts) (hg : g < 2) {i j : Fin 8} {f : X → ℝ}
include F hg
lemma pyth (nf : Nice f) (i) (W : X → ℝ) (e : ∀ x y, W (update x i y) = W x) (s : Slow W := by nice) : ∫ x, f x*f x*W x = ∑ a ∈ range 3, ∫ x, Pr g i a f x*Pr g i a f x*W x := by
  refine (hm i fun x => f x*f x*W x).eq (.sum fun a => hm i fun x => Pr g i a f x*Pr g i a f x*W x) fun x => ?_
  --> x : X
  --> ⊢ ∫ (y : Space), f (update x i y) * f (update x i y) * W (update x i y) = ∑ k ∈ range 3, ∫ (y : Space), Pr g i k f (update x i y) * Pr g i k f (update x i y) * W (update x i y)
  have k {u} (nu : Nice u) : ip (Qp g u) (Qp g u) = ip u u-ip (ph g 0) u^2-ip (ph g 1) u^2 := by
    unfold Qp; iplin; simp (disch := omega) [pho F hg, dl, ipc u (ph _ _)]; /-> ⊢ ip u u - ip (ph g 0) u * ip (ph g 0) u - ip (ph g 1) u * ip (ph g 1) u = … -/ ring
  have k := k (nf.sl x i); simp only [ip] at k
  --> k : ∫ (x_1 : Space), Qp g (fun y => f (update x i y)) x_1 * Qp g (fun y => f (update x i y)) x_1 = (∫ (x_1 : Space), f (update x i x_1) * f (update x i x_1)) - (∫ (x_1 : Space), ph g 0 x_1 * f (update x i x_1)) ^ 2 - (∫ (x_1 : Space), ph g 1 x_1 * f (update x i x_1)) ^ 2
  simp only [sum3, e, integral_mul_const, Prc l02, Prc l12, Prq, phm, ph1 F hg l02, ph1 F hg l12, k, AP]; ring
lemma pyth1 (nf : Nice f) (i) : ip f f = ∑ a ∈ range 3, ip (Pr g i a f) (Pr g i a f) := by
  simpa [ip] using pyth F hg nf i (fun _ => 1) fun _ _ => rfl
lemma dead (nf : Nice f) (P : Pauli 4 f) {S : Fin 8 → ℕ} (h : ∀ k, S k < 3) (o : ok (ZS S) = 0) : PS g S f = 0 := by
  obtain ⟨n,hn,d,z⟩ := code h
  --> n : ℕ;  hn : n < 6561;  d : ∀ (i : Fin 8), dig n ↑i = S i;  z : zc n = ZS S
  have := ((F.dup n hn).resolve_left (by simp [z,o])).ne'
  --> this : (∑ i ∈ range 8, ∑ j ∈ range 8, if i ≠ j ∧ i / 4 = j / 4 ∧ dig n i = dig n j ∧ dig n i < 2 then 1 else 0) ≠ 0
  simp only [sum_range, d] at this
  --> this : (∑ x, ∑ x_1, if ↑x ≠ ↑x_1 ∧ ↑x / 4 = ↑x_1 / 4 ∧ S x = S x_1 ∧ S x < 2 then 1 else 0) ≠ 0
  obtain ⟨i,-,a⟩ := exists_ne_zero_of_sum_ne_zero this
  --> i : Fin 8;  a : (∑ x, if ↑i ≠ ↑x ∧ ↑i / 4 = ↑x / 4 ∧ S i = S x ∧ S i < 2 then 1 else 0) ≠ 0
  obtain ⟨j,-,a⟩ := exists_ne_zero_of_sum_ne_zero a
  --> j : Fin 8;  a : (if ↑i ≠ ↑j ∧ ↑i / 4 = ↑j / 4 ∧ S i = S j ∧ S i < 2 then 1 else 0) ≠ 0
  obtain ⟨n,s,e,c⟩ := (ite_ne_right_iff.1 a).1
  --> hn : n✝ < 6561;  d : ∀ (i : Fin 8), dig n✝ ↑i = S i;  z : zc n✝ = ZS S;  n : ↑i ≠ ↑j
  --> s : ↑i / 4 = ↑j / 4;  e : S i = S j;  c : S i < 2
  have n : i ≠ j := Fin.val_ne_iff.1 n
  have nS := nf.PS g S
  --> nS : Nice (PS g S f)
  ext x; rw [(LabPS F hg nf S i).e c]; refine mul_eq_zero_of_right _ (Eq.trans ?_ (mul_eq_zero_of_right (ph g (S i) (x j)) (APz n ((anti P n s).PS (g := g) nf n e) (.ph g (S i)) nS x)))
  --> x : X
  --> ⊢ AP i (ph g (S i)) (PS g S f) x = ph g (S i) (x j) * AP i (ph g (S i)) (AP j (ph g (S i)) (PS g S f)) x
  simp only [AP.eq_1 i, ← integral_const_mul]; refine icong fun y => ?_
  --> y : Space
  --> ⊢ ph g (S i) y * PS g S f (update x i y) = ph g (S i) (x j) * (ph g (S i) y * AP j (ph g (S i)) (PS g S f) (update x i y))
  rw [(LabPS F hg nf S j).e (e ▸ c), update_of_ne n.symm, e]; /-> ⊢ ph g (S j) y * (ph g (S j) (x j) * AP j (ph g (S j)) (PS g S f) (update x i y)) = ph g (S j) (x j) * (ph g (S j) y * AP j (ph g (S j)) (PS g S f) (update x i y)) -/ ring
lemma two (nf : Nice f) (P : Pauli 4 f) (n : i ≠ j) : SB (l2 g f i j) (fun _ => 3)+SB (l2 g f j i) (fun _ => 3) ≤ ∫ x, f x*f x*Wb g (x j-x i) := by
  have sW := Wbs F hg
  --> sW : Slow (Wb g)
  have := liftS {i,j} (fun S => l2 g f i j S+l2 g f j i S) (fun S => ∫ x, PS g S f x*PS g S f x*Wb g (x j-x i)) (fun S k h e => by
    --> S : Fin 8 → ℕ;  k : Fin 8;  h : k ∉ {i, j};  e : S k = 3
    --> ⊢ ∫ (x : X), PS g S f x * PS g S f x * Wb g (x j - x i) = ∑ a ∈ range 3, ∫ (x : X), PS g (update S k a) f x * PS g (update S k a) f x * Wb g (x j - x i)
    simp only [PSu nf e]; exact pyth F hg (nf.PS g S) k (fun x => Wb g (x j-x i)) fun x y => by simp only [update_apply]; grind) fun S p q => by
    --> S : Fin 8 → ℕ;  p : ∀ k ∈ {i, j}, S k = 3;  q : ∀ k ∉ {i, j}, S k < 3
    --> ⊢ SB (fun S => l2 g f i j S + l2 g f j i S) S ≤ ∫ (x : X), PS g S f x * PS g S f x * Wb g (x j - x i)
    have hi := p i (by simp); have hj := p j (by simp)
    --> hi : S i = 3;  hj : S j = 3
    have hj' (a) : update S i a j = 3 := by rwa [update_of_ne n.symm]
    let T := fun a b => update (update S i a) j b
    have ti (a b) : T a b i = a := by simp [T, n]
    have tj (a b) : T a b j = b := by simp [T]
    have ui (a b c) : update (T a b) i c = T c b := by simp only [T]; /-> ⊢ update (update (update S i a) j b) i c = update (update S i c) j b -/ rw [update_comm n.symm, update_idem]
    have uj (a b c) : update (T a b) j c = T a c := update_idem ..
    have z (a b) : ZS (T a b) = ZS S+wt (i.1/4) a+wt (j.1/4) b := by rw [ZSu (hj' a), ZSu hi]
    have lt {a b} (ha : a < 3) (hb : b < 3) (k) : T a b k < 3 := by simp only [T, update_apply]; /-> ⊢ (if k = j then b else if k = i then a else S k) < 3 -/ split_ifs <;> first | assumption | exact q k (by simp [*])
    have l (a b) := LabPS F hg nf (T a b) i
    --> l : ∀ (a b : ℕ), Lab g i (T a b i) (PS g (T a b) f)
    have k (a b) := LabPS F hg nf (T a b) j
    --> k : ∀ (a b : ℕ), Lab g j (T a b j) (PS g (T a b) f)
    simp only [ti, tj] at l k
    --> l : ∀ (a b : ℕ), Lab g i a (PS g (T a b) f);  k : ∀ (a b : ℕ), Lab g j b (PS g (T a b) f)
    have fe (i j) (n : i ≠ j) (e : T 2 2 i = 2) : Fermi i j (PS g (T 2 2) f) #(QS (T 2 2) i j) := ⟨QS (T 2 2) i j, by simp [QS, n, e], by simp [QS], rfl, fun a p b q n => by
      --> n✝¹ : i✝ ≠ j✝;  p✝ : ∀ k ∈ {i✝, j✝}, S k = 3;  q✝ : ∀ k ∉ {i✝, j✝}, S k < 3;  hi : S i✝ = 3
      --> hj : S j✝ = 3;  hj' : ∀ (a : ℕ), update S i✝ a j✝ = 3;  ti : ∀ (a b : ℕ), T a b i✝ = a
      --> tj : ∀ (a b : ℕ), T a b j✝ = b;  ui : ∀ (a b c : ℕ), update (T a b) i✝ c = T c b
      --> uj : ∀ (a b c : ℕ), update (T a b) j✝ c = T a c
      --> z : ∀ (a b : ℕ), ZS (T a b) = ZS S + wt (↑i✝ / 4) a + wt (↑j✝ / 4) b
      --> l : ∀ (a b : ℕ), Lab g i✝ a (PS g (T a b) f);  k : ∀ (a b : ℕ), Lab g j✝ b (PS g (T a b) f)
      --> e : T 2 2 i = 2;  a : Fin 8;  p : a ∈ QS (T 2 2) i j;  b : Fin 8;  q : b ∈ QS (T 2 2) i j;  n : a ≠ b
      --> ⊢ Anti a b (PS g (T 2 2) f)
      have p := (mem_filter.1 p).2; have q := (mem_filter.1 q).2
      --> p : ↑a / 4 = ↑i / 4 ∧ T 2 2 a = 2 ∧ a ≠ j;  q : ↑b / 4 = ↑i / 4 ∧ T 2 2 b = 2 ∧ b ≠ j
      exact (anti P n (by omega)).PS nf n (by omega)⟩
    have B := pairb F hg n l k (fe i j n (ti ..)) (fe j i n.symm (tj ..)) fun a ha b hb o => dead F hg nf P (lt ha hb) ((congrArg ok (z a b)).trans o)
    --> B : ((half g i j (ZS S) (↑i / 4) (↑j / 4) (#(QS (T 2 2) i j)) fun a b => PS g (T a b) f) + half g j i (ZS S) (↑j / 4) (↑i / 4) (#(QS (T 2 2) j i)) fun a b => PS g (T b a) f) ≤ ∫ (x : X), ((∑ a ∈ range 3, ∑ b ∈ range 3, PS g (T a b) f x) * ∑ a ∈ range 3, ∑ b ∈ range 3, PS g (T a b) f x) * Wb g (x j - x i)
    rw [← halfe F hg n l k _ _ _ fun a b => #(QS (T a b) i j), ← halfe F hg n.symm (fun a b => k b a) (fun a b => l b a) _ _ _ fun a b => #(QS (T b a) j i)] at B
    --> B : ((∑ a ∈ range 3, ∑ b ∈ range 3, ell g i (ZS S + wt (↑i / 4) a + wt (↑j / 4) b) (↑i / 4) (↑j / 4) a b (#(QS (T a b) i j)) fun x => PS g (T x b) f) + ∑ a ∈ range 3, ∑ b ∈ range 3, ell g j (ZS S + wt (↑j / 4) a + wt (↑i / 4) b) (↑j / 4) (↑i / 4) a b (#(QS (T b a) j i)) fun x => PS g (T b x) f) ≤ …
    have s {S : Fin 8 → ℕ} {i} (h : S i = 3) (x) : ∑ a ∈ range 3, PS g (update S i a) f x = PS g S f x := by simp [PSu nf h, sum3, Pr, sum2, dl]; /-> ⊢ ph g 0 (x i) * AP i (ph g 0) (PS g S f) x + ph g 1 (x i) * AP i (ph g 1) (PS g S f) x + (PS g S f x + (-(ph g 0 (x i) * AP i (ph g 0) (PS g S f) x) + -(ph g 1 (x i) * AP i (ph g 1) (PS g S f) x))) = PS g S f x -/ ring
    refine le_trans (le_of_eq ?_) (B.trans (le_of_eq (by simp only [T, s (hj' _), s hi])))
    --> ⊢ … = (∑ a ∈ range 3, ∑ b ∈ range 3, ell g i (ZS S + wt (↑i / 4) a + wt (↑j / 4) b) (↑i / 4) (↑j / 4) a b (#(QS (T a b) i j)) fun x => PS g (T x b) f) + ∑ a ∈ range 3, ∑ b ∈ range 3, ell g j (ZS S + wt (↑j / 4) a + wt (↑i / 4) b) (↑j / 4) (↑i / 4) a b (#(QS (T b a) j i)) fun x => PS g (T b x) f
    conv_rhs => rhs; rw [sum_comm]
    --> ⊢ … = … + ∑ y ∈ range 3, ∑ x ∈ range 3, ell g j (ZS S + wt (↑j / 4) x + wt (↑i / 4) y) (↑j / 4) (↑i / 4) x y (#(QS (T y x) j i)) fun x => PS g (T y x) f
    rw [SBs _ hi, ← sum_add_distrib]; refine sum_congr rfl fun a ha => ?_
    --> a : ℕ;  ha : a ∈ range 3
    --> ⊢ SB … (update S i a) = (∑ b ∈ range 3, …) + ∑ x ∈ range 3, ell g j (ZS S + wt (↑j / 4) x + wt (↑i / 4) a) (↑j / 4) (↑i / 4) x a (#(QS (T a x) j i)) fun x => PS g (T a x) f
    rw [SBs _ (hj' a), ← sum_add_distrib]; refine sum_congr rfl fun b hb => (SB1 _ (lt (mem_range.1 ha) (mem_range.1 hb))).trans ?_
    --> b : ℕ;  hb : b ∈ range 3
    --> ⊢ l2 g f i j (T a b) + l2 g f j i (T a b) = (ell g i … (↑i / 4) (↑j / 4) a b (#(QS (T a b) i j)) fun x => PS g (T x b) f) + ell g j (ZS S + wt (↑j / 4) b + wt (↑i / 4) a) (↑j / 4) (↑i / 4) b a (#(QS (T a b) j i)) fun x => PS g (T a x) f
    simp only [l2, ti, tj, ui, uj, z]; /-> ⊢ ((ell g i … (↑i / 4) (↑j / 4) a b (#(QS (T a b) i j)) fun a => PS g (T a b) f) + ell g j (ZS S + wt (↑i / 4) a + wt (↑j / 4) b) (↑j / 4) (↑i / 4) b a (#(QS (T a b) j i)) fun a_1 => PS g (T a a_1) f) = (ell g i (ZS S + wt (↑i / 4) a + wt (↑j / 4) b) (↑i / 4) (↑j / 4) a b (#(QS (T a b) i j)) fun a => PS g (T a b) f) + ell g j … (↑j / 4) (↑i / 4) b a (#(QS (T a b) j i)) fun a_1 => PS g (T a a_1) f -/ rw [add_right_comm (ZS S) (wt (j.1/4) b)]
  --> this : (SB (fun S => l2 g f i j S + l2 g f j i S) fun x => 3) ≤ ∫ (x : X), PS g (fun x => 3) f x * PS g (fun x => 3) f x * Wb g (x j - x i)
  simpa only [SB, sum_add_distrib, PS3] using this
lemma one {d} (D : Der i f d) : SB (l1 g f i) (fun _ => 3) ≤ kap*∑ k, ip (d k) (d k)+(∫ x, f x*f x*VN (x i))-13*nc 0*ip f f := by
  have nf := D.1; have nd (k) := (D.2 k).1
  --> nf : Nice f;  nd : ∀ (k : Fin 3), Nice (d k)
  have := liftS {i} (l1 g f i) (fun S => kap*∑ k, ip (PS g S (d k)) (PS g S (d k))+(∫ x, PS g S f x*PS g S f x*VN (x i))-13*nc 0*ip (PS g S f) (PS g S f)) (fun S k h e => by
    --> S : Fin 8 → ℕ;  k : Fin 8;  h : k ∉ {i};  e : S k = 3
    --> ⊢ (kap * ∑ k, ip (PS g S (d k)) (PS g S (d k)) + ∫ (x : X), PS g S f x * PS g S f x * VN (x i)) - 13 * nc 0 * ip (PS g S f) (PS g S f) = ∑ a ∈ range 3, ((kap * ∑ k_1, ip (PS g (update S k a) (d k_1)) (PS g (update S k a) (d k_1)) + ∫ (x : X), PS g (update S k a) f x * PS g (update S k a) f x * VN (x i)) - 13 * nc 0 * ip (PS g (update S k a) f) (PS g (update S k a) f))
    simp only [PSu nf e, PSu (nd _) e, pyth1 F hg ((nd _).PS g S) k, pyth1 F hg (nf.PS g S) k]
    --> ⊢ (kap * ∑ x, ∑ a ∈ range 3, ip (Pr g k a (PS g S (d x))) (Pr g k a (PS g S (d x))) + …) - 13 * nc 0 * ∑ a ∈ range 3, ip (Pr g k a (PS g S f)) (Pr g k a (PS g S f)) = ∑ x ∈ range 3, ((kap * ∑ x_1, ip (Pr g k x (PS g S (d x_1))) (Pr g k x (PS g S (d x_1))) + ∫ (x_1 : X), Pr g k x (PS g S f) x_1 * Pr g k x (PS g S f) x_1 * VN (x_1 i)) - 13 * nc 0 * ip (Pr g k x (PS g S f)) (Pr g k x (PS g S f)))
    rw [pyth F hg (nf.PS g S) k (fun x => VN (x i)) fun x y => by simp only [update_apply]; /-> x : Fin 8 → Space;  y : Space  ⊢ VN (if i = k then y else x i) = VN (x i) -/ grind]
    --> ⊢ (… + ∑ a ∈ range 3, ∫ (x : X), Pr g k a (PS g S f) x * Pr g k a (PS g S f) x * VN (x i)) - … = …
    simp only [sum3, Fin.sum_univ_three]; ring) fun S p q => by
    --> S : Fin 8 → ℕ;  p : ∀ k ∈ {i}, S k = 3;  q : ∀ k ∉ {i}, S k < 3
    --> ⊢ SB (l1 g f i) S ≤ (kap * ∑ k, ip (PS g S (d k)) (PS g S (d k)) + ∫ (x : X), PS g S f x * PS g S f x * VN (x i)) - 13 * nc 0 * ip (PS g S f) (PS g S f)
    have hi := p i (by simp)
    --> hi : S i = 3
    have lt (a) (ha : a < 3) (k) : update S i a k < 3 := by simp only [update_apply]; split_ifs; assumption; /-> h✝ : ¬k = i  ⊢ S k < 3 -/ exact q k (by simp [*])
    have w (s) : wt s 2 = 0 := rfl
    have ho : opi (ZS S) (i.1/4) < 16 := by
      obtain ⟨n,hn,-,z⟩ := code (lt 2 (by omega)); /-> n : ℕ;  hn : n < 6561;  z : zc n = ZS (update S i 2) -/ simpa [z, ZSu hi, w] using F.opi n hn (i.1/4) (by omega)
    rw [SBs _ hi, sum_congr rfl fun a h => SB1 _ (lt a (mem_range.1 h))]
    --> ⊢ ∑ a ∈ range 3, l1 g f i (update S i a) ≤ …
    simp only [sum3, l1, update_self, update_idem, ZSu hi, PSu nf hi, Nat.add_sub_cancel, w, add_zero, Nat.reduceLT, lt_self_iff_false, if_true, if_false]
    have E := D.PS (g := g) hi
    --> E : Der i (PS g S f) fun k => PS g S (d k)  ⊢ (long)
    generalize opi (ZS S) (i.1/4) = o at *; generalize PS g S f = h at *
    --> o : ℕ;  ho : o < 16;  h : X → ℝ;  E : Der i h fun k => PS g S (d k)
    --> ⊢ ec g o 0 * ip (Pr g i 0 h) (Pr g i 0 h) + ec g o 1 * ip (Pr g i 1 h) (Pr g i 1 h) + (mq g o * ip (Pr g i 2 h) (Pr g i 2 h) - ∑ x ∈ range 10, XX i (LB' (nb g o) (vv g o x)) (Pr g i 2 h) - ∑ x ∈ range 20, par g o x * FM g i (fun a => Pr g i a h) x) ≤ (… + ∫ (x : X), h x * h x * VN (x i)) - 13 * nc 0 * ip h h
    have nh := E.1
    --> nh : Nice h
    have M (k) : HM i (fun x => Ft g (fun c => ip (ph g c) fun y => h (update x i y)) (Qp g fun y => h (update x i y)) k) (FM g i (fun a => Pr g i a h) k) := by
      unfold Ft FM; split_ifs
      --> h✝ : k < 2  ⊢ (long)
      · have := (hm i fun x => Pr g i 2 h x*Pr g i 2 h x*JF g k 3 (x i)).add ((HM.sum (s := range 2) fun d => hm i fun x => Pr g i 2 h x*Pr g i d h x*JF g k 4 (x i)).mul 2)
        --> this : HM i (fun x => (∫ (y : Space), Pr g i 2 h (update x i y) * Pr g i 2 h (update x i y) * JF g k 3 (update x i y i)) + 2 * ∑ k_1 ∈ range 2, ∫ (y : Space), Pr g i 2 h (update x i y) * Pr g i k_1 h (update x i y) * JF g k 4 (update x i y i)) ((∫ (x : X), Pr g i 2 h x * Pr g i 2 h x * JF g k 3 (x i)) + 2 * ∑ k_1 ∈ range 2, ∫ (x : X), Pr g i 2 h x * Pr g i k_1 h x * JF g k 4 (x i))
        --> ⊢ (long)
        simpa only [sum2, Prq, Prc l02, Prc l12, update_self, AP, ip] using this
      --> h✝¹ : ¬k < 2;  h✝ : k < 4
      --> ⊢ HM i (fun x => -1 * ∫ (x_1 : Space), Qp g (fun y => h (update x i y)) x_1 * Qp g (fun y => h (update x i y)) x_1 * sg g (k - 2) x_1) (-1 * ∫ (x : X), (fun a => Pr g i a h) 2 x * (fun a => Pr g i a h) 2 x * sg g (k - 2) (x i))
      · simpa only [Prq, update_self] using (hm i fun x => Pr g i 2 h x*Pr g i 2 h x*sg g (k-2) (x i)).mul (-1)
      --> h✝¹ : ¬k < 2;  h✝ : ¬k < 4
      --> ⊢ HM i (fun x => -1 * ∑ m ∈ range NE, ip (EV g (k - 4) m) (Qp g fun y => h (update x i y)) ^ 2) (-1 * XS g (k - 4) i ((fun a => Pr g i a h) 2))
      · simpa only [AP, Prq, ip, XS] using (HM.sum (s := range NE) fun m => hmX i (EV g (k-4) m) (Pr g i 2 h)).mul (-1)
    have N {f} (n : Nice f) := hm i _ (n.mull n.slow)
    --> N : ∀ {f : X → ℝ}, Nice f → HM i (fun x => ∫ (y : Space), f (update x i y) * f (update x i y)) (∫ (x : X), f x * f x)
    have := ((((N (nh.Pr g i 0)).mul (ec g o 0)).add ((N (nh.Pr g i 1)).mul (ec g o 1))).add ((((N (nh.Pr g i 2)).mul (mq g o)).sub (.sum (s := range 10) fun m => hmX i (LB' (nb g o) (vv g o m)) (Pr g i 2 h))).sub (.sum (s := range 20) fun k => (M k).mul (par g o k)))).le
      ((((((N ((nd 0).PS g S)).add (N ((nd 1).PS g S))).add (N ((nd 2).PS g S))).mul kap).add (hm i fun x => h x*h x*VN (x i))).sub ((N nh).mul (13*nc 0))) fun x => by
        --> x : X  ⊢ (long)
        have := onebody F hg ho (E.h1 x)
        simp only [Prc l02, Prc l12, phm, integral_mul_const, ph1 F hg l02, ph1 F hg l12]
        simp only [sum2, KE, Fin.sum_univ_three, ip, AP, Prq, update_self] at this ⊢; linarith
    simpa only [Fin.sum_univ_three, ip] using this
  --> this : (SB (l1 g f i) fun x => 3) ≤ (kap * ∑ k, ip (PS g (fun x => 3) (d k)) (PS g (fun x => 3) (d k)) + ∫ (x : X), PS g (fun x => 3) f x * PS g (fun x => 3) f x * VN (x i)) - 13 * nc 0 * ip (PS g (fun x => 3) f) (PS g (fun x => 3) f)
  simpa only [PS3] using this
lemma sector (nf : Nice f) (P : Pauli 4 f) {S : Fin 8 → ℕ} (h : ∀ k, S k < 3) :
    LB g*ip (PS g S f) (PS g S f) ≤ ∑ i, (l1 g f i S+∑ j, if j = i then 0 else l2 g f i j S) := by
  by_cases o : ok (ZS S) = 0
  --> o : ok (ZS S) = 0
  · have z := dead F hg nf P h o
    --> z : PS g S f = 0
    rw [z, show ip (0 : X → ℝ) 0 = 0 by simp [ip], mul_zero]; refine sum_nonneg fun i _ => ?_
    --> i : Fin 8;  x✝ : i ∈ univ  ⊢ 0 ≤ l1 g f i S + ∑ j, if j = i then 0 else l2 g f i j S
    by_cases c : S i < 2
    --> c : S i < 2
    · simp [l1, l2, ell, c, c.ne, z, ip]
    --> c : ¬S i < 2
    · have e : update S i 2 = S := update_eq_self_iff.2 (by have := h i; /-> this : S i < 3  ⊢ 2 = S i -/ omega)
      simp [l1, l2, ell, z, ip, FM, e, XS, XX, AP]
  --> o : ¬ok (ZS S) = 0
  obtain ⟨n,hn,d,z⟩ := code h
  --> n : ℕ;  hn : n < 6561;  d : ∀ (i : Fin 8), dig n ↑i = S i;  z : zc n = ZS S
  rw [← z] at o
  --> o : ¬ok (zc n) = 0
  have E := mul_le_mul_of_nonneg_right ((F.ES g hg n hn).resolve_left o) (ipnn (PS g S f))
  --> E : LB g * ip (PS g S f) (PS g S f) ≤ ES g n * ip (PS g S f) (PS g S f)
  let x := fun s i => ∑ m ∈ range 10, XX i (LB' (nb g (opi (ZS S) s)) (vv g (opi (ZS S) s) m)) (PS g S f)
  have B : ∑ i : Fin 8, (if S i = 2 then x (i.1/4) i else 0) ≤ (∑ s ∈ range 2, vs g (opi (zc n) s))*ip (PS g S f) (PS g S f) := by
    rw [← sum_filter, ← sum_fiberwise_of_maps_to (g := fun i : Fin 8 => i.1/4) (t := range 2) (fun i _ => mem_range.2 (by omega)), sum_mul]
    --> ⊢ ∑ j ∈ range 2, ∑ i ∈ {a | S a = 2} with ↑i / 4 = j, x (↑i / 4) i ≤ ∑ i ∈ range 2, vs g (opi (zc n) i) * ip (PS g S f) (PS g S f)
    refine sum_le_sum fun s hs => ?_
    --> s : ℕ;  hs : s ∈ range 2
    --> ⊢ ∑ i ∈ {a | S a = 2} with ↑i / 4 = s, x (↑i / 4) i ≤ vs g (opi (zc n) s) * ip (PS g S f) (PS g S f)
    rw [sum_congr rfl fun i h => by rw [show i.1/4 = s from (mem_filter.1 h).2], sum_comm, vs, sum_mul, z]
    --> ⊢ ∑ y ∈ range 10, ∑ x ∈ {a | S a = 2} with ↑x / 4 = s, XX x (LB' (nb g (opi (ZS S) s)) (vv g (opi (ZS S) s) y)) (PS g S f) ≤ ∑ i ∈ range 10, (∑ a ∈ range (nb g (opi (ZS S) s)), vv g (opi (ZS S) s) i a * ∑ b ∈ range (nb g (opi (ZS S) s)), vv g (opi (ZS S) s) i b * BS a b) * ip (PS g S f) (PS g S f)
    refine sum_le_sum fun m _ => ?_
    --> m : ℕ;  x✝ : m ∈ range 10
    --> ⊢ ∑ x ∈ {a | S a = 2} with ↑x / 4 = s, XX x (LB' (nb g (opi (ZS S) s)) (vv g (opi (ZS S) s) m)) (PS g S f) ≤ (∑ a ∈ range (nb g (opi (ZS S) s)), vv g (opi (ZS S) s) m a * ∑ b ∈ range (nb g (opi (ZS S) s)), vv g (opi (ZS S) s) m b * BS a b) * ip (PS g S f) (PS g S f)
    obtain ⟨w,M,b⟩ := bessel (V := fun _ _ => 1) (s := (univ.filter (S · = 2)).filter (·.1/4 = s)) (j := if s = 0 then 4 else 0)
      (by rw [mem_range] at hs; interval_cases s <;> simp) (.LB (nb g (opi (ZS S) s)) (vv g (opi (ZS S) s) m)) (nf.PS g S) (by nice) (by nice)
      (fun a p b q n => by simp only [mem_filter] at p q; exact (anti P n (by omega)).PS nf n (by omega)) fun _ => le_rfl
    --> w : Fin 8 → ℝ
    --> M : ∀ i ∈ {x ∈ {x | S x = 2} | ↑x / 4 = s}, HM i (fun x => AP i (fun y => LB' (nb g (opi (ZS S) s)) (vv g (opi (ZS S) s) m) y * 1) (PS g S f) x ^ 2) (w i)
    --> b : ∑ i ∈ {x | S x = 2} with ↑i / 4 = s, w i ≤ (ip (fun y => LB' (nb g (opi (ZS S) s)) (vv g (opi (ZS S) s) m) y * 1) fun y => LB' (nb g (opi (ZS S) s)) (vv g (opi (ZS S) s) m) y * 1) * ip (PS g S f) (PS g S f)
    simp only [mul_one] at M b; erw [ipLL] at b
    --> M : ∀ i ∈ {x ∈ {x | S x = 2} | ↑x / 4 = s}, HM i (fun x => AP i (fun y => …) (PS g S f) x ^ 2) (w i)
    --> b : … ≤ BF (nb g (opi (ZS S) s)) BS (vv g (opi (ZS S) s) m) (vv g (opi (ZS S) s) m) * ip (PS g S f) (PS g S f)
    exact (sum_congr rfl fun i h => (M i h).e).trans_le b
  rw [ES, sub_mul] at E
  --> E : LB g * ip (PS g S f) (PS g S f) ≤ (∑ i ∈ range 8, ((if dig n i < 2 then ec g (opi (zc n - wt (i / 4) (dig n i)) (i / 4)) (dig n i) else mq g (opi (zc n) (i / 4))) + ∑ j ∈ range 8, if j = i then 0 else ka g (zc n) (i / 4) (j / 4) (dig n i) (dig n j) (mm n i j) - 6e-4)) * ip (PS g S f) (PS g S f) - (∑ s ∈ range 2, vs g (opi (zc n) s)) * ip (PS g S f) (PS g S f)
  refine (E.trans (sub_le_sub_left B _)).trans (le_of_eq ?_)
  --> ⊢ ((∑ i ∈ range 8, ((if dig n i < 2 then ec g (opi (zc n - wt (i / 4) (dig n i)) (i / 4)) (dig n i) else mq g (opi (zc n) (i / 4))) + ∑ j ∈ range 8, if j = i then 0 else ka g (zc n) (i / 4) (j / 4) (dig n i) (dig n j) (mm n i j) - 6e-4)) * ip (PS g S f) (PS g S f) - ∑ i, if S i = 2 then x (↑i / 4) i else 0) = …
  rw [sum_range, sum_mul, ← sum_sub_distrib]; refine sum_congr rfl fun i _ => ?_
  --> i : Fin 8;  x✝ : i ∈ univ
  --> ⊢ (((if dig n ↑i < 2 then ec g (opi (zc n - wt (↑i / 4) (dig n ↑i)) (↑i / 4)) (dig n ↑i) else mq g (opi (zc n) (↑i / 4))) + ∑ j ∈ range 8, if j = ↑i then 0 else ka g (zc n) (↑i / 4) (j / 4) (dig n ↑i) (dig n j) (mm n (↑i) j) - 6e-4) * ip (PS g S f) (PS g S f) - if S i = 2 then x (↑i / 4) i else 0) = l1 g f i S + …
  have m (j : Fin 8) : mm n i j = #(QS S i j) := by simp only [mm, QS, card_filter, sum_range, d, Fin.val_ne_iff]
  have r : ∑ j, (if j = i then 0 else l2 g f i j S) = (∑ j ∈ range 8, if j = i.1 then 0 else ka g (zc n) (i.1/4) (j/4) (dig n i) (dig n j) (mm n i j)-0.0006)*ip (PS g S f) (PS g S f)+
      if S i = 2 then ∑ k ∈ range 20, (∑ j ∈ range 8, if j = i.1 then 0 else cf g (zc n) (i.1/4) (j/4) (dig n j) k)*FM g i (fun a => PS g (update S i a) f) k else 0 := by
    simp only [sum_range (n := 8), d, z, m, Fin.val_inj, sum_mul, l2, ell, update_eq_self]
    split_ifs
    --> h✝ : S i = 2  ⊢ (long)
    · rw [sum_comm, ← sum_add_distrib]; refine sum_congr rfl fun j _ => ?_; split_ifs <;> simp
    --> h✝ : ¬S i = 2
    --> ⊢ (∑ x, if x = i then 0 else (ka g (ZS S) (↑i / 4) (↑x / 4) (S i) (S x) #(QS S i x) - 6e-4) * ip (PS g S f) (PS g S f) + 0) = ∑ i_1, (if i_1 = i then 0 else ka g (ZS S) (↑i / 4) (↑i_1 / 4) (S i) (S i_1) #(QS S i i_1) - 6e-4) * ip (PS g S f) (PS g S f) + 0
    · simp
  rw [r, l1, d]
  by_cases c : S i < 2
  --> c : S i < 2  ⊢ (long)
  · simp only [c, c.ne, if_true, if_false, z]; /-> ⊢ (ec g (opi (ZS S - wt (↑i / 4) (S i)) (↑i / 4)) (S i) + ∑ x ∈ range 8, if x = ↑i then 0 else ka g (ZS S) (↑i / 4) (x / 4) (S i) (dig n x) (mm n (↑i) x) - 6e-4) * ip (PS g S f) (PS g S f) - 0 = ec g (opi (ZS S - wt (↑i / 4) (S i)) (↑i / 4)) (S i) * ip (PS g S f) (PS g S f) + ((∑ x ∈ range 8, if x = ↑i then 0 else ka g (ZS S) (↑i / 4) (x / 4) (S i) (dig n x) (mm n (↑i) x) - 6e-4) * ip (PS g S f) (PS g S f) + 0) -/ ring
  --> c : ¬S i < 2  ⊢ (long)
  · have e : S i = 2 := by have := h i; /-> this : S i < 3 -/ omega
    have p := ((F.par g hg n hn i i.2).resolve_left o).resolve_left (by simp [d, e])
    --> p : ∀ k < 20, (∑ j ∈ range 8, if j = ↑i then 0 else cf g (zc n) (↑i / 4) (j / 4) (dig n j) k) = par g (opi (zc n) (↑i / 4)) k
    --> ⊢ (long)
    simp only [if_neg c, if_pos e]
    rw [sum_congr rfl fun k hk => congrArg (·*FM g i (fun a => PS g (update S i a) f) k) (p k (mem_range.1 hk))]; simp only [z, x]; ring
lemma many (P : Pauli 4 f) {d : Fin 8 → Fin 3 → X → ℝ} (D : ∀ i, Der i f (d i)) :
    LB g*ip f f ≤ ∑ i, (kap*∑ k, ip (d i k) (d i k)+(∫ x, f x*f x*VN (x i))-13*nc 0*ip f f+∑ j ∈ Iio i, ∫ x, f x*f x*Wb g (x i-x j)) := by
  have nf := (D 0).1
  --> nf : Nice f
  have N := liftS ∅ (fun S => -(LB g*ip (PS g S f) (PS g S f))) (fun S => -(LB g*ip (PS g S f) (PS g S f)))
    (fun S k _ e => by simp only [PSu nf e, pyth1 F hg (nf.PS g S) k, mul_sum, sum_neg_distrib]) fun S _ q => (SB1 _ fun k => q k (by simp)).le
  --> N : (SB (fun S => -(LB g * ip (PS g S f) (PS g S f))) fun x => 3) ≤ -(LB g * ip (PS g (fun x => 3) f) (PS g (fun x => 3) f))
  simp only [SB, sum_neg_distrib, PS3, neg_le_neg_iff] at N
  --> N : LB g * ip f f ≤ ∑ x ∈ Fintype.piFinset fun k => if True then range 3 else {3}, LB g * ip (PS g x f) (PS g x f)
  refine (N.trans (sum_le_sum fun S h => sector F hg nf P (by simpa using h))).trans (le_trans (le_of_eq ?_)
    (sum_le_sum fun i _ => add_le_add (one F hg (D i)) (sum_le_sum fun j h => two F hg nf P (mem_Iio.1 h).ne)))
  --> ⊢ ∑ i ∈ Fintype.piFinset fun k => if True then range 3 else {3}, ∑ i_1, (l1 g f i_1 i + ∑ j, if j = i_1 then 0 else l2 g f i_1 j i) = ∑ i, ((SB (l1 g f i) fun x => 3) + ∑ i_1 < i, ((SB (l2 g f i_1 i) fun x => 3) + SB (l2 g f i i_1) fun x => 3))
  simp only [SB, ← sum_add_distrib, sum_comm (s := Iio _)]; rw [sum_comm (s := univ)]; sc
  --> x✝¹ : Fin 8 → ℕ;  x✝ : x✝¹ ∈ Fintype.piFinset fun k => if True then range 3 else {3}
  --> ⊢ ∑ i, (l1 g f i x✝¹ + ∑ j, if j = i then 0 else l2 g f i j x✝¹) = ∑ x, (l1 g f x x✝¹ + ∑ x_1 < x, (l2 g f x_1 x x✝¹ + l2 g f x x_1 x✝¹))
  simp [Fin.sum_univ_eight, ← filter_gt_eq_Iio, sum_filter]; ring
end
def dd (f : X → ℝ) (i : Fin 8) (k : Fin 3) (x : X) := fderiv ℝ f x (Pi.single i (EuclideanSpace.single k 1))
lemma ddA {f : X → ℝ} (h : ContDiff ℝ (⊤ : ℕ∞) f) (i k x y) : DA k y (fun y => f (update x i y)) (dd f i k (update x i y)) := by
  have := ((h.differentiable (by simp)) (update x i y)).hasFDerivAt.hasLineDerivAt (Pi.single i (ek k))
  --> this : HasLineDerivAt ℝ f ((fderiv ℝ f (update x i y)) (Pi.single i (ek k))) (update x i y) (Pi.single i (ek k))
  have e (t : ℝ) : update x i y+t•(Pi.single i (ek k) : X) = update x i (y+t•ek k) := by funext j; /-> j : Fin 8  ⊢ (update x i y + t • Pi.single i (ek k)) j = update x i (y + t • ek k) j -/ by_cases h : j = i <;> simp [h]
  simp only [HasLineDerivAt, e] at this; /-> this : HasDerivAt (fun t => f (update x i (y + t • ek k))) ((fderiv ℝ f (update x i y)) (Pi.single i (ek k))) 0 -/ exact this
lemma Nice.cs {f : X → ℝ} (c : Continuous f) (s : HasCompactSupport f) : Nice f := by
  obtain ⟨C,h⟩ := (s.mul_right (f' := fun x => Real.exp ‖x‖)).exists_bound_of_continuous (c.mul (by fun_prop))
  --> C : ℝ;  h : ∀ (x : X), ‖(f * fun x => rexp ‖x‖) x‖ ≤ C
  exact ⟨c.measurable,1,one_pos,C,fun x => by simpa [Real.exp_neg, le_mul_inv_iff₀ (exp_pos _)] using h x⟩
lemma derS {f : X → ℝ} (h : ContDiff ℝ (⊤ : ℕ∞) f) (s : HasCompactSupport f) (i) : Der i f (dd f i) :=
  ⟨.cs h.continuous s, fun k => ⟨.cs ((h.continuous_fderiv (by simp)).clm_apply continuous_const) (s.fderiv_apply ℝ _), ddA h i k⟩⟩
def NRp := nuclearRepulsion nuclei
lemma energyE {f : X → ℝ} (D : ∀ i, Der i f (dd f i)) : (molecule 8 4 nuclei).energy f =
    ∑ i, (1/2*∑ k, ip (dd f i k) (dd f i k)+∑ j ∈ Iio i, (∫ x, f x*f x/‖x i-x j‖)+∑ c ∈ range 3, -ch c*∫ x, f x*f x/‖x i-cen c‖)+NRp*ip f f := by
  let P := fun (h : X → ℝ) v => Integrable h ∧ ∫ x, h x = v
  have a {f g v w} (p : P f v) (q : P g w) : P (fun x => f x+g x) (v+w) := ⟨p.1.add q.1, by rw [integral_add p.1 q.1, p.2, q.2]⟩
  have m {f v} (c : ℝ) (p : P f v) : P (fun x => c*f x) (c*v) := ⟨p.1.const_mul c, by rw [integral_const_mul, p.2]⟩
  have s {ι : Type} {f : ι → X → ℝ} {v : ι → ℝ} (t : Finset ι) (p : ∀ i, P (f i) (v i)) : P (fun x => ∑ i ∈ t, f i x) (∑ i ∈ t, v i) :=
    ⟨integrable_finset_sum _ fun i _ => (p i).1, (integral_finset_sum _ fun i _ => (p i).1).trans (sum_congr rfl fun i _ => (p i).2)⟩
  have o {f} (h : Integrable f) : P f (∫ x, f x) := ⟨h,rfl⟩
  have n := (D 0).1.mull (D 0).1.slow
  --> n : Nice fun x => f x * f x
  refine Eq.trans (icong fun x => ?_) (a (s univ fun i => a (a (m (1/2) (s univ fun k => o (((D i).2 k).1.mull ((D i).2 k).1.slow).int))
    (show P (fun x => ∑ j ∈ Iio i, f x*f x/‖x i-x j‖) _ from have z (j) (h : j ∈ Iio i) := n.sing i (· j) (by fun_prop) fun x y => update_of_ne (mem_Iio.1 h).ne ..; ⟨integrable_finset_sum _ z, integral_finset_sum _ z⟩))
    (s (range 3) fun c => m (-ch c) (o (n.sing i (fun _ => cen c) (by fun_prop) fun _ _ => rfl)))) (m NRp (o n.int))).2
  --> x : Fin 8 → Space
  --> ⊢ kinetic (molecule 8 4 nuclei).mass f x + (molecule 8 4 nuclei).potential x * f x ^ 2 = ∑ i, (1 / 2 * ∑ i_1, dd f i i_1 x * dd f i i_1 x + ∑ j < i, f x * f x / ‖x i - x j‖ + ∑ i_1 ∈ range 3, -ch i_1 * (f x * f x / ‖x i - cen i_1‖)) + NRp * (f x * f x)
  simp only [molecule, kinetic, coulomb, add_mul, sum_mul, ← add_assoc, ← sum_add_distrib, NRp, sq]; congr 1; sc
  --> x✝¹ : Fin 8;  x✝ : x✝¹ ∈ univ
  --> ⊢ ∑ k, (fderiv ℝ f x) (Pi.single x✝¹ (EuclideanSpace.single k 1)) * (fderiv ℝ f x) (Pi.single x✝¹ (EuclideanSpace.single k 1)) / (2 * 1) + (∑ j < x✝¹, 1 / ‖x x✝¹ - x j‖ - (List.map (fun n => n.1 / ‖x x✝¹ - n.2‖) nuclei).sum) * (f x * f x) = 1 / 2 * ∑ i, dd f x✝¹ i x * dd f x✝¹ i x + ∑ j < x✝¹, f x * f x / ‖x x✝¹ - x j‖ + ∑ i ∈ range 3, -ch i * (f x * f x / ‖x x✝¹ - cen i‖)
  simp [sub_mul, sum_mul, nuclei, sum3, ch, cen, cz, dd, Fin.sum_univ_three, div_eq_inv_mul]; ring
lemma radM {f i d} (D : Der i f d) {p s A B C} (hB : 0 ≤ B) (l : ∀ {x : Space}, x ≠ 0 → s*NF p x ≤ A/‖x‖+B/‖x‖^2+C) (z : X → Space) (hz : ∀ x y, z (update x i y) = z x)
    (sl : Slow fun x : X => NF p (x i-z x) := by nice) (m : Measurable z := by fun_prop) :
    s*∫ x, f x*f x*NF p (x i-z x) ≤ A*(∫ x, f x*f x/‖x i-z x‖)+4*B*∑ k, ip (d k) (d k)+C*ip f f := by
  have n := D.1.mull D.1.slow
  --> n : Nice fun x => f x * f x
  have N {f} (n : Nice f) := hm i _ (n.mull n.slow)
  --> N : ∀ {f : X → ℝ}, Nice f → HM i (fun x => ∫ (y : Space), f (update x i y) * f (update x i y)) (∫ (x : X), f x * f x)
  rw [Fin.sum_univ_three]
  --> ⊢ … ≤ … + 4 * B * (ip (d 0) (d 0) + ip (d 1) (d 1) + ip (d 2) (d 2)) + C * ip f f
  refine ((hm i _ (n.mull sl)).mul s).le ((((HM.of i (n.sing i z m hz)).mul A).add ((((N (D.2 0).1).add (N (D.2 1).1)).add (N (D.2 2).1)).mul (4*B))).add ((N D.1).mul C)) fun x => ?_
  --> x : X  ⊢ (long)
  simpa only [hz, update_self, KE, Fin.sum_univ_three, ip] using radint (D.h1 x) hB l (z x)
def obs (x : X) := ∑ i, ∑ j, Real.sinc (4.2*‖x i-x j‖)
lemma lower (F : Facts) {g} (hg : g < 2) {f} (h : (molecule 8 4 nuclei).IsState f) : LB g+NRp ≤ (molecule 8 4 nuclei).energy f+lam g*(mean obs f-8) := by
  have D := derS h.1 h.2.1
  --> D : ∀ (i : Fin 8), Der i f (dd f i)
  have nf := (D 0).1
  --> nf : Nice f
  have N : ip f f = 1 := by simpa only [sq, ip] using h.2.2.2
  have M := many F hg h.2.2.1 D
  --> M : LB g * ip f f ≤ ∑ i, ((kap * ∑ k, ip (dd f i k) (dd f i k) + ∫ (x : X), f x * f x * VN (x i)) - 13 * nc 0 * ip f f + ∑ j < i, ∫ (x : X), f x * f x * Wb g (x i - x j))
  obtain ⟨K,sK,hK⟩ : ∃ K : Space → ℝ, Slow K ∧ ∀ x, K x = sinc (4.2*‖x‖) := ⟨_, .of (by fun_prop) 1 fun _ => abs_sinc_le_one _, fun _ => rfl⟩
  have O : mean obs f = 8*ip f f+∑ i, ∑ j ∈ Iio i, 2*∫ x, f x*f x*K (x i-x j) := by
    trans ∫ x, 8*(f x*f x)+∑ i, ∑ j ∈ Iio i, 2*(f x*f x*K (x i-x j))
    --> ⊢ mean obs f = ∫ (x : Fin 8 → Space), 8 * (f x * f x) + ∑ i, ∑ j < i, 2 * (f x * f x * K (x i - x j))
    · refine icong fun x => ?_
      --> x : Fin 8 → Space
      --> ⊢ obs x * f x ^ 2 = 8 * (f x * f x) + ∑ i, ∑ j < i, 2 * (f x * f x * K (x i - x j))
      simp [obs, hK, Fin.sum_univ_eight, ← filter_gt_eq_Iio, sum_filter, norm_sub_rev]; ring
    --> ⊢ ∫ (x : Fin 8 → Space), 8 * (f x * f x) + ∑ i, ∑ j < i, 2 * (f x * f x * K (x i - x j)) = …
    · ilin; /-> ⊢ (8 * ∫ (a : Fin 8 → Space), f a * f a) + ∑ x, ∑ x_1 < x, 2 * ∫ (a : Fin 8 → Space), f a * f a * K (a x - a x_1) = … -/ rfl
  rw [energyE D, O, N]; simp only [N, mul_one, add_sub_cancel_left] at M ⊢
  --> M : LB g ≤ ∑ x, ((kap * ∑ k, ip (dd f x k) (dd f x k) + ∫ (x_1 : X), f x_1 * f x_1 * VN (x_1 x)) - 13 * nc 0 + ∑ j < x, ∫ (x_1 : X), f x_1 * f x_1 * Wb g (x_1 x - x_1 j))
  --> ⊢ LB g + NRp ≤ ∑ i, ((1 / 2 * ∑ k, ip (dd f i k) (dd f i k) + ∑ j < i, ∫ (x : X), f x * f x / ‖x i - x j‖) + ∑ c ∈ range 3, -ch c * ∫ (x : X), f x * f x / ‖x i - cen c‖) + NRp + lam g * ∑ i, ∑ j < i, 2 * ∫ (x : Fin 8 → Space), f x * f x * K (x i - x j)
  rw [add_right_comm, add_le_add_iff_right, mul_sum, ← sum_add_distrib]
  --> ⊢ LB g ≤ ∑ x, (((1 / 2 * ∑ k, ip (dd f x k) (dd f x k) + ∑ j < x, ∫ (x_1 : X), f x_1 * f x_1 / ‖x_1 x - x_1 j‖) + ∑ c ∈ range 3, -ch c * ∫ (x_1 : X), f x_1 * f x_1 / ‖x_1 x - cen c‖) + lam g * ∑ j < x, 2 * ∫ (x_1 : Fin 8 → Space), f x_1 * f x_1 * K (x_1 x - x_1 j))
  refine M.trans (sum_le_sum fun i _ => ?_)
  --> i : Fin 8;  x✝ : i ∈ univ
  --> ⊢ (kap * ∑ k, ip (dd f i k) (dd f i k) + ∫ (x : X), f x * f x * VN (x i)) - 13 * nc 0 + ∑ j < i, ∫ (x : X), f x * f x * Wb g (x i - x j) ≤ ((1 / 2 * ∑ k, ip (dd f i k) (dd f i k) + ∑ j < i, ∫ (x : X), f x * f x / ‖x i - x j‖) + ∑ c ∈ range 3, -ch c * ∫ (x : X), f x * f x / ‖x i - cen c‖) + lam g * ∑ j < i, 2 * ∫ (x : Fin 8 → Space), f x * f x * K (x i - x j)
  have r (c) := radM (D i) F.r0.1 (radck F.r0) (fun _ => cen c) (fun _ _ => rfl) (((Nice.NF 0).slow.sh (cen c)).ev i)
  --> r : ∀ (c : ℕ), -1 * ∫ (x : X), f x * f x * NF 0 (x i - cen c) ≤ (-1 * ∫ (x : X), f x * f x / ‖x i - cen c‖) + 4 * eta * ∑ k, ip (dd f i k) (dd f i k) + nc 0 * ip f f
  have v : ∫ x, f x*f x*VN (x i) = ∑ c ∈ range 3, -ch c*∫ x, f x*f x*NF 0 (x i-cen c) :=
    (hm i fun x => f x*f x*VN (x i)).eq (.sum fun c => (hm i _ ((nf.mull nf.slow).mull (((Nice.NF 0).slow.sh (cen c)).ev i))).mul _) fun x => by
      --> x : X
      --> ⊢ ∫ (y : Space), f (update x i y) * f (update x i y) * VN (update x i y i) = ∑ k ∈ range 3, -ch k * ∫ (y : Space), f (update x i y) * f (update x i y) * NF 0 (update x i y i - cen k)
      simpa only [update_self] using VNe (nf.sl x i)
  have w : ∑ j ∈ Iio i, ∫ x, f x*f x*Wb g (x i-x j) ≤ ∑ j ∈ Iio i, ((∫ x, f x*f x/‖x i-x j‖)+lam g*(2*∫ x, f x*f x*K (x i-x j))) := sum_le_sum fun j h => by
    --> j : Fin 8;  h : j ∈ Iio i
    --> ⊢ ∫ (x : Fin 8 → Space), f x * f x * Wb g (x i - x j) ≤ (∫ (x : Fin 8 → Space), f x * f x / ‖x i - x j‖) + lam g * (2 * …)
    have n := (mem_Iio.1 h).ne; have sW := Wbs F hg
    --> n : j ≠ i;  sW : Slow (Wb g)
    refine (hm i fun x => f x*f x*Wb g (x i-x j)).le ((HM.of i ((nf.mull nf.slow).sing i (· j) (by fun_prop) fun x y => update_of_ne n ..)).add (((hm i fun x => f x*f x*K (x i-x j)).mul 2).mul _)) fun x => ?_
    --> x : X
    --> ⊢ ∫ (y : Space), f (update x i y) * f (update x i y) * Wb g (update x i y i - update x i y j) ≤ (∫ (y : Space), f (update x i y) * f (update x i y) / ‖update x i y i - update x i y j‖) + lam g * (2 * ∫ (y : Space), f (update x i y) * f (update x i y) * K (update x i y i - update x i y j))
    simp only [update_self, update_of_ne n]
    --> ⊢ ∫ (y : Space), f (update x i y) * f (update x i y) * Wb g (y - x j) ≤ (∫ (y : Space), f (update x i y) * f (update x i y) / ‖y - x j‖) + lam g * (2 * ∫ (y : Space), f (update x i y) * f (update x i y) * K (y - x j))
    suffices ∀ u : Space → ℝ, Nice u → (∀ y, 0 ≤ u y) → ∫ y, u y*Wb g y ≤ (∫ y, u y/‖y‖)+lam g*(2*∫ y, u y*K y) by
      --> this : ∀ (u : Space → ℝ), Nice u → (∀ (y : Space), 0 ≤ u y) → ∫ (y : Space), u y * Wb g y ≤ (∫ (y : Space), u y / ‖y‖) + lam g * (2 * ∫ (y : Space), u y * K y)
      have := this _ (((nf.mull nf.slow).sl x i).sh (x j)) fun _ => mul_self_nonneg _
      --> this : ∫ (y : Space), f (update x i (y + x j)) * f (update x i (y + x j)) * Wb g y ≤ (∫ (y : Space), f (update x i (y + x j)) * f (update x i (y + x j)) / ‖y‖) + lam g * (2 * ∫ (y : Space), f (update x i (y + x j)) * f (update x i (y + x j)) * K y)
      rw [← integral_add_right_eq_self _ (x j), ← integral_add_right_eq_self (fun y => _/‖y-x j‖) (x j), ← integral_add_right_eq_self (fun y => _*K (y-x j)) (x j)]
      --> ⊢ ∫ (x_1 : Space), f (update x i (x_1 + x j)) * f (update x i (x_1 + x j)) * Wb g (x_1 + x j - x j) ∂volume ≤ ∫ (x_1 : Space), f (update x i (x_1 + x j)) * f (update x i (x_1 + x j)) / ‖x_1 + x j - x j‖ ∂volume + lam g * (2 * ∫ (x_1 : Space), f (update x i (x_1 + x j)) * f (update x i (x_1 + x j)) * K (x_1 + x j - x j) ∂volume)
      simpa only [add_sub_cancel_right] using this
    intro u nu p
    --> u : Space → ℝ;  nu : Nice u;  p : ∀ (y : Space), 0 ≤ u y
    have k := (((nu.mull sK).int.const_mul 2).const_mul (lam g))
    --> k : Integrable (fun x => lam g * (2 * (u x * K x))) volume
    rw [← integral_const_mul, ← integral_const_mul, ← integral_add nu.inv1 k]
    --> ⊢ ∫ (y : Space), u y * Wb g y ≤ ∫ (a : Space), u a / ‖a‖ + lam g * (2 * (u a * K a))
    refine integral_mono_ae (nu.mull sW).int (nu.inv1.add k) ((volume.ae_ne 0).mono fun y h => ?_)
    --> y : Space;  h : y ≠ 0
    --> ⊢ (fun y => u y * Wb g y) y ≤ (fun a => u a / ‖a‖ + lam g * (2 * (u a * K a))) y
    have q := norm_pos_iff.2 h
    --> q : 0 < ‖y‖
    refine (mul_le_mul_of_nonneg_left (div_le_div_of_nonneg_left (Wn F hg _).1 q (le_max_left _ _)) (p y)).trans (le_of_eq ?_)
    --> ⊢ u y * ((1 + lam g / 2.1 * sin (4.2 * ‖y‖)) / ‖y‖) = (fun a => u a / ‖a‖ + lam g * (2 * (u a * K a))) y
    simp only [hK]; rw [sinc_of_ne_zero (by positivity)]; /-> ⊢ … = u y / ‖y‖ + lam g * (2 * (u y * (sin (4.2 * ‖y‖) / (4.2 * ‖y‖)))) -/ ring
  rw [sum_add_distrib, ← mul_sum] at w; rw [N] at r
  --> r : ∀ (c : ℕ), … ≤ … + nc 0 * 1
  --> w : … ≤ (∑ x < i, ∫ (x_1 : Fin 8 → Space), f x_1 * f x_1 / ‖x_1 i - x_1 x‖) + lam g * ∑ i_1 < i, 2 * ∫ (x : Fin 8 → Space), f x * f x * K (x i - x i_1)
  simp only [v, sum3, ch, kap, Nat.reduceLT, lt_self_iff_false, if_true, if_false]; /-> ⊢ (1 / 2 - 52 * eta) * ∑ k, ip (dd f i k) (dd f i k) + (((-6 * ∫ (x : Fin 8 → Space), f x * f x * NF 0 (x i - cen 0)) + -6 * ∫ (x : Fin 8 → Space), f x * f x * NF 0 (x i - cen 1)) + -1 * ∫ (x : Fin 8 → Space), f x * f x * NF 0 (x i - cen 2)) - 13 * nc 0 + … ≤ … + (((-6 * ∫ (x : X), f x * f x / ‖x i - cen 0‖) + -6 * ∫ (x : X), f x * f x / ‖x i - cen 1‖) + -1 * ∫ (x : X), f x * f x / ‖x i - cen 2‖) + … -/ linear_combination w+6*r 0+6*r 1+r 2
end
noncomputable section
open MeasureTheory Finset Function Real Numerics
def orb (k : ℕ) := lin NT (oc k) fun a => G (TG a)
def dorb (p : ℕ) (k : Fin 3) := lin NT (oc p) fun a => dG (TG a) k
lemma horb (p) : H1 (orb p) (dorb p) := .lin (fun a => .G (TG a)) ..
lemma norb (p) : Nice (orb p) := (horb p).n
lemma orth (F : Facts) {p q} (hp : p < NO) (hq : q < NO) : ∫ x, orb p x*orb q x = dl p q := by
  let r := fun p => lin NT (tc p) fun a => G (TG a)
  have nr (p) : Nice (r p) := .lin (by nice)
  let v := fun k => lin NO (gs k) r
  have nv (k) : Nice (v k) := .lin nr
  have og (p q) : ip (r p) (r q) = OG p q := by rw [ip2]; simp only [ipG]; /-> ⊢ ∑ x ∈ range NT, tc p x * ∑ x_1 ∈ range NT, tc q x_1 * GI (TG x + TG x_1) = OG p q -/ rfl
  have e (c d) : ip (lin NO c r) (lin NO d r) = BF NO OG c d := by rw [ip2 nr nr]; simp only [og]; /-> ⊢ ∑ x ∈ range NO, c x * ∑ x_1 ∈ range NO, d x_1 * OG x x_1 = BF NO OG c d -/ rfl
  have n (k) : ip (v k) (v k) = gn k := e ..
  have s (k) : v k = fun x => lin NO (dl k) r x-lin k (fun l => ip (lin NO (dl k) r) (v l)/gn l) v x := by
    have u (a) : gs k a = dl k a-∑ l ∈ range k, ip (lin NO (dl k) r) (v l)/gn l*gs l a := by rw [gs]; simp only [v, e]; /-> ⊢ dl k a - ∑ l ∈ range k, ((∑ p ∈ range NO, dl k p * ∑ q ∈ range NO, gs l q * OG p q) / ∑ p ∈ range NO, gs l p * ∑ q ∈ range NO, gs l q * OG p q) * gs l a = dl k a - ∑ x ∈ range k, BF NO OG (dl k) (gs x) / gn x * gs x a -/ rfl
    ext x; show ∑ a ∈ range NO, gs k a*r a x = ∑ a ∈ range NO, dl k a*r a x-∑ l ∈ range k, _*∑ a ∈ range NO, gs l a*r a x
    --> x : Space
    --> ⊢ ∑ a ∈ range NO, gs k a * r a x = ∑ a ∈ range NO, dl k a * r a x - ∑ l ∈ range k, ip (lin NO (dl k) r) (v l) / gn l * ∑ a ∈ range NO, gs l a * r a x
    rw [sswap']; /-> ⊢ ∑ a ∈ range NO, gs k a * r a x = ∑ a ∈ range NO, dl k a * r a x - ∑ j ∈ range NO, (∑ b ∈ range k, ip (lin NO (dl k) r) (v b) / gn b * gs b j) * r j x -/ simp only [u, sub_mul, sum_sub_distrib]
  have o : ∀ k < NO, ∀ l < k, ip (v k) (v l) = 0 := by
    intro k; induction k using Nat.strong_induction_on with | _ k ih => ?_
    --> k : ℕ;  ih : ∀ m < k, m < NO → ∀ l < m, ip (v m) (v l) = 0  ⊢ k < NO → ∀ l < k, ip (v k) (v l) = 0
    intro hk l hl
    --> hk : k < NO;  l : ℕ;  hl : l < k
    rw [s k, ipsl (nv l) (.lin nr) (.lin nv), ipll (nv l) nv, sum_eq_single_of_mem l (mem_range.2 hl), n, div_mul_cancel₀ _ (F.gn l (by omega)).ne', sub_self]
    --> ⊢ ∀ b ∈ range k, b ≠ l → ip (lin NO (dl k) r) (v b) / gn b * ip (v b) (v l) = 0
    intro m hm ne; rw [mem_range] at hm; apply mul_eq_zero_of_right
    --> m : ℕ;  hm : m < k;  ne : m ≠ l  ⊢ ip (v m) (v l) = 0
    rcases lt_or_gt_of_ne ne with h | h
    --> h : m < l
    exacts [(ipc ..).trans (ih l hl (by omega) m h), ih m hm (by omega) l h]
  have z (k) : orb k = fun x => (√(gn k))⁻¹*v k x := by
    ext x; simp only [orb, v, r, lin, oc]; rw [← sswap', mul_sum]; /-> x : Space  ⊢ ∑ b ∈ range NO, gs k b / √(gn k) * ∑ j ∈ range NT, tc b j * G (TG j) x = ∑ i ∈ range NO, (√(gn k))⁻¹ * (gs k i * ∑ x_1 ∈ range NT, tc i x_1 * G (TG x_1) x) -/ sring
  rw [← ip, z, z, ipml, ipmr, dl]; split_ifs with h
  --> h : p = q  ⊢ (√(gn p))⁻¹ * ((√(gn q))⁻¹ * ip (v p) (v q)) = 1
  · subst h; have := F.gn p hp; rw [n]; field_simp; /-> hq : p < NO;  this : 0 < gn p  ⊢ gn p = √(gn p) ^ 2 -/ rw [sq_sqrt this.le]
  --> h : ¬p = q  ⊢ (√(gn p))⁻¹ * ((√(gn q))⁻¹ * ip (v p) (v q)) = 0
  · rcases lt_or_gt_of_ne h with h | h
    --> h : p < q
    · rw [ipc, o q hq p h]; /-> ⊢ (√(gn p))⁻¹ * ((√(gn q))⁻¹ * 0) = 0 -/ simp
    --> h : q < p
    · rw [o p hp q h]; simp
def PP (u : Fin 8 → Space → ℝ) (x : X) := ∏ i, u i (x i)
lemma Nice.PP {u} (h : ∀ i, Nice (u i)) : Nice (PP u) := by
  choose d hd C b using fun i => (h i).b
  --> d : Fin 8 → ℝ;  hd : ∀ (i : Fin 8), d i > 0;  C : Fin 8 → ℝ
  --> b : ∀ (i : Fin 8) (x : Space), |u i x| ≤ C i * rexp (-d i * ‖x‖)
  obtain ⟨j,m⟩ := Finite.exists_min d
  --> j : Fin 8;  m : ∀ (x : Fin 8), d j ≤ d x
  refine ⟨Finset.measurable_prod _ fun i _ => ((h i).slow.ev i).m,d j,hd j,∏ i, C i,fun x => bmono (t := ∑ i, -d j*‖x i‖) ?_ ?_⟩
  --> x : X  ⊢ |_root_.PP u x| ≤ (∏ i, C i) * rexp (∑ i, -d j * ‖x i‖)
  · rw [_root_.PP, abs_prod, exp_sum, ← prod_mul_distrib]; /-> ⊢ ∏ x_1, |u x_1 (x x_1)| ≤ ∏ x_1, C x_1 * rexp (-d j * ‖x x_1‖) -/ exact prod_le_prod (fun _ _ => abs_nonneg _) fun i _ => bmono (b i _) (by gcongr; /-> i : Fin 8;  x✝ : i ∈ univ  ⊢ d j ≤ d i -/ exact m i)
  --> x : X  ⊢ ∑ i, -d j * ‖x i‖ ≤ -d j * ‖x‖
  · rw [← mul_sum]; /-> ⊢ -d j * ∑ i, ‖x i‖ ≤ -d j * ‖x‖ -/ exact mul_le_mul_of_nonpos_left ((pi_norm_le_iff_of_nonneg (by positivity)).2 fun i => single_le_sum (f := fun i => ‖x i‖) (fun _ _ => norm_nonneg _) (mem_univ i)) (by linarith [hd j])
lemma psp (i) (f : Fin 8 → ℝ) : ∏ k, f k = f i*∏ k, if k = i then 1 else f k := by
  rw [← mul_prod_erase _ _ (mem_univ i), ← prod_erase (a := i) univ (by simp)]; congr 1; exact prod_congr rfl fun k h => (if_neg (ne_of_mem_erase h)).symm
lemma iPP (u) : ∫ x, PP u x = ∏ i, ∫ y, u i y := integral_fintype_prod_volume_eq_prod u
lemma PPu (u i a x) : PP (update u i a) x = a (x i)*∏ k, if k = i then 1 else u k (x k) := by rw [PP, psp i]; /-> ⊢ (update u i a i (x i) * ∏ k, if k = i then 1 else update u i a k (x k)) = … -/ simp +contextual
lemma PPx (u i x y) : PP u (update x i y) = u i y*∏ k, if k = i then 1 else u k (x k) := by rw [PP, psp i]; /-> ⊢ (u i (update x i y i) * ∏ k, if k = i then 1 else u k (update x i y k)) = … -/ simp +contextual
lemma PPm (u v x) : PP u x*PP v x = PP (fun i y => u i y*v i y) x := prod_mul_distrib.symm
lemma iPu (u i a) : ∫ x, PP (update u i a) x = (∫ y, a y)*∏ k, if k = i then 1 else ∫ y, u k y := by rw [iPP, psp i]; /-> ⊢ ((∫ (y : Space), update u i a i y) * ∏ k, if k = i then 1 else ∫ (y : Space), update u i a k y) = … -/ simp +contextual
lemma iP1 (u i) (V : Space → ℝ) : ∫ x, PP u x*V (x i) = (∫ y, u i y*V y)*∏ k, if k = i then 1 else ∫ y, u k y := by
  rw [← iPu]; /-> ⊢ ∫ (x : X), PP u x * V (x i) = ∫ (x : X), PP (update u i fun y => u i y * V y) x -/ exact icong fun x => by rw [PPu, PP, psp i]; /-> x : X  ⊢ (u i (x i) * ∏ k, if k = i then 1 else u k (x k)) * V (x i) = u i (x i) * V (x i) * ∏ k, if k = i then 1 else u k (x k) -/ ring
lemma iP2 {u} (h : ∀ i, Nice (u i)) {i j} (n : j ≠ i) {K} (nK : Nice K) : ∫ x, PP u x*K (x i-x j) = ER (u j) (u i) K*∏ k, if k = i ∨ k = j then 1 else ∫ y, u k y := by
  have := Nice.PP h
  --> this : Nice (PP u)
  rw [← (hm i fun x => PP u x*K (x i-x j)).e]
  --> ⊢ ∫ (x : X), w0 (x i) * ∫ (y : Space), PP u (update x i y) * K (update x i y i - update x i y j) = …
  refine Eq.trans (icong fun x => ?_) ((iP1 (update u i w0) j (cnv (u i) K)).trans ?_)
  --> x : X  ⊢ … = PP (update u i w0) x * cnv (u i) K (x j)
  · simp only [PPx, PPu, update_self, update_of_ne n, cnv, ← integral_const_mul]; /-> ⊢ ∫ (a : Space), w0 (x i) * ((u i a * ∏ k, if k = i then 1 else u k (x k)) * K (a - x j)) = ∫ (a : Space), (w0 (x i) * ∏ k, if k = i then 1 else u k (x k)) * (u i a * K (a - x j)) -/ iring
  --> ⊢ ((∫ (y : Space), update u i w0 j y * cnv (u i) K y) * ∏ k, if k = j then 1 else ∫ (y : Space), update u i w0 k y) = …
  · rw [update_of_ne n, ER]; congr 1; refine prod_congr rfl fun k _ => ?_
    --> k : Fin 8;  x✝ : k ∈ univ
    --> ⊢ (if k = j then 1 else ∫ (y : Space), update u i w0 k y) = if k = i ∨ k = j then 1 else ∫ (y : Space), u k y
    by_cases e : k = i <;> simp [e, w0i]
def VM := lin 3 (fun c => -ch c) fun c => lin (nl 2) (nw 2) fun k => G (MG c k)
lemma nVM : Nice VM := .lin fun _ => .lin (by nice)
def EB (f h : X → ℝ) (d e : Fin 8 → Fin 3 → X → ℝ) := ∑ i, ((1/2+14*eta)*∑ k, ip (d i k) (e i k)+∫ x, f x*h x*VM (x i))+
  1/2*(∑ i, ∑ j, if j = i then 0 else ∫ x, f x*h x*NF 1 (x i-x j))+(28*nc 1+0.000104-EU)*ip f h
def pt0 (t : ℕ) := PP fun i => orb (oo t i)
def pt1 (t : ℕ) (i : Fin 8) (k : Fin 3) := PP (update (fun i : Fin 8 => orb (oo t i)) i (dorb (oo t i) k))
lemma np0 (t) : Nice (pt0 t) := .PP fun _ => norb _
lemma np1 (t i k) : Nice (pt1 t i k) := .PP fun j => by rw [update_apply]; split_ifs; /-> h✝ : j = i  ⊢ Nice (dorb (oo t ↑i) k) -/ exacts [(horb _).dn _, norb _]
lemma EBp (F : Facts) {t u} (ht : t < ND) (hu : u < ND) : EB (pt0 t) (pt0 u) (pt1 t) (pt1 u) = el t u := by
  have no := norb; have nV := nVM
  --> no : ∀ (p : ℕ), Nice (orb p);  nV : Nice VM
  have o (k : Fin 8) := orth F (F.oo t ht k k.2) (F.oo u hu k k.2)
  --> o : ∀ (k : Fin 8), ∫ (x : Space), orb (oo t ↑k) x * orb (oo u ↑k) x = dl (oo t ↑k) (oo u ↑k)
  have h1 (p q) : OH p q = (1/2+14*eta)*∑ k, ip (dorb p k) (dorb q k)+∫ y, orb p y*orb q y*VM y := by
    have a := ibpL (horb q) TG NT (oc p)
    --> a : ∑ k, ip (dorb q k) (lin NT (oc p) fun a => dG (TG a) k) = -ip (orb q) (lin NT (oc p) fun a => lap (TG a))
    rw [ipc (orb q), orb, ip2] at a
    --> a : … = -∑ a ∈ range NT, oc p a * ∑ b ∈ range NT, oc q b * ip (lap (TG a)) (G (TG b))
    have b (a b) : ip (lap (TG a)) (G (TG b)) = TL a b := lapG ..
    simp only [b, ipc (dorb q _)] at a
    --> a : ∑ x, ip (lin NT (oc p) fun a => dG (TG a) x) (dorb q x) = -∑ x ∈ range NT, oc p x * ∑ x_1 ∈ range NT, oc q x_1 * TL x x_1
    erw [a]; rw [orb, orb, i2 (F := fun a => G (TG a)) (G := fun a => G (TG a)) (f := VM) (v := TV) fun a b => ilc (s := range 3) (c := fun c => -ch c) (F := fun c => lin (nl 2) (nw 2) fun k => G (MG c k)) fun c => ilc (F := fun k => G (MG c k)) fun k => iG3 (TG a) (TG b) (MG c k), OH]; /-> ⊢ ∑ a ∈ range NT, oc p a * ∑ b ∈ range NT, oc q b * TV a b - (1 / 2 + 14 * eta) * ∑ a ∈ range NT, oc p a * ∑ b ∈ range NT, oc q b * TL a b = (1 / 2 + 14 * eta) * -∑ x ∈ range NT, oc p x * ∑ x_1 ∈ range NT, oc q x_1 * TL x x_1 + ∑ a ∈ range NT, oc p a * ∑ b ∈ range NT, oc q b * TV a b -/ ring
  have h2 (p q r s) : ER (fun y => orb p y*orb q y) (fun y => orb r y*orb s y) (NF 1) = E2 p q r s := by
    have e (p q) : (fun y => orb p y*orb q y) = lin NT (oc p) fun a => lin NT (oc q) fun b => G (TG a+TG b) := by ext x; simp only [orb, lin, ← Gmul]; rw [sum_mul_sum]; simp only [mul_sum]; /-> x : Space  ⊢ ∑ i ∈ range NT, ∑ j ∈ range NT, oc p i * G (TG i) x * (oc q j * G (TG j) x) = ∑ x_1 ∈ range NT, ∑ i ∈ range NT, oc p x_1 * (oc q i * (G (TG x_1) x * G (TG i) x)) -/ sring
    rw [e, e]; /-> ⊢ ER (lin NT (oc p) fun a => lin NT (oc q) fun b => G (TG a + TG b)) (lin NT (oc r) fun a => lin NT (oc s) fun b => G (TG a + TG b)) (NF 1) = E2 p q r s -/ exact ER1 fun a => ER1 fun b => ER2 fun c => ER2 fun d => ER3 (F := fun k => ga (Numerics.ne 1 k)) (fun k => ERG _ _ (posp _)) fun _ => .ga (posp _)
  have h3 (i k) : ip (pt1 t i k) (pt1 u i k) = ip (dorb (oo t i) k) (dorb (oo u i) k)*∏ k : Fin 8, if k = i then 1 else dl (oo t k) (oo u k) := by
    simp only [ip, pt1, PPm, iPP]; rw [psp i]; /-> ⊢ ((∫ (y : Space), update (fun i => orb (oo t ↑i)) i (dorb (oo t ↑i) k) i y * update (fun i => orb (oo u ↑i)) i (dorb (oo u ↑i) k) i y) * ∏ k_1, if k_1 = i then 1 else ∫ (y : Space), update (fun i => orb (oo t ↑i)) i (dorb (oo t ↑i) k) k_1 y * update (fun i => orb (oo u ↑i)) i (dorb (oo u ↑i) k) k_1 y) = (∫ (x : Space), dorb (oo t ↑i) k x * dorb (oo u ↑i) k x) * … -/ simp +contextual [o]
  simp only [EB, el, sum_range (n := 8), prod_range (n := 8), Fin.val_inj, h3, ← sum_mul]
  simp only [ip.eq_1 (pt0 t)]; simp only [pt0, PPm, iP1, iPP, o, h1]
  refine congrArg₂ _ (congrArg₂ _ (by sring) (congrArg _ ?_)) rfl
  --> ⊢ (∑ x, ∑ x_1, if x_1 = x then 0 else ∫ (x_2 : X), PP (fun i y => orb (oo t ↑i) y * orb (oo u ↑i) y) x_2 * NF 1 (x_2 x - x_2 x_1)) = ∑ x, ∑ x_1, if x_1 = x then 0 else E2 (oo t ↑x_1) (oo u ↑x_1) (oo t ↑x) (oo u ↑x) * ∏ x_2, if x_2 = x ∨ x_2 = x_1 then 1 else dl (oo t ↑x_2) (oo u ↑x_2)
  sc; sc; split_ifs with n; /-> x✝³ : Fin 8;  x✝² : x✝³ ∈ univ;  x✝¹ : Fin 8;  x✝ : x✝¹ ∈ univ;  n : x✝¹ = x✝³  ⊢ 0 = 0 -/ rfl
  --> x✝³ : Fin 8;  x✝² : x✝³ ∈ univ;  x✝¹ : Fin 8;  x✝ : x✝¹ ∈ univ;  n : ¬x✝¹ = x✝³
  --> ⊢ ∫ (x : X), PP … x * NF 1 (x x✝³ - x x✝¹) = E2 (oo t ↑x✝¹) (oo u ↑x✝¹) (oo t ↑x✝³) (oo u ↑x✝³) * ∏ x, if x = x✝³ ∨ x = x✝¹ then 1 else dl (oo t ↑x) (oo u ↑x)
  rw [iP2 (fun _ => (no _).mull (no _).slow) n (.NF 1)]; /-> ⊢ (ER (fun x => orb (oo t ↑x✝¹) x * orb (oo u ↑x✝¹) x) (fun x => orb (oo t ↑x✝³) x * orb (oo u ↑x✝³) x) (NF 1) * ∏ k, if k = x✝³ ∨ k = x✝¹ then 1 else ∫ (y : Space), orb (oo t ↑k) y * orb (oo u ↑k) y) = … -/ simp only [h2, o]
lemma EBt (F : Facts) : EB (lin ND cw pt0) (lin ND cw pt0) (fun i k => lin ND cw (pt1 · i k)) (fun i k => lin ND cw (pt1 · i k)) < 0 := by
  refine lt_of_le_of_lt (le_of_eq ?_) F.ci
  --> ⊢ … = ∑ t ∈ range ND, cw t * ∑ u ∈ range ND, if 2 < ∑ k ∈ range 8, if oo t k = oo u k then 0 else 1 then 0 else cw u * el t u
  trans BF ND (fun t u => EB (pt0 t) (pt0 u) (pt1 t) (pt1 u)) cw cw
  --> ⊢ … = BF ND (fun t u => EB (pt0 t) (pt0 u) (pt1 t) (pt1 u)) cw cw
  · have S {n} (M : Fin n → ℕ → ℕ → ℝ) : BF ND (fun a b => ∑ k, M k a b) cw cw = ∑ k, BF ND (M k) cw cw := by
      simp only [BF, mul_sum]; rw [sum_comm (s := univ)]; sc; /-> x✝ : x✝¹ ∈ range ND  ⊢ ∑ x ∈ range ND, ∑ i, cw x✝¹ * (cw x * M i x✝¹ x) = ∑ x, ∑ i ∈ range ND, cw x✝¹ * (cw i * M x x✝¹ i) -/ exact sum_comm
    simp only [EB, BFa, BFm, S, ip2 np0 np0, ip2 (np1 · _ _) (np1 · _ _), i2 (fun _ _ => rfl) (nVM.slow.ev _) np0 np0, i2 (fun _ _ => rfl) ((Nice.NF 1).slow.ev2 _ _) np0 np0]
    refine congrArg₂ _ (congrArg₂ _ rfl (congrArg _ ?_)) rfl
    --> ⊢ (∑ x, ∑ x_1, if x_1 = x then 0 else ∑ a ∈ range ND, cw a * ∑ b ∈ range ND, cw b * ∫ (x_2 : X), pt0 a x_2 * pt0 b x_2 * NF 1 (x_2 x - x_2 x_1)) = ∑ x, ∑ k, BF ND (fun a b => if k = x then 0 else ∫ (x_1 : X), pt0 a x_1 * pt0 b x_1 * NF 1 (x_1 x - x_1 k)) cw cw
    sc; sc; /-> x✝³ : Fin 8;  x✝² : x✝³ ∈ univ;  x✝¹ : Fin 8;  x✝ : x✝¹ ∈ univ  ⊢ (if x✝¹ = x✝³ then 0 else ∑ a ∈ range ND, cw a * ∑ b ∈ range ND, cw b * ∫ (x : X), pt0 a x * pt0 b x * NF 1 (x x✝³ - x x✝¹)) = BF ND (fun a b => if x✝¹ = x✝³ then 0 else ∫ (x : X), pt0 a x * pt0 b x * NF 1 (x x✝³ - x x✝¹)) cw cw -/ split_ifs <;> simp [BF]
  --> ⊢ BF ND (fun t u => EB (pt0 t) (pt0 u) (pt1 t) (pt1 u)) cw cw = …
  refine sum_congr rfl fun t ht => congrArg _ (sum_congr rfl fun u hu => ?_)
  --> t : ℕ;  ht : t ∈ range ND;  u : ℕ;  hu : u ∈ range ND  ⊢ cw u * … t u = …
  simp only [EBp F (mem_range.1 ht) (mem_range.1 hu)]; split_ifs with h; swap; /-> h : ¬2 < ∑ k ∈ range 8, if oo t k = oo u k then 0 else 1  ⊢ cw u * el t u = cw u * el t u -/ rfl
  --> h : 2 < ∑ k ∈ range 8, if oo t k = oo u k then 0 else 1  ⊢ cw u * el t u = 0
  have z (i j : ℕ) : ∏ k ∈ range 8, (if k = i ∨ k = j then 1 else dl (oo t k) (oo u k)) = 0 := by
    by_contra c; rw [← Ne, prod_ne_zero_iff] at c
    --> c : ∀ a ∈ range 8, (if a = i ∨ a = j then 1 else dl (oo t a) (oo u a)) ≠ 0  ⊢ False
    have := sum_le_sum fun k hk => show (if oo t k = oo u k then 0 else 1) ≤ (if k = i then 1 else 0)+(if k = j then 1 else 0) by have := c k hk; unfold dl at this; /-> hk : k ∈ range 8;  this : (if k = i ∨ k = j then 1 else if oo t k = oo u k then 1 else 0) ≠ 0 -/ grind
    --> this : (∑ i ∈ range 8, if oo t i = oo u i then 0 else 1) ≤ ∑ i_1 ∈ range 8, ((if i_1 = i then 1 else 0) + if i_1 = j then 1 else 0)
    simp only [sum_add_distrib, sum_ite_eq'] at this; /-> this : … ≤ (if i ∈ range 8 then 1 else 0) + if j ∈ range 8 then 1 else 0 -/ split_ifs at this <;> omega
  have y (i) := z i i; simp only [or_self] at y
  --> y : ∀ (i : ℕ), (∏ x ∈ range 8, if x = i then 1 else dl (oo t x) (oo u x)) = 0
  have x : ∏ k ∈ range 8, dl (oo t k) (oo u k) = 0 := (prod_congr rfl fun k h => (if_neg (mem_range.1 h).ne).symm).trans (y 8)
  simp only [el, z, y, x]; /-> ⊢ cw u * ((∑ x ∈ range 8, OH (oo t x) (oo u x) * 0 + 1 / 2 * ∑ x ∈ range 8, ∑ x_1 ∈ range 8, if x_1 = x then 0 else E2 (oo t x_1) (oo u x_1) (oo t x) (oo u x) * 0) + (28 * nc 1 + 104e-6 - EU) * 0) = 0 -/ simp
def CF (f : ℝ → X → ℝ) := (∀ t, Measurable (f t)) ∧ (∀ x, Continuous (f · x)) ∧ ∃ b, Nice b ∧ ∀ t, |t| ≤ 1 → ∀ x, |f t x| ≤ b x
lemma CF.c {f W} (h : CF f) (s : Slow W) : ContinuousAt (fun t => ∫ x, f t x*f t x*W x) 0 := by
  obtain ⟨m,c,b,n,l⟩ := h
  --> m : ∀ (t : ℝ), Measurable (f t);  c : ∀ (x : X), Continuous fun x_1 => f x_1 x;  b : X → ℝ
  --> n : Nice b;  l : ∀ (t : ℝ), |t| ≤ 1 → ∀ (x : X), |f t x| ≤ b x
  refine continuousAt_of_dominated (.of_forall fun t => (((m t).mul (m t)).mul s.m).aestronglyMeasurable) ?_ ((n.mull n.slow).mull s).int.norm (.of_forall fun x => (((c x).mul (c x)).mul continuous_const).continuousAt)
  --> ⊢ ∀ᶠ (x : ℝ) in nhds 0, ∀ᵐ (a : X), ‖f x a * f x a * W a‖ ≤ ‖b a * b a * W a‖
  filter_upwards [Metric.closedBall_mem_nhds (0:ℝ) one_pos] with t ht
  --> t : ℝ;  ht : t ∈ Metric.closedBall 0 1  ⊢ ∀ᵐ (a : X), ‖f t a * f t a * W a‖ ≤ ‖b a * b a * W a‖
  refine .of_forall fun x => ?_
  --> x : X  ⊢ ‖f t x * f t x * W x‖ ≤ ‖b x * b x * W x‖
  have := (l t (by simpa using ht) x).trans (le_abs_self _)
  --> this : |f t x| ≤ |b x|
  simp only [norm_mul, norm_eq_abs]; /-> ⊢ |f t x| * |f t x| * |W x| ≤ |b x| * |b x| * |W x| -/ exact mul_le_mul_of_nonneg_right (mul_self_le_mul_self (abs_nonneg _) this) (abs_nonneg _)
lemma cutoff (F : Facts) : ∃ f : X → ℝ, ContDiff ℝ (⊤ : ℕ∞) f ∧ HasCompactSupport f ∧ Pauli 4 f ∧ EB f f (dd f) (dd f) < 0 := by
  have E := EBt F
  --> E : (EB (lin ND cw pt0) (lin ND cw pt0) (fun i k => lin ND cw fun x => pt1 x i k) fun i k => lin ND cw fun x => pt1 x i k) < 0
  have sm : ContDiff ℝ (⊤ : ℕ∞) (lin ND cw pt0) := by
    have this (p) : ContDiff ℝ (⊤ : ℕ∞) (orb p) := by unfold orb lin G; simp only [nsq]; /-> ⊢ ContDiff ℝ ↑⊤ fun x => ∑ x_1 ∈ range NT, oc p x_1 * rexp (-TG x_1 0 * (x.ofLp 0 ^ 2 + x.ofLp 1 ^ 2 + x.ofLp 2 ^ 2) + 2 * TG x_1 1 * x.ofLp 0 + 2 * TG x_1 2 * x.ofLp 1 + 2 * TG x_1 3 * x.ofLp 2 + -TG x_1 4) -/ fun_prop
    exact ContDiff.sum fun t _ => contDiff_const.mul (contDiff_prod (t := univ) (f := fun (i : Fin 8) (x : X) => orb (oo t i) (x i)) fun i _ => (this (oo t i)).comp (contDiff_apply ℝ Space i))
  have P : Pauli 4 (lin ND cw pt0) := fun i j n s x => by
    --> i j : Fin 8;  n : i ≠ j;  s : ↑i < 4 ↔ ↑j < 4;  x : Fin 8 → Space
    --> ⊢ lin ND cw pt0 (x ∘ ⇑(Equiv.swap i j)) = -lin ND cw pt0 x
    have h (t) (ht : t ∈ range ND) := ((F.sw t (mem_range.1 ht) i i.2 j j.2).resolve_left (Fin.val_ne_iff.2 n)).resolve_left (by omega)
    --> h : ∀ t ∈ range ND, sw t ↑i ↑j < ND ∧ sw (sw t ↑i ↑j) ↑i ↑j = t ∧ cw (sw t ↑i ↑j) = -cw t ∧ ∀ k < 8, oo (sw t ↑i ↑j) k = oo t (if k = ↑i then ↑j else if k = ↑j then ↑i else k)
    rw [lin, lin, ← sum_neg_distrib]
    --> ⊢ ∑ a ∈ range ND, cw a * pt0 a (x ∘ ⇑(Equiv.swap i j)) = ∑ x_1 ∈ range ND, -(cw x_1 * pt0 x_1 x)
    refine sum_nbij' (sw · i j) (sw · i j) (fun t k => mem_range.2 (h t k).1) (fun t k => mem_range.2 (h t k).1) (fun t k => (h t k).2.1) (fun t k => (h t k).2.1) fun t k => ?_
    --> t : ℕ;  k : t ∈ range ND
    --> ⊢ cw t * pt0 t (x ∘ ⇑(Equiv.swap i j)) = -(cw (sw t ↑i ↑j) * pt0 (sw t ↑i ↑j) x)
    rw [(h t k).2.2.1, neg_mul, neg_neg]; congr 1
    --> ⊢ pt0 t (x ∘ ⇑(Equiv.swap i j)) = pt0 (sw t ↑i ↑j) x
    unfold pt0 PP; refine Fintype.prod_equiv (Equiv.swap i j) _ _ fun m => ?_
    --> m : Fin 8
    --> ⊢ (fun i => orb (oo t ↑i)) m ((x ∘ ⇑(Equiv.swap i j)) m) = (fun i_1 => orb (oo (sw t ↑i ↑j) ↑i_1)) ((Equiv.swap i j) m) (x ((Equiv.swap i j) m))
    simp only [comp_apply, (h t k).2.2.2 _ (Fin.is_lt _)]; congr 2; clear h E sm; rw [Equiv.swap_apply_def]; /-> ⊢ ↑m = if ↑(if m = i then j else if m = j then i else m) = ↑i then ↑j else if ↑(if m = i then j else if m = j then i else m) = ↑j then ↑i else ↑(if m = i then j else if m = j then i else m) -/ split_ifs <;> omega
  have D (i k x y) : DA k y (fun y => lin ND cw pt0 (update x i y)) (lin ND cw (pt1 · i k) (update x i y)) := by
    refine HasDerivAt.fun_sum fun t _ => .const_mul _ ?_
    --> t : ℕ;  x✝ : t ∈ range ND
    --> ⊢ HasDerivAt (fun t_1 => pt0 t (update x i (y + t_1 • ek k))) ((fun x => pt1 x i k) t (update x i y)) 0
    simp +contextual only [pt0, pt1, PPx, update_self, update_apply, if_false, if_true]; /-> ⊢ HasDerivAt (fun t_1 => orb (oo t ↑i) (y + t_1 • ek k) * ∏ k, if k = i then 1 else orb (oo t ↑k) (x k)) (dorb (oo t ↑i) k y * ∏ x_1, if x_1 = i then 1 else orb (oo t ↑x_1) (x x_1)) 0 -/ exact HasDerivAt.mul_const ((horb _).d k y) _
  have nf : Nice (lin ND cw pt0) := .lin np0
  generalize lin ND cw pt0 = f at *
  --> f : X → ℝ
  --> E : (EB f f (fun i k => lin ND cw fun x => pt1 x i k) fun i k => lin ND cw fun x => pt1 x i k) < 0
  --> sm : ContDiff ℝ (↑⊤) f;  P : Pauli 4 f
  --> D : ∀ (i : Fin 8) (k : Fin 3) (x : Fin 8 → Space) (y : Space), DA k y (fun y => f (update x i y)) …
  --> nf : Nice f
  let d := fun i k => lin ND cw (pt1 · i k)
  have nd (i k) : Nice (d i k) := .lin (np1 · i k)
  obtain ⟨b,bs,bc,b0,bp⟩ : ∃ b : X → ℝ, ContDiff ℝ (⊤ : ℕ∞) b ∧ HasCompactSupport b ∧ b 0 = 1 ∧ ∀ (i j) (x : X), b (x ∘ Equiv.swap i j) = b x := by
    let b : ContDiffBump (0:Space) := ⟨1,2,one_pos,one_lt_two⟩
    refine ⟨fun x => ∏ i, b (x i),contDiff_prod fun i _ => b.contDiff.comp (contDiff_apply ℝ Space i),.intro (isCompact_univ_pi fun _ => b.hasCompactSupport) fun x h => ?_,
      prod_eq_one fun _ _ => b.one_of_mem_closedBall (by simp [b]),fun i j x => Equiv.prod_comp (Equiv.swap i j) fun i => b (x i)⟩
    --> x : X;  h : x ∉ Set.univ.pi fun x => tsupport ↑b  ⊢ ∏ i, ↑b (x i) = 0
    rw [Set.mem_univ_pi, not_forall] at h; obtain ⟨i,h⟩ := h
    --> i : Fin 8;  h : x i ∉ tsupport ↑b
    exact prod_eq_zero (mem_univ i) (image_eq_zero_of_notMem_tsupport h)
  have cb := bs.continuous
  --> cb : Continuous b
  obtain ⟨C,hC⟩ := (derS bs bc 0).1.bd
  --> C : ℝ;  hC : ∀ (x : X), |b x| ≤ C
  let u := fun (t : ℝ) x => b (t•x)*f x
  let e := fun (t : ℝ) i k x => t*dd b i k (t•x)*f x+b (t•x)*d i k x
  have mf := nf.m
  --> mf : Measurable f
  have cu : CF u := ⟨by fun_prop, by fun_prop, fun x => C*|f x|, by nice, fun t _ x => by rw [abs_mul]; /-> t : ℝ;  x✝ : |t| ≤ 1;  x : X  ⊢ |b (t • x)| * |f x| ≤ (fun x => C * |f x|) x -/ exact mul_le_mul_of_nonneg_right (hC _) (abs_nonneg _)⟩
  have ce (i k) : CF (e · i k) := by
    obtain ⟨B,hB⟩ := ((derS bs bc i).2 k).1.bd
    --> B : ℝ;  hB : ∀ (x : X), |dd b i k x| ≤ B
    have c : Continuous (dd b i k) := (bs.continuous_fderiv (by simp)).clm_apply continuous_const
    have n := nd i k; have := n.m
    --> n : Nice (d i k);  this : Measurable (d i k)
    dsimp only [e]; generalize d i k = v at *; generalize dd b i k = w at *
    --> v : X → ℝ;  n : Nice v;  this : Measurable v;  w : X → ℝ;  hB : ∀ (x : X), |w x| ≤ B
    --> c : Continuous w  ⊢ CF fun x x_1 => x * w (x • x_1) * f x_1 + b (x • x_1) * v x_1
    exact ⟨by fun_prop, by fun_prop, fun x => 1*B*|f x|+C*|v x|, by nice, fun t _ x => (abs_add_le _ _).trans (by simp only [abs_mul]; gcongr; /-> t : ℝ;  x✝ : |t| ≤ 1;  x : X  ⊢ |w (t • x)| ≤ B -/ exacts [hB _, hC _])⟩
  have ci {u} (h : CF u) : ContinuousAt (fun t => ip (u t) (u t)) 0 := by simpa [ip] using h.c (.const 1)
  have c : ContinuousAt (fun t => EB (u t) (u t) (e t) (e t)) 0 :=
    ((tendsto_finset_sum _ fun i _ => ((tendsto_finset_sum _ fun k _ => ci (ce i k)).const_mul _).add (cu.c (nVM.slow.ev i))).add
      ((tendsto_finset_sum _ fun i _ => tendsto_finset_sum _ fun j _ => by split_ifs; exacts [tendsto_const_nhds, cu.c ((Nice.NF 1).slow.ev2 i j)]).const_mul _)).add ((ci cu).tendsto.const_mul _)
  obtain ⟨t,l,n⟩ := ((c.eventually_lt (continuousAt_const (y := 0)) (by simpa [u, e, b0] using E)).filter_mono (nhdsWithin_le_nhds (s := {0}ᶜ)) |>.and self_mem_nhdsWithin).exists
  --> t : ℝ;  l : EB (u t) (u t) (e t) (e t) < 0;  n : t ∉ {0}
  have us : ContDiff ℝ (⊤ : ℕ∞) (u t) := (bs.comp (contDiff_const_smul t)).mul sm
  refine ⟨u t,us,(bc.comp_smul n).mul_right,?_,?_⟩
  --> ⊢ Pauli 4 (u t)
  · intro i j n s x; /-> i j : Fin 8;  n : i ≠ j;  s : ↑i < 4 ↔ ↑j < 4;  x : Fin 8 → Space  ⊢ u t (x ∘ ⇑(Equiv.swap i j)) = -u t x -/ exact (congrArg₂ (·*·) (bp i j (t•x)) (P i j n s x)).trans (mul_neg _ _)
  --> ⊢ EB (u t) (u t) (dd (u t)) (dd (u t)) < 0
  suffices dd (u t) = e t by rwa [this]
  funext i k x
  --> i : Fin 8;  k : Fin 3;  x : X  ⊢ dd (u t) i k x = e t i k x
  have a : DA k (x i) (fun y => b (t•update x i y)) (dd b i k (update (t•x) i (t•x i))*(t*1)) := by
    have := HasDerivAt.comp_of_eq 0 (ddA bs i k (t•x) (t•x i)) ((hasDerivAt_id' 0).const_mul t) (by simp)
    --> this : HasDerivAt ((fun t_1 => (fun y => b (update (t • x) i y)) (t • x i + t_1 • ek k)) ∘ fun y => t * y) (dd b i k (update (t • x) i (t • x i)) * (t * 1)) 0
    simpa only [DA, comp_def, mul_smul, ← smul_add, update_smul] using this
  have := HasDerivAt.unique (ddA us i k x (x i)) (a.mul (D i k x (x i)))
  --> this : dd (u t) i k (update x i (x i)) = dd b i k (update (t • x) i (t • x i)) * (t * 1) * f (update x i (x i)) + b (t • update x i (x i)) * lin ND cw (fun x => pt1 x i k) (update x i (x i))
  simp only [update_smul, update_eq_self] at this; rw [this]; simp only [e, d]; /-> this : dd (u t) i k x = dd b i k (t • x) * (t * 1) * f x + b (t • x) * lin ND cw (fun x => pt1 x i k) x  ⊢ dd b i k (t • x) * (t * 1) * f x + b (t • x) * lin ND cw (fun x => pt1 x i k) x = t * dd b i k (t • x) * f x + b (t • x) * lin ND cw (fun x => pt1 x i k) x -/ ring
lemma upperE (F : Facts) : ∃ f, (molecule 8 4 nuclei).IsState f ∧ (molecule 8 4 nuclei).energy f < EU+NRp := by
  obtain ⟨f,s,c,P,E⟩ := cutoff F
  --> f : X → ℝ;  s : ContDiff ℝ (↑⊤) f;  c : HasCompactSupport f;  P : Pauli 4 f
  --> E : EB f f (dd f) (dd f) < 0
  have D := derS s c; have nf := (D 0).1
  --> D : ∀ (i : Fin 8), Der i f (dd f i);  nf : Nice f
  have L : (molecule 8 4 nuclei).energy f < (EU+NRp)*ip f f := by
    have a := sum_le_sum (s := univ) fun (i : Fin 8) _ => show ∑ c ∈ range 3, -ch c*∫ x, f x*f x/‖x i-cen c‖ ≤ (∫ x, f x*f x*VM (x i))+0.000013*ip f f by
      have sl (c) := ((Nice.NF 2).slow.sh (cen c)).ev i
      --> sl : ∀ (c : ℕ), Slow fun x => NF 2 (x i - cen c)
      have r (c) := radM (D i) F.r2.1 (radck F.r2) (fun _ => cen c) (fun _ _ => rfl) (sl c)
      --> r : ∀ (c : ℕ), 1 * ∫ (x : X), f x * f x * NF 2 (x i - cen c) ≤ (1 * ∫ (x : X), f x * f x / ‖x i - cen c‖) + 4 * 0 * ∑ k, ip (dd f i k) (dd f i k) + 1e-6 * ip f f
      have v (y) : VM y = ∑ c ∈ range 3, -ch c*NF 2 (y-cen c) := by simp only [← NFe]; /-> ⊢ VM y = ∑ x ∈ range 3, -ch x * lin (nl 2) (nw 2) (fun k => G (gp (ne 2 k) 0 0 (cz x))) y -/ rfl
      simp only [v]; rw [ilc (F := fun c (x : X) => NF 2 (x i-cen c)) (fun _ => rfl) fun c => (nf.mull nf.slow).mull (sl c)]
      --> ⊢ … ≤ (∑ i_1 ∈ range 3, -ch i_1 * ∫ (x : X), f x * f x * NF 2 (x i - cen i_1)) + 13e-6 * ip f f
      simp only [sum3, ch, Nat.reduceLT, lt_self_iff_false, if_true, if_false]; /-> ⊢ ((-6 * ∫ (x : X), f x * f x / ‖x i - cen 0‖) + -6 * ∫ (x : X), f x * f x / ‖x i - cen 1‖) + -1 * ∫ (x : X), f x * f x / ‖x i - cen 2‖ ≤ (((-6 * ∫ (x : X), f x * f x * NF 2 (x i - cen 0)) + -6 * ∫ (x : X), f x * f x * NF 2 (x i - cen 1)) + -1 * ∫ (x : X), f x * f x * NF 2 (x i - cen 2)) + 13e-6 * ip f f -/ linear_combination 6*r 0+6*r 1+r 2
    --> a : ∑ i, ∑ c ∈ range 3, -ch c * ∫ (x : X), f x * f x / ‖x i - cen c‖ ≤ ∑ i, ((∫ (x : X), f x * f x * VM (x i)) + 13e-6 * ip f f)
    have b := sum_le_sum (s := univ) fun (i : Fin 8) _ => sum_le_sum (s := univ.filter (· ≠ i)) fun j h =>
      radM (D i) F.r1.1 (radck F.r1) (· j) (fun x y => update_of_ne (mem_filter.1 h).2 ..) ((Nice.NF 1).slow.ev2 i j)
    --> b : ∑ i, ∑ i_1 with i_1 ≠ i, -1 * ∫ (x : X), f x * f x * NF 1 (x i - x i_1) ≤ ∑ i, ∑ i_1 with i_1 ≠ i, ((-1 * ∫ (x : X), f x * f x / ‖x i - x i_1‖) + 4 * eta * ∑ k, ip (dd f i k) (dd f i k) + nc 1 * ip f f)
    rw [energyE D]; unfold EB at E
    --> E : (∑ i, ((1 / 2 + 14 * eta) * ∑ k, ip (dd f i k) (dd f i k) + ∫ (x : X), f x * f x * VM (x i)) + 1 / 2 * ∑ i, ∑ j, if j = i then 0 else ∫ (x : X), f x * f x * NF 1 (x i - x j)) + (28 * nc 1 + 104e-6 - EU) * ip f f < 0
    --> ⊢ ∑ i, ((1 / 2 * ∑ k, ip (dd f i k) (dd f i k) + ∑ j < i, ∫ (x : X), f x * f x / ‖x i - x j‖) + ∑ c ∈ range 3, -ch c * ∫ (x : X), f x * f x / ‖x i - cen c‖) + NRp * ip f f < (EU + NRp) * ip f f
    simp only [← filter_gt_eq_Iio, sum_filter, Fin.sum_univ_eight] at a b E ⊢
    simp only [Fin.isValue, Fin.reduceEq, Fin.reduceLT, ne_eq, not_true, not_false_iff, lt_self_iff_false, if_true, if_false, norm_sub_rev] at a b E ⊢
    linear_combination a+1/2*b+E
  have p : 0 < ip f f := by
    by_cases z : f = 0
    --> z : f = 0
    · simp [z, Particles.energy, kinetic, ip] at L
    --> z : ¬f = 0
    obtain ⟨x,h⟩ := Function.ne_iff.1 z
    --> x : X;  h : f x ≠ 0 x
    exact (s.continuous.mul s.continuous).integral_pos_of_hasCompactSupport_nonneg_nonzero c.mul_right (fun _ => mul_self_nonneg _) (x := x) (mul_ne_zero h h)
  obtain ⟨a,h⟩ : ∃ a : ℝ, a^2 = (ip f f)⁻¹ := ⟨_,sq_sqrt (by positivity)⟩
  refine ⟨fun x => a*f x,⟨contDiff_const.mul s,c.mul_left,fun i j n e x => by simp [P i j n e x],?_⟩,?_⟩
  --> ⊢ ∫ (x : Fin 8 → Space), (fun x => a * f x) x ^ 2 = 1
  · simp only [mul_pow, integral_const_mul, h]; simp only [sq]; /-> ⊢ (ip f f)⁻¹ * ∫ (a : Fin 8 → Space), f a * f a = 1 -/ exact inv_mul_cancel₀ p.ne'
  --> ⊢ ((molecule 8 4 nuclei).energy fun x => a * f x) < EU + NRp
  · refine lt_of_le_of_lt (le_of_eq ?_) ((inv_mul_lt_iff₀' p).2 L)
    --> ⊢ ((molecule 8 4 nuclei).energy fun x => a * f x) = (ip f f)⁻¹ * (molecule 8 4 nuclei).energy f
    rw [← h]; unfold Particles.energy; rw [← integral_const_mul]; refine icong fun x => ?_
    --> x : Fin 8 → Space
    --> ⊢ kinetic (molecule 8 4 nuclei).mass (fun x => a * f x) x + (molecule 8 4 nuclei).potential x * (fun x => a * f x) x ^ 2 = a ^ 2 * (kinetic (molecule 8 4 nuclei).mass f x + (molecule 8 4 nuclei).potential x * f x ^ 2)
    simp only [kinetic, fderiv_const_mul (s.differentiable (by simp) x), ContinuousLinearMap.smul_apply, smul_eq_mul, mul_pow, mul_div_assoc, ← mul_sum]; /-> ⊢ a ^ 2 * ∑ i, ∑ i_1, (fderiv ℝ f x) (Pi.single i (EuclideanSpace.single i_1 1)) ^ 2 / (2 * (molecule 8 4 nuclei).mass i) + (molecule 8 4 nuclei).potential x * (a ^ 2 * f x ^ 2) = a ^ 2 * (∑ i, ∑ k, (fderiv ℝ f x) (Pi.single i (EuclideanSpace.single k 1)) ^ 2 / (2 * (molecule 8 4 nuclei).mass i) + …) -/ ring
lemma finish (S : Particles 8) (A : (X → ℝ) → ℝ) {U lo hi p q : ℝ} (hp : 0 < p) (hq : 0 < q) (e : ∃ f, S.IsState f ∧ S.energy f < U)
    (a : ∀ f, S.IsState f → U ≤ S.energy f+p*(A f-lo)) (b : ∀ f, S.IsState f → U ≤ S.energy f+q*(hi-A f)) : lo ≤ S.groundValue A ∧ S.groundValue A < hi := by
  obtain ⟨f,s,l⟩ := e
  --> f : (Fin 8 → Space) → ℝ;  s : S.IsState f;  l : S.energy f < U
  have B : BddBelow (S.energy '' {f | S.IsState f}) := ⟨min U (U-q*(hi-lo)), by
    --> ⊢ min U (U - q * (hi - lo)) ∈ lowerBounds (S.energy '' {f | S.IsState f})
    rintro _ ⟨f,s,rfl⟩; rcases le_total (A f) lo with h | h
    --> s✝ : S.IsState f✝;  l : S.energy f✝ < U;  s : f ∈ {f | S.IsState f};  h : A f ≤ lo
    --> ⊢ min U (U - q * (hi - lo)) ≤ S.energy f
    exacts [min_le_of_left_le (by nlinarith [a f s]), min_le_of_right_le (by nlinarith [b f s])]⟩
  have g : 0 < U-S.groundEnergy := sub_pos.2 ((csInf_le B ⟨f,s,rfl⟩).trans_lt l)
  let T := {a | ∃ ε > 0, ∀ ψ, S.IsState ψ → S.energy ψ ≤ S.groundEnergy+ε → a ≤ A ψ}
  have m : lo ∈ T := ⟨_,g,fun f s l => by nlinarith [a f s]⟩
  have u : ∀ x ∈ T, x ≤ hi-(U-S.groundEnergy)/2/q := by
    rintro x ⟨e,he,h⟩
    --> x e : ℝ;  he : e > 0
    --> h : ∀ (ψ : (Fin 8 → Space) → ℝ), S.IsState ψ → S.energy ψ ≤ S.groundEnergy + e → x ≤ A ψ
    obtain ⟨_,⟨f,s,rfl⟩,l⟩ := exists_lt_of_csInf_lt (s := S.energy '' {f | S.IsState f}) ⟨_,f,s,rfl⟩ (lt_add_of_pos_right S.groundEnergy (lt_min he (half_pos g)))
    --> s✝ : S.IsState f✝;  l✝ : S.energy f✝ < U;  s : f ∈ {f | S.IsState f}
    --> l : S.energy f < S.groundEnergy + min e ((U - S.groundEnergy) / 2)
    refine (h f s (by linarith [min_le_left e ((U-S.groundEnergy)/2)])).trans ?_
    --> ⊢ A f ≤ hi - (U - S.groundEnergy) / 2 / q
    rw [le_sub_comm, div_le_iff₀ hq]; /-> ⊢ (U - S.groundEnergy) / 2 ≤ (hi - A f) * q -/ linarith [b f s, min_le_right e ((U-S.groundEnergy)/2)]
  exact ⟨le_csSup ⟨_,u⟩ m, (csSup_le ⟨_,m⟩ u).trans_lt (sub_lt_self _ (by positivity))⟩
lemma final (F : Facts) {lo hi : ℝ} (h : (lo-8)*lam 0 < LB 0-EU ∧ (hi-8)*lam 1 < LB 1-EU) : Claim lo ∧ ¬Claim hi := by
  rw [Claim, Claim, not_le]
  --> ⊢ lo ≤ quantity ∧ quantity < hi
  exact finish _ (mean obs) F.lam.1 (neg_pos.2 F.lam.2.2.1) (upperE F) (fun f s => by linarith [lower F l02 s, h.1]) fun f s => by linarith [lower F l12 s, h.2]
end

theorem main : Facts → Claim (5.8739) ∧ ¬Claim (14.1911) :=
  fun F => final F F.fin
```
